# NH⁵⁺: excitation energy: bounds proved in Lean

## Problem

I want rigorous lower and upper bounds on an excitation energy, in hartree, of NH⁵⁺ with its nuclei 1.4 bohr apart. It is the lowest energy among states with the symmetry ²Σ⁻ (total spin 1/2, orbital angular momentum 0 about the axis, odd under reflection in a plane that contains the axis), minus the lowest among states with the symmetry ²Σ⁺ (total spin 1/2, orbital angular momentum 0 about the axis, even under reflection in a plane that contains the axis). The Hamiltonian is the nonrelativistic Coulomb one, with fixed point nuclei, and the energy includes their repulsion. The Lean file below gives their positions in bohr.

## Result

The exact value is between 16.1380589 and 16.1994201. The bounds differ by 0.38% of the upper one.

## The claim in Lean 4

```lean
import Mathlib

open MeasureTheory

abbrev Space := EuclideanSpace ℝ (Fin 3)

/-- `N` quantum particles: their masses, their potential energy, and a condition on their wave function. -/
structure Particles (N : ℕ) where
  mass : Fin N → ℝ
  potential : (Fin N → Space) → ℝ
  Allowed : ((Fin N → Space) → ℝ) → Prop

def Particles.IsState {N : ℕ} (S : Particles N) (ψ : (Fin N → Space) → ℝ) : Prop :=
  ContDiff ℝ (⊤ : ℕ∞) ψ ∧ HasCompactSupport ψ ∧ S.Allowed ψ ∧ ∫ x, ψ x ^ 2 = 1

noncomputable def kinetic {N : ℕ} (mass : Fin N → ℝ) (ψ : (Fin N → Space) → ℝ)
    (x : Fin N → Space) : ℝ :=
  ∑ i, ∑ k, fderiv ℝ ψ x (Pi.single i (EuclideanSpace.single k 1)) ^ 2 / (2 * mass i)

noncomputable def Particles.energy {N : ℕ} (S : Particles N) (ψ : (Fin N → Space) → ℝ) : ℝ :=
  ∫ x, (kinetic S.mass ψ x + S.potential x * ψ x ^ 2)

noncomputable def Particles.groundEnergy {N : ℕ} (S : Particles N) : ℝ :=
  sInf (S.energy '' {ψ | S.IsState ψ})

/-- The Pauli principle for electrons, of which the first `up` have spin up and the rest spin down. -/
def Pauli {N : ℕ} (up : ℕ) (ψ : (Fin N → Space) → ℝ) : Prop :=
  ∀ i j : Fin N, i ≠ j → (i.val < up ↔ j.val < up) → ∀ x, ψ (x ∘ Equiv.swap i j) = -ψ x

/-- The Coulomb energy of electrons at `x`, among nuclei given as (charge, position). -/
noncomputable def coulomb {N : ℕ} (nuclei : List (ℝ × Space)) (x : Fin N → Space) : ℝ :=
  ∑ i, ((∑ j ∈ Finset.Iio i, 1 / ‖x i - x j‖) - (nuclei.map fun n => n.1 / ‖x i - n.2‖).sum)

/-- The Coulomb repulsion of the nuclei, with each pair counted once. -/
noncomputable def nuclearRepulsion : List (ℝ × Space) → ℝ
  | [] => 0
  | n :: rest => (rest.map fun m => n.1 * m.1 / ‖n.2 - m.2‖).sum + nuclearRepulsion rest

/-- `N` electrons, `up` of them with spin up, among fixed nuclei. -/
noncomputable def molecule (N up : ℕ) (nuclei : List (ℝ × Space)) : Particles N where
  mass _ := 1
  potential x := coulomb nuclei x + nuclearRepulsion nuclei
  Allowed := Pauli up

/-- The same particles, with a further condition on their wave function. -/
def Particles.restrict {N : ℕ} (S : Particles N) (P : ((Fin N → Space) → ℝ) → Prop) : Particles N :=
  { S with Allowed := fun ψ => S.Allowed ψ ∧ P ψ }

/-- The same particles, with `V` added to their potential energy. -/
def Particles.perturb {N : ℕ} (S : Particles N) (V : (Fin N → Space) → ℝ) : Particles N :=
  { S with potential := fun x => S.potential x + V x }

/-- The energy levels, by the min-max principle. They are counted from 0, with multiplicity. -/
noncomputable def Particles.level {N : ℕ} (S : Particles N) (k : ℕ) : ℝ :=
  sInf {E | ∃ ψ : Fin (k + 1) → (Fin N → Space) → ℝ, ∀ c : Fin (k + 1) → ℝ, ∑ a, c a ^ 2 = 1 →
    S.IsState (∑ a, c a • ψ a) ∧ S.energy (∑ a, c a • ψ a) ≤ E}

noncomputable def mean {N : ℕ} (f ψ : (Fin N → Space) → ℝ) : ℝ :=
  ∫ x, f x * ψ x ^ 2

/-- The value of `A` in the ground state, or its least value if there are several: the lower limit of
`A ψ` as the energy of `ψ` tends to the lowest. -/
noncomputable def Particles.groundValue {N : ℕ} (S : Particles N) (A : ((Fin N → Space) → ℝ) → ℝ) : ℝ :=
  sSup {a | ∃ ε > 0, ∀ ψ, S.IsState ψ → S.energy ψ ≤ S.groundEnergy + ε → a ≤ A ψ}

/-- Fock's condition that the spin can't be raised. With `Pauli up`, it makes the total spin exactly `up - N / 2`. -/
def PureSpin {N : ℕ} (up : ℕ) (ψ : (Fin N → Space) → ℝ) : Prop :=
  ∀ j : Fin N, up ≤ j.val → ∀ x, ψ x = ∑ i : Fin N with i.val < up, ψ (x ∘ Equiv.swap i j)

/-- Applying `g` to all the positions at once multiplies `ψ` by `s`. -/
def HasSign {N : ℕ} (g : Space → Space) (s : ℝ) (ψ : (Fin N → Space) → ℝ) : Prop :=
  ∀ x, ψ (g ∘ x) = s * ψ x

noncomputable def rotateAboutZ (θ : ℝ) (r : Space) : Space :=
  !₂[Real.cos θ * r 0 - Real.sin θ * r 1, Real.sin θ * r 0 + Real.cos θ * r 1, r 2]

/-- `ψ` combines only the total orbital angular momenta `m` and `-m` about the z axis. -/
def HasAxialMomentum {N : ℕ} (m : ℕ) (ψ : (Fin N → Space) → ℝ) : Prop :=
  ∀ θ x, ψ (rotateAboutZ θ ∘ x) + ψ (rotateAboutZ (-θ) ∘ x) = 2 * Real.cos (m * θ) * ψ x

noncomputable def nuclei : List (ℝ × Space) :=
  [(7, !₂[0, 0, -0.175]), (1, !₂[0, 0, 1.225])]

noncomputable def reference : Particles 3 :=
  (molecule 3 2 nuclei).restrict fun ψ =>
    PureSpin 2 ψ ∧
    HasAxialMomentum 0 ψ ∧
    HasSign (fun r => !₂[r 0, -r 1, r 2]) 1 ψ

noncomputable def states : Particles 3 :=
  (molecule 3 2 nuclei).restrict fun ψ =>
    PureSpin 2 ψ ∧
    HasAxialMomentum 0 ψ ∧
    HasSign (fun r => !₂[r 0, -r 1, r 2]) (-1) ψ

noncomputable def quantity : ℝ :=
  states.groundEnergy - reference.groundEnergy

def Claim (bound : ℝ) : Prop :=
  bound ≤ quantity
```

## Numerical facts

These assertions were checked in ball arithmetic. The proof assumes them, as the proposition `Facts` about exact real numbers, with their definitions in the namespace `Numerics`. A body of `...` stands for an array in the certificate.

```python
bits = 128
def Mx(s: Nat) -> Nat: ...
def no(s: Nat, m: Nat) -> Nat: ...
def br(s: Nat, m: Nat) -> Nat: ...
def nu(s: Nat, m: Nat) -> Nat: ...
def NR1(s: Nat, m: Nat) -> Nat: ...
def nt(s: Nat, m: Nat) -> Nat: ...
def nb(s: Nat, m: Nat) -> Nat: ...
def Bz(s: Nat) -> Nat: ...
def NZP(s: Nat) -> Nat: ...
def NZ(s: Nat) -> Nat: ...
def KW() -> Nat: ...
def KR() -> Nat: ...
def dtr(s: Nat, m: Nat, t: Nat) -> Nat: ...
def dtz(s: Nat, m: Nat, t: Nat) -> Nat: ...
def ty(s: Nat, m: Nat, b: Nat) -> Nat: ...
def mu(s: Nat, o: Nat) -> Nat: ...
def pp(s: Nat, o: Nat) -> Nat: ...
def rm(s: Nat, r: Nat) -> Nat: ...
def ri(s: Nat, r: Nat) -> Nat: ...
def um(s: Nat, u: Nat) -> Nat: ...
def ui(s: Nat, u: Nat) -> Nat: ...
def NF(s: Nat) -> Nat: ...
def NC(s: Nat) -> Nat: ...
def cl(s: Nat, a: Nat) -> Nat: ...
def ms(s: Nat, c: Nat) -> Nat: ...
def NI(s: Nat) -> Nat: ...
def NP(s: Nat) -> Nat: ...
def i1(s: Nat, c: Nat, i: Nat) -> Nat: ...
def i2(s: Nat, c: Nat, i: Nat) -> Nat: ...
def iw(s: Nat, c: Nat, i: Nat) -> Nat: ...
def p1(s: Nat, c: Nat, i: Nat) -> Nat: ...
def p2(s: Nat, c: Nat, i: Nat) -> Nat: ...
def pw(s: Nat, c: Nat, i: Nat) -> Nat: ...
def NJ(s: Nat) -> Nat: ...
def NL(s: Nat) -> Nat: ...
def N2(s: Nat) -> Nat: ...
def ja(s: Nat, j: Nat) -> Nat: ...
def js(s: Nat, j: Nat) -> Nat: ...
def lo(s: Nat, i: Nat, k: Nat) -> Nat: ...
def lm(s: Nat, i: Nat) -> Nat: ...
def l2(s: Nat, i: Nat, k: Nat) -> Nat: ...
def NE(s: Nat) -> Nat: ...
def wa(k: Nat) -> Real: ...
def ww(k: Nat) -> Real: ...
def kt(s: Nat, k: Nat) -> Real: ...
def kw(s: Nat, k: Nat) -> Real: ...
def dra(s: Nat, m: Nat, u: Nat) -> Real: ...
def dzb(s: Nat, j: Nat) -> Real: ...
def dzc(s: Nat, j: Nat) -> Real: ...
def dfl(s: Nat, c: Nat, j: Nat) -> Real: ...
def cr(s: Nat, m: Nat, i: Nat, u: Nat) -> Real: ...
def cz(s: Nat, j: Nat, u: Nat) -> Real: ...
def ph(s: Nat, m: Nat, p: Nat, i: Nat, j: Nat) -> Real: ...
def lam(s: Nat, m: Nat, p: Nat) -> Real: ...
def XX(s: Nat, m: Nat, t: Nat, v: Nat) -> Real: ...
def Ab(s: Nat, m: Nat, p: Nat, b: Nat) -> Real: ...
def tr(s: Nat, m: Nat, t: Nat) -> Nat:
    return dtr(0,m,t)
def tz(s: Nat, m: Nat, t: Nat) -> Nat:
    return dtz(0,m,t)
def lra(s: Nat, m: Nat, u: Nat) -> Real:
    return dra(0,m,u)
def lzb(s: Nat, j: Nat) -> Real:
    return dzb(0,j)
def zc(s: Nat, j: Nat) -> Real:
    return dzc(0,j)
def fl(s: Nat, c: Nat, j: Nat) -> Real:
    return dfl(0,c,j)
def fd(s: Nat, a: Nat, o: Nat, q: Nat) -> Real: ...
def Cd(s: Nat, j: Nat, i: Nat) -> Real: ...
def C2(s: Nat, a: Nat, i: Nat) -> Real: ...
def El(s: Nat) -> Real: ...
def Eu(s: Nat) -> Real: ...
def eA(s: Nat, n: Nat, i: Nat, j: Nat) -> Real: ...
def eb(s: Nat, n: Nat, i: Nat) -> Real: ...
def en(s: Nat, n: Nat, i: Nat) -> Real: ...
def ec(s: Nat, n: Nat) -> Real: ...
def dl(i: Nat, j: Nat) -> Real:
    return real(1) if i==j else 0
def ra(s: Nat, m: Nat, u: Nat) -> Real:
    return max(lra(s,m,u),0.001)
def zb(s: Nat, j: Nat) -> Real:
    return max(lzb(s,j),0.001)
def WW(x: Real) -> Real:
    return sum(ww(k)*exp(-wa(k)*x) for k in range(KW()))
def WD(x: Real) -> Real:
    return sum(ww(k)*wa(k)*exp(-wa(k)*x) for k in range(KW()))
def wg(i: Nat) -> Real:
    return 0.00000003*exp(0.0001*i)
def wok(a: Real, b: Real) -> Nat:
    return 1 if WW(b**2)-1/b+max(0,WD(a**2)-1/(2*b**3))*(b**2-a**2)<=0.000004 and 1/b-WW(b**2)+max(0,1/(2*a**3)-WD(b**2))*(b**2-a**2)<=0.000004+0.00000003/b**2 else 0
def kap(s: Nat, x: Real) -> Real:
    return sum(kw(s,k)*exp(-kt(s,k)*x) for k in range(KR()))
def kg(i: Nat) -> Real:
    return 0.001*(exp(0.00002*i)-1)
def th(c: Nat) -> Real:
    return 0.777 if c==0 else 0.222998
def ep(c: Nat) -> Real:
    return 1.971 if c==0 else 0.561
def ch(c: Nat) -> Real:
    return real(7) if c==0 else real(1)
def ps(c: Nat) -> Real:
    return -0.175 if c==0 else 1.225
def rov(m: Nat, a: Real, x: Real, y: Real, b: Real, u: Real, v: Real) -> Real:
    return pi*factorial(m)/(a+b)**(m+1)*(x*u+(m+1)/(a+b)*(x*v+y*u+y*v*(m+2)/(a+b)))
def zo1(h: Real, d: Real, e: Real, x: Real, y: Real, u: Real, v: Real) -> Real:
    return (x+y*(d*d+h))*(u+v*(e*e+h))+y*v*h*(2*h+4*d*e)
def zo2(g: Real, d: Real, a: Real, b: Real, x: Real, y: Real, u: Real, v: Real) -> Real:
    return sqrt(pi*g)*exp(-(a*b*g*d*d))*zo1(g/2,b*g*d,-(a*g*d),x,y,u,v)
def zov(a: Real, c: Real, x: Real, y: Real, b: Real, d: Real, u: Real, v: Real) -> Real:
    return zo2(1/(a+b),d-c,a,b,x,y,u,v)
def rA(s: Nat, m: Nat, k: Nat, u: Nat) -> Real:
    return ra(s,m,u) if k<2 else ra(s,m,u)+wa(k-2)
def rX(s: Nat, m: Nat, k: Nat, u: Nat) -> Real:
    return 2*ra(s,m,u)*(m+1) if k==0 else 1
def rY(s: Nat, m: Nat, k: Nat, u: Nat) -> Real:
    return -2*ra(s,m,u)**2 if k==0 else 0
def zf(h: Real, a: Real, b: Real, c: Real, d: Real, x: Real, y: Real, u: Real, v: Real) -> Real:
    return x*(u*exp(h*(a-c)**2)+v*exp(h*(a-d)**2))+y*(u*exp(h*(b-c)**2)+v*exp(h*(b-d)**2))
def zA(s: Nat, c: Nat, k: Nat, j: Nat) -> Real:
    return zb(s,j) if k<2 else zb(s,j)+wa(k-2)
def zC(s: Nat, c: Nat, k: Nat, j: Nat) -> Real:
    return zc(s,j) if k<2 else (zb(s,j)*zc(s,j)+wa(k-2)*ps(c))/(zb(s,j)+wa(k-2))
def zX(s: Nat, c: Nat, k: Nat, j: Nat) -> Real:
    return fl(s,c,j)*(th(c) if k==0 else th(c)*zb(s,j)+ep(c) if k==1 else -ch(c)*ww(k-2)*exp(-(zb(s,j)*wa(k-2)/(zb(s,j)+wa(k-2))*(zc(s,j)-ps(c))**2)))
def zY(s: Nat, c: Nat, k: Nat, j: Nat) -> Real:
    return -2*fl(s,c,j)*th(c)*zb(s,j)**2 if k==1 else 0
def ZH(s: Nat, i: Nat, j: Nat, k: Nat, l: Nat) -> Real:
    return (sum(zov(zA(s,c,k,i),zC(s,c,k,i),zX(s,c,k,i),zY(s,c,k,i),zA(s,d,l,j),zC(s,d,l,j),zX(s,d,l,j),zY(s,d,l,j)) for c in range(2) for d in range(2)) if k<2 or l<2 else sqrt(pi*(1/(zA(s,0,k,i)+zA(s,0,l,j))))*zf(-(zA(s,0,k,i)*zA(s,0,l,j)/(zA(s,0,k,i)+zA(s,0,l,j))),zC(s,0,k,i),zC(s,1,k,i),zC(s,0,l,j),zC(s,1,l,j),zX(s,0,k,i),zX(s,1,k,i),zX(s,0,l,j),zX(s,1,l,j))) if j<=i else 0
def Z1(s: Nat, i: Nat, j: Nat, k: Nat) -> Real:
    return sum(zov(zb(s,i),zc(s,i),fl(s,c,i),0,zA(s,c,k,j),zC(s,c,k,j),zX(s,c,k,j),zY(s,c,k,j)) for c in range(2))
def Z0(s: Nat, i: Nat, j: Nat, k: Nat) -> Real:
    return sum(cz(s,i,u)*sum(zov(zb(s,u),zc(s,u),1,0,zA(s,c,k,j),zC(s,c,k,j),zX(s,c,k,j),zY(s,c,k,j)) for c in range(2)) for u in range(NZP(s)))
def ZS(s: Nat, i: Nat, j: Nat) -> Real:
    return sum(cz(s,i,u)*sum(cz(s,j,v)*zov(zb(s,u),zc(s,u),1,0,zb(s,v),zc(s,v),1,0) for v in range(NZP(s))) for u in range(NZP(s)))
def RH(s: Nat, m: Nat, i: Nat, j: Nat, k: Nat, l: Nat) -> Real:
    return rov(m,rA(s,m,k,i),rX(s,m,k,i),rY(s,m,k,i),rA(s,m,l,j),rX(s,m,l,j),rY(s,m,l,j))
def R0(s: Nat, m: Nat, i: Nat, j: Nat, k: Nat) -> Real:
    return sum(cr(s,m,i,u)*RH(s,m,u,j,1,k) for u in range(nu(s,m)))
def RS(s: Nat, m: Nat, i: Nat, j: Nat) -> Real:
    return sum(cr(s,m,j,u)*R0(s,m,i,u,1) for u in range(nu(s,m)))
def HL(s: Nat, m: Nat, t: Nat, u: Nat) -> Real:
    return sum(RH(s,m,tr(s,m,t),tr(s,m,u),k,l)*ZH(s,tz(s,m,t),tz(s,m,u),k,l) for k in range(KW()+2) for l in range(KW()+2)) if tz(s,m,u)<=tz(s,m,t) else 0
def HH(s: Nat, m: Nat, t: Nat, u: Nat) -> Real:
    return (HL(s,m,t,u) if tz(s,m,u)<=tz(s,m,t) else HL(s,m,u,t))+1.268*sum(RH(s,m,tr(s,m,t),tr(s,m,u),1,k)*Z1(s,tz(s,m,t),tz(s,m,u),k) for k in range(KW()+2))
def HX(s: Nat, m: Nat, v: Nat, t: Nat) -> Real:
    return sum(XX(s,m,u,v)*HH(s,m,t,u) for u in range(nt(s,m)))
def B0(s: Nat, m: Nat, t: Nat, i: Nat, j: Nat) -> Real:
    return sum(R0(s,m,i,tr(s,m,t),k)*Z0(s,j,tz(s,m,t),k) for k in range(KW()+2))
def B1(s: Nat, m: Nat, p: Nat, t: Nat) -> Real:
    return sum(ph(s,m,p,i,j)*B0(s,m,t,i,j) for i in range(br(s,m)) for j in range(Bz(s)))
def BX(s: Nat, m: Nat, p: Nat, v: Nat) -> Real:
    return sum(XX(s,m,t,v)*B1(s,m,p,t) for t in range(nt(s,m)))
def S0(s: Nat, m: Nat, q: Nat, i: Nat, j: Nat) -> Real:
    return sum(ph(s,m,q,k,l)*(RS(s,m,i,k)*ZS(s,j,l)) for k in range(br(s,m)) for l in range(Bz(s)))
def SS(s: Nat, m: Nat, p: Nat, q: Nat) -> Real:
    return sum(ph(s,m,p,i,j)*S0(s,m,q,i,j) for i in range(br(s,m)) for j in range(Bz(s)))
def AA(s: Nat, m: Nat, p: Nat, v: Nat) -> Real:
    return (lam(s,m,p) if p==v else 0) if v<no(s,m) else Ab(s,m,p,v-no(s,m))
def SA(s: Nat, m: Nat, p: Nat, v: Nat) -> Real:
    return sum(AA(s,m,q,v)*SS(s,m,p,q) for q in range(no(s,m)))
def QQ(s: Nat, m: Nat, v: Nat, w: Nat) -> Real:
    return (2*AA(s,m,v,w)-(lam(s,m,v) if v==w else 0) if v<no(s,m) else 0)-(sum(XX(s,m,t,v)*HX(s,m,w,t) for t in range(nt(s,m)))+sum(AA(s,m,p,v)*(SA(s,m,p,w)-2*BX(s,m,p,w)) for p in range(no(s,m))))/1.268
def B2(s: Nat, m: Nat, t: Nat, u: Nat) -> Real:
    return sum(RH(s,m,tr(s,m,t),tr(s,m,u),1,k)*Z1(s,tz(s,m,t),tz(s,m,u),k) for k in range(KW()+2))
def NG(s: Nat, m: Nat, a: Nat, b: Nat) -> Real:
    return sum(XX(s,m,t,no(s,m)+a)*sum(XX(s,m,u,no(s,m)+b)*B2(s,m,t,u) for u in range(nt(s,m))) for t in range(nt(s,m)))
def am(s: Nat, m: Nat) -> Nat:
    return (m-Mx(s))+(Mx(s)-m)
def oo(s: Nat, m: Nat) -> Nat:
    return sum(no(s,am(s,k)) for k in range(m))
def ro(s: Nat, m: Nat) -> Nat:
    return sum(br(s,am(s,k)) for k in range(m))
def uo(s: Nat, m: Nat) -> Nat:
    return sum(nu(s,am(s,k)) for k in range(m))
def NO(s: Nat) -> Nat: ...
def NR(s: Nat) -> Nat: ...
def NU(s: Nat) -> Nat: ...
@table(50,26,26,26)
def rco(a: Nat, c: Nat, d: Nat, j: Nat) -> Real:
    return pi*pi*choose(c,j)*choose(d,j)*factorial(j)*factorial(a+c-j)
def r2a(a: Nat, c: Nat, d: Nat, n: Nat, p: Real, q: Real, l: Real, x: Real) -> Real:
    return sum(rco(a,c,d,j)*x**(n-j)*q**j for j in range(n+1))*l**(c+d-2*n)*p**(a+c-n+1)*q
def r2b(a: Nat, c: Nat, d: Nat, p: Real, q: Real, l: Real) -> Real:
    return r2a(a,c,d,min(c,d),p,q,l,l*l*p)
def r2(a: Nat, b: Nat, c: Nat, d: Nat, p: Real, q: Real, t: Real) -> Real:
    return r2b(a,c,d,1/(p+t*q/(q+t)),1/(q+t),t/(q+t)) if a+c==b+d else 0
def ex(s: Nat, u: Nat, v: Nat) -> Nat:
    return (Mx(s)-um(s,u))+(um(s,v)-Mx(s))
def ue(s: Nat, u: Nat) -> Real:
    return ra(s,am(s,um(s,u)),ui(s,u))
def r4(s: Nat, t: Real, u: Nat, v: Nat, w: Nat, x: Nat) -> Real:
    return r2(ex(s,u,w),ex(s,w,u),ex(s,v,x),ex(s,x,v),ue(s,u)+ue(s,w),ue(s,v)+ue(s,x),t)
def z2(p: Real, q: Real, t: Real, d: Real) -> Real:
    return pi/sqrt(p*q+t*(p+q))*exp(-(p*q*t/(p*q+t*(p+q))*d**2))
def ff(s: Nat, a: Nat, p: Nat, q: Nat) -> Real:
    return fd(s,a,p,pp(s,q)) if mu(s,p)+mu(s,q)+ms(s,cl(s,a))==3*Mx(s) else 0
def co(s: Nat, o: Nat, r: Nat, j: Nat) -> Real:
    return ph(s,am(s,mu(s,o)),pp(s,o),ri(s,r),j)
def cu(s: Nat, r: Nat, u: Nat) -> Real:
    return cr(s,am(s,rm(s,r)),ri(s,r),ui(s,u)) if um(s,u)==rm(s,r) else 0
kk=sqrt(3)/6
def col(s: Nat, j: Nat, p: Nat, q: Nat, r: Nat) -> Real:
    return (ff(s,ja(s,j),p,q) if r==js(s,j) else 0) if j<NJ(s) else (real(1) if p==lo(s,j-NJ(s),0) and q==lo(s,j-NJ(s),1) and r==lo(s,j-NJ(s),2) else 0)
def pcol(s: Nat, j: Nat, p: Nat, q: Nat, r: Nat) -> Real:
    return col(s,j,p,q,r)/3-(col(s,j,q,r,p)+col(s,j,r,p,q))/6+kk*(col(s,j,r,q,p)-col(s,j,p,r,q))
def zP(s: Nat, u: Nat, v: Nat) -> Real:
    return (zb(s,u)*zc(s,u)+zb(s,v)*zc(s,v))/(zb(s,u)+zb(s,v))
def zK(s: Nat, u: Nat, v: Nat) -> Real:
    return exp(-(zb(s,u)*zb(s,v)/(zb(s,u)+zb(s,v))*(zc(s,u)-zc(s,v))**2))
def Y0(s: Nat, k: Nat, u: Nat, v: Nat, w: Nat, x: Nat) -> Real:
    return zK(s,u,w)*zK(s,v,x)*z2(zb(s,u)+zb(s,w),zb(s,v)+zb(s,x),kt(s,k),zP(s,u,w)-zP(s,v,x))
def Y1(s: Nat, k: Nat, u: Nat, v: Nat, w: Nat, x: Nat) -> Real:
    return sum(cz(s,x,y)*Y0(s,k,u,v,w,y) for y in range(NZP(s)))
def Y2(s: Nat, k: Nat, u: Nat, v: Nat, w: Nat, x: Nat) -> Real:
    return sum(cz(s,w,y)*Y1(s,k,u,v,y,x) for y in range(NZP(s)))
def Y3(s: Nat, k: Nat, u: Nat, v: Nat, w: Nat, x: Nat) -> Real:
    return sum(cz(s,v,y)*Y2(s,k,u,y,w,x) for y in range(NZP(s)))
def Y4(s: Nat, k: Nat, w: Nat, x: Nat, u: Nat, v: Nat) -> Real:
    return sum(cz(s,u,y)*Y3(s,k,y,v,w,x) for y in range(NZP(s)))
def CI(s: Nat, c: Nat, i: Nat, p: Nat) -> Real:
    return pw(s,c,p)*(cu(s,i1(s,c,i),p1(s,c,p))*cu(s,i2(s,c,i),p2(s,c,p)))
def gI(s: Nat, c: Nat, i: Nat) -> Nat:
    return rm(s,i1(s,c,i))
def gP(s: Nat, c: Nat, p: Nat) -> Nat:
    return um(s,p1(s,c,p))
def T0(s: Nat, c: Nat, k: Nat, p: Nat, q: Nat) -> Real:
    return r4(s,kt(s,k),p1(s,c,p),p2(s,c,p),p1(s,c,q),p2(s,c,q))
def T1(s: Nat, c: Nat, k: Nat, j: Nat, p: Nat) -> Real:
    return sum((CI(s,c,j,q)*T0(s,c,k,p,q) if gP(s,c,q)==gI(s,c,j) else 0) for q in range(NP(s)))
def T2(s: Nat, c: Nat, k: Nat, i: Nat, j: Nat) -> Real:
    return sum((CI(s,c,i,p)*T1(s,c,k,j,p) if gP(s,c,p)==gI(s,c,i) else 0) for p in range(NP(s)))
def F1(s: Nat, a: Nat, r: Nat, j: Nat, p: Nat) -> Real:
    return sum((ff(s,a,p,q)*co(s,q,r,j) if rm(s,r)==mu(s,q) else 0) for q in range(NO(s))) if mu(s,p)+rm(s,r)+ms(s,cl(s,a))==3*Mx(s) else 0
def F2(s: Nat, a: Nat, i: Nat, u: Nat, v: Nat) -> Real:
    return iw(s,cl(s,a),i)*sum((co(s,p,i1(s,cl(s,a),i),u)*F1(s,a,i2(s,cl(s,a),i),v,p) if gI(s,cl(s,a),i)==mu(s,p) else 0) for p in range(NO(s)))
def F3(s: Nat, a: Nat, u: Nat, v: Nat, i: Nat) -> Real:
    return F2(s,a,i,u,v)
def FR(s: Nat, a: Nat, k: Nat, i: Nat, w: Nat, x: Nat) -> Real:
    return sum(T2(s,cl(s,a),k,i,j)*F3(s,a,w,x,j) for j in range(NI(s)))
def FZ(s: Nat, a: Nat, k: Nat, i: Nat, w: Nat, x: Nat) -> Real:
    return sum(F2(s,a,i,u,v)*Y4(s,k,w,x,u,v) for u in range(Bz(s)) for v in range(Bz(s)))
def MM(s: Nat, a: Nat, b: Nat) -> Real:
    return sum(kw(s,k)*sum(FZ(s,a,k,i,w,x)*FR(s,b,k,i,w,x) for i in range(NI(s)) for w in range(Bz(s)) for x in range(Bz(s))) for k in range(KR())) if cl(s,a)==cl(s,b) else 0
def ee(s: Nat, o: Nat) -> Real:
    return lam(s,am(s,mu(s,o)),pp(s,o))-3.8
def D3(s: Nat, p: Nat, q: Nat, r: Nat) -> Real:
    return max(ee(s,p)+ee(s,q)+ee(s,r)-El(s),0.5)
def D2(s: Nat, p: Nat, q: Nat) -> Real:
    return max(ee(s,p)+ee(s,q)-3.8-El(s),0.5)
def w3(s: Nat, i: Nat) -> Real:
    return D3(s,lo(s,i,0),lo(s,i,1),lo(s,i,2))-(ee(s,lo(s,i,0))+ee(s,lo(s,i,1))+ee(s,lo(s,i,2))-El(s))
def w2(s: Nat, i: Nat) -> Real:
    return D2(s,l2(s,i,0),l2(s,i,1))-(ee(s,l2(s,i,0))+ee(s,l2(s,i,1))-3.8-El(s))
def GD(s: Nat, a: Nat, b: Nat, r: Nat) -> Real:
    return sum((ff(s,a,p,q)*ff(s,b,p,q)/D3(s,p,q,r) if mu(s,p)+mu(s,q)+ms(s,cl(s,a))==3*Mx(s) else 0) for p in range(NO(s)) for q in range(NO(s)))
def GX(s: Nat, a: Nat, b: Nat, r: Nat, t: Nat) -> Real:
    return sum(((ff(s,a,t,q)*(kk*ff(s,b,r,q)-ff(s,b,q,r)/6)-ff(s,a,q,t)*(ff(s,b,r,q)/6+kk*ff(s,b,q,r)))/D3(s,t,q,r) if mu(s,t)+mu(s,q)+ms(s,cl(s,a))==3*Mx(s) else 0) for q in range(NO(s)))
def GL(s: Nat, i: Nat, j: Nat) -> Real:
    return pcol(s,j,lo(s,i,0),lo(s,i,1),lo(s,i,2))/D3(s,lo(s,i,0),lo(s,i,1),lo(s,i,2))
def GG(s: Nat, i: Nat, j: Nat) -> Real:
    return (GX(s,ja(s,i),ja(s,j),js(s,i),js(s,j))+((GD(s,ja(s,i),ja(s,j),js(s,i))+MM(s,ja(s,i),ja(s,j)))/3 if js(s,i)==js(s,j) else 0) if j<NJ(s) else GL(s,j-NJ(s),i)) if i<NJ(s) else GL(s,i-NJ(s),j)
def CC(s: Nat, i: Nat, j: Nat) -> Real:
    return Cd(s,j,i) if j<NJ(s) else -w3(s,i)*dl(j-NJ(s),i)
def GC(s: Nat, i: Nat, j: Nat) -> Real:
    return sum(CC(s,i,k)*GG(s,j,k) for k in range(NJ(s)+NL(s)))
def pen(s: Nat, k: Nat, i: Nat) -> Real:
    return dl(lm(s,k),i)-(1-2*real(s))*dl(k,i)
def Q3(s: Nat, i: Nat, j: Nat) -> Real:
    return w3(s,i)*dl(i,j)-sum(CC(s,i,k)*GC(s,j,k) for k in range(NJ(s)+NL(s)))+1000*sum(pen(s,k,i)*pen(s,k,j) for k in range(NL(s)))
def FF(s: Nat, i: Nat, p: Nat, q: Nat) -> Real:
    return sum(C2(s,a,i)*ff(s,a,p,q) for a in range(NF(s)))-(w2(s,i) if p==l2(s,i,0) and q==l2(s,i,1) else 0)
def Q2(s: Nat, i: Nat, j: Nat) -> Real:
    return w2(s,i)*dl(i,j)-sum(FF(s,i,p,q)*FF(s,j,p,q)/D2(s,p,q) for p in range(NO(s)) for q in range(NO(s)))-sum(C2(s,a,i)*sum(C2(s,b,j)*MM(s,a,b) for b in range(NF(s))) for a in range(NF(s)))
def pm(p: Nat, i: Nat) -> Nat:
    return i if p==0 else 2-i if p==1 else (1 if i==0 else 0 if i==1 else 2) if p==2 else (1 if i==0 else 2 if i==1 else 0)
def gA(s: Nat, t: Nat, i: Nat, j: Nat) -> Real:
    return eA(s,t//4,pm(t%4,i),pm(t%4,j))+eA(s,t//4,pm(t%4,j),pm(t%4,i))
def gb(s: Nat, t: Nat, i: Nat) -> Real:
    return eb(s,t//4,pm(t%4,i))
def gn(s: Nat, t: Nat, i: Nat) -> Real:
    return s*(-en(s,t//4,pm(t%4,i)) if t%4==1 or t%4==2 else en(s,t//4,pm(t%4,i)))
def gc(s: Nat, t: Nat) -> Real:
    return ec(s,t//4) if t%4<2 else -ec(s,t//4)
def det3(a: Real, b: Real, c: Real, d: Real, e: Real, f: Real) -> Real:
    return a*(d*f-e*e)+b*(2*c*e-b*f)-c*c*d
def gov(h: Real, a: Real, b: Real, c: Real, d: Real, e: Real, f: Real, x: Real, y: Real, z: Real, o: Real, k: Real, n: Real) -> Real:
    return sqrt(pi**3*h)**3*exp(h*(x*(x*(d*f-e*e)+2*(y*(c*e-b*f)+z*(b*e-c*d)))+y*(y*(a*f-c*c)+2*z*(b*c-a*e))+z*z*(a*d-b*b))-o)*(k+n*h/2)
def omg(s: Nat, t: Nat, a: Nat, b: Nat) -> Real:
    return 0 if a==b else gn(s,t,3-a-b) if b==(a+1)%3 else -gn(s,t,3-a-b)
def MA(s: Nat, t: Nat, u: Nat, i: Nat, j: Nat) -> Real:
    return gA(s,t,i,j)+gA(s,u,i,j)
def Mb(s: Nat, t: Nat, u: Nat, i: Nat) -> Real:
    return gb(s,t,i)+gb(s,u,i)
def Mn(s: Nat, t: Nat, u: Nat, i: Nat) -> Real:
    return sum(gn(s,t,a)*gn(s,u,b)*MA(s,t,u,a,b) for a in range(3) for b in range(3))
def Mv(s: Nat, t: Nat, u: Nat, a: Real, p: Real, x: Real, y: Real, z: Real, k: Real, n: Real) -> Real:
    return gov(1/det3(MA(s,t,u,0,0)+a*x*x,MA(s,t,u,0,1)+a*x*y,MA(s,t,u,0,2)+a*x*z,MA(s,t,u,1,1)+a*y*y,MA(s,t,u,1,2)+a*y*z,MA(s,t,u,2,2)+a*z*z),MA(s,t,u,0,0)+a*x*x,MA(s,t,u,0,1)+a*x*y,MA(s,t,u,0,2)+a*x*z,MA(s,t,u,1,1)+a*y*y,MA(s,t,u,1,2)+a*y*z,MA(s,t,u,2,2)+a*z*z,Mb(s,t,u,0)+a*p*x,Mb(s,t,u,1)+a*p*y,Mb(s,t,u,2)+a*p*z,a*p*p,k,n)
def MG(s: Nat, t: Nat, u: Nat, a: Real, p: Real, x: Real, y: Real, z: Real) -> Real:
    return Mv(s,t,u,a,p,x,y,z,(1-real(s))**2,Mn(s,t,u,0)+a*(gn(s,t,0)*x+gn(s,t,1)*y+gn(s,t,2)*z)*(gn(s,u,0)*x+gn(s,u,1)*y+gn(s,u,2)*z))
def MW(s: Nat, t: Nat, u: Nat, p: Real, x: Real, y: Real, z: Real) -> Real:
    return sum(ww(k)*MG(s,t,u,wa(k),p,x,y,z) for k in range(KW()))
def MC(s: Nat, t: Nat, u: Nat, i: Nat, j: Nat) -> Real:
    return (MA(s,t,u,(i+1)%3,(j+1)%3)*MA(s,t,u,(i+2)%3,(j+2)%3)-MA(s,t,u,(i+1)%3,(j+2)%3)*MA(s,t,u,(i+2)%3,(j+1)%3))/(2*det3(MA(s,t,u,0,0),MA(s,t,u,0,1),MA(s,t,u,0,2),MA(s,t,u,1,1),MA(s,t,u,1,2),MA(s,t,u,2,2)))
def Mm(s: Nat, t: Nat, u: Nat, i: Nat) -> Real:
    return 2*sum(MC(s,t,u,i,j)*Mb(s,t,u,j) for j in range(3))
def M1(s: Nat, t: Nat, u: Nat, i: Nat, a: Nat) -> Real:
    return sum(gA(s,t,i,j)*MC(s,t,u,j,a) for j in range(3))
def M2(s: Nat, t: Nat, u: Nat, i: Nat, a: Nat) -> Real:
    return sum(gA(s,u,i,j)*MC(s,t,u,j,a) for j in range(3))
def MK(s: Nat, t: Nat, u: Nat, i: Nat) -> Real:
    return sum(M1(s,t,u,i,a)*gA(s,u,i,a) for a in range(3))
def MY(s: Nat, t: Nat, u: Nat, a: Nat, b: Nat) -> Real:
    return sum(omg(s,t,a,i)*omg(s,u,b,j)*MC(s,t,u,i,j) for i in range(3) for j in range(3))
def Kx(s: Nat, t: Nat, u: Nat, i: Nat) -> Real:
    return 4*(1-real(s))**2*MK(s,t,u,i)+sum(MY(s,t,u,a,b)*((dl(i,a)-2*M1(s,t,u,i,a))*(dl(i,b)-2*M2(s,t,u,i,b))+4*(MK(s,t,u,i)*MC(s,t,u,a,b)+M1(s,t,u,i,b)*M2(s,t,u,i,a))) for a in range(3) for b in range(3))
def Kz(s: Nat, t: Nat, u: Nat, i: Nat) -> Real:
    return 4*((gb(s,t,i)-sum(gA(s,t,i,j)*Mm(s,t,u,j) for j in range(3)))*(gb(s,u,i)-sum(gA(s,u,i,j)*Mm(s,t,u,j) for j in range(3)))+MK(s,t,u,i))
def EltP(s: Nat, t: Nat, u: Nat) -> Real:
    return 1.000001*sum(Mv(s,t,u,0,0,0,0,0,1,0)*Kx(s,t,u,i)+MG(s,t,u,0,0,0,0,0)*Kz(s,t,u,i)/2 for i in range(3))+MW(s,t,u,0,1,-1,0)+MW(s,t,u,0,1,0,-1)+MW(s,t,u,0,0,1,-1)-sum(ch(c)*MW(s,t,u,ps(c),dl(i,0),dl(i,1),dl(i,2)) for i in range(3) for c in range(2))-Eu(s)*MG(s,t,u,0,0,0,0,0)
def Elt(s: Nat, t: Nat, u: Nat) -> Real:
    @table(3,3)
    def MA_(i: Nat, j: Nat) -> Real:
        return gA(s,t,i,j)+gA(s,u,i,j)
    @table(3)
    def Mb_(i: Nat) -> Real:
        return gb(s,t,i)+gb(s,u,i)
    @table(1)
    def Mn_(i: Nat) -> Real:
        return sum(gn(s,t,a)*gn(s,u,b)*MA_(a,b) for a in range(3) for b in range(3))
    def Mv_(a: Real, p: Real, x: Real, y: Real, z: Real, k: Real, n: Real) -> Real:
        return gov(1/det3(MA_(0,0)+a*x*x,MA_(0,1)+a*x*y,MA_(0,2)+a*x*z,MA_(1,1)+a*y*y,MA_(1,2)+a*y*z,MA_(2,2)+a*z*z),MA_(0,0)+a*x*x,MA_(0,1)+a*x*y,MA_(0,2)+a*x*z,MA_(1,1)+a*y*y,MA_(1,2)+a*y*z,MA_(2,2)+a*z*z,Mb_(0)+a*p*x,Mb_(1)+a*p*y,Mb_(2)+a*p*z,a*p*p,k,n)
    def MG_(a: Real, p: Real, x: Real, y: Real, z: Real) -> Real:
        return Mv_(a,p,x,y,z,(1-real(s))**2,Mn_(0)+a*(gn(s,t,0)*x+gn(s,t,1)*y+gn(s,t,2)*z)*(gn(s,u,0)*x+gn(s,u,1)*y+gn(s,u,2)*z))
    def MW_(p: Real, x: Real, y: Real, z: Real) -> Real:
        return sum(ww(k)*MG_(wa(k),p,x,y,z) for k in range(KW()))
    @table(3,3)
    def MC_(i: Nat, j: Nat) -> Real:
        return (MA_((i+1)%3,(j+1)%3)*MA_((i+2)%3,(j+2)%3)-MA_((i+1)%3,(j+2)%3)*MA_((i+2)%3,(j+1)%3))/(2*det3(MA_(0,0),MA_(0,1),MA_(0,2),MA_(1,1),MA_(1,2),MA_(2,2)))
    @table(3)
    def Mm_(i: Nat) -> Real:
        return 2*sum(MC_(i,j)*Mb_(j) for j in range(3))
    @table(3,3)
    def M1_(i: Nat, a: Nat) -> Real:
        return sum(gA(s,t,i,j)*MC_(j,a) for j in range(3))
    @table(3,3)
    def M2_(i: Nat, a: Nat) -> Real:
        return sum(gA(s,u,i,j)*MC_(j,a) for j in range(3))
    @table(3)
    def MK_(i: Nat) -> Real:
        return sum(M1_(i,a)*gA(s,u,i,a) for a in range(3))
    @table(3,3)
    def MY_(a: Nat, b: Nat) -> Real:
        return sum(omg(s,t,a,i)*omg(s,u,b,j)*MC_(i,j) for i in range(3) for j in range(3))
    def Kx_(i: Nat) -> Real:
        return 4*(1-real(s))**2*MK_(i)+sum(MY_(a,b)*((dl(i,a)-2*M1_(i,a))*(dl(i,b)-2*M2_(i,b))+4*(MK_(i)*MC_(a,b)+M1_(i,b)*M2_(i,a))) for a in range(3) for b in range(3))
    def Kz_(i: Nat) -> Real:
        return 4*((gb(s,t,i)-sum(gA(s,t,i,j)*Mm_(j) for j in range(3)))*(gb(s,u,i)-sum(gA(s,u,i,j)*Mm_(j) for j in range(3)))+MK_(i))
    return 1.000001*sum(Mv_(0,0,0,0,0,1,0)*Kx_(i)+MG_(0,0,0,0,0)*Kz_(i)/2 for i in range(3))+MW_(0,1,-1,0)+MW_(0,1,0,-1)+MW_(0,0,1,-1)-sum(ch(c)*MW_(ps(c),dl(i,0),dl(i,1),dl(i,2)) for i in range(3) for c in range(2))-Eu(s)*MG_(0,0,0,0,0)
@table(2,KW()+2,NZ(0))
def zA_0(c: Nat, k: Nat, j: Nat) -> Real:
    return zb(0,j) if k<2 else zb(0,j)+wa(k-2)
@table(2,KW()+2,NZ(1))
def zA_1(c: Nat, k: Nat, j: Nat) -> Real:
    return zb(1,j) if k<2 else zb(1,j)+wa(k-2)
@table(2,KW()+2,NZ(0))
def zC_0(c: Nat, k: Nat, j: Nat) -> Real:
    return zc(0,j) if k<2 else (zb(0,j)*zc(0,j)+wa(k-2)*ps(c))/(zb(0,j)+wa(k-2))
@table(2,KW()+2,NZ(1))
def zC_1(c: Nat, k: Nat, j: Nat) -> Real:
    return zc(1,j) if k<2 else (zb(1,j)*zc(1,j)+wa(k-2)*ps(c))/(zb(1,j)+wa(k-2))
@table(2,KW()+2,NZ(0))
def zX_0(c: Nat, k: Nat, j: Nat) -> Real:
    return fl(0,c,j)*(th(c) if k==0 else th(c)*zb(0,j)+ep(c) if k==1 else -ch(c)*ww(k-2)*exp(-(zb(0,j)*wa(k-2)/(zb(0,j)+wa(k-2))*(zc(0,j)-ps(c))**2)))
@table(2,KW()+2,NZ(1))
def zX_1(c: Nat, k: Nat, j: Nat) -> Real:
    return fl(1,c,j)*(th(c) if k==0 else th(c)*zb(1,j)+ep(c) if k==1 else -ch(c)*ww(k-2)*exp(-(zb(1,j)*wa(k-2)/(zb(1,j)+wa(k-2))*(zc(1,j)-ps(c))**2)))
@table(2,KW()+2,NZ(0))
def zY_0(c: Nat, k: Nat, j: Nat) -> Real:
    return -2*fl(0,c,j)*th(c)*zb(0,j)**2 if k==1 else 0
@table(2,KW()+2,NZ(1))
def zY_1(c: Nat, k: Nat, j: Nat) -> Real:
    return -2*fl(1,c,j)*th(c)*zb(1,j)**2 if k==1 else 0
@table(NZ(0),NZ(0),KW()+2,KW()+2)
def ZH_0(i: Nat, j: Nat, k: Nat, l: Nat) -> Real:
    return (sum(zov(zA_0(c,k,i),zC_0(c,k,i),zX_0(c,k,i),zY_0(c,k,i),zA_0(d,l,j),zC_0(d,l,j),zX_0(d,l,j),zY_0(d,l,j)) for c in range(2) for d in range(2)) if k<2 or l<2 else sqrt(pi*(1/(zA_0(0,k,i)+zA_0(0,l,j))))*zf(-(zA_0(0,k,i)*zA_0(0,l,j)/(zA_0(0,k,i)+zA_0(0,l,j))),zC_0(0,k,i),zC_0(1,k,i),zC_0(0,l,j),zC_0(1,l,j),zX_0(0,k,i),zX_0(1,k,i),zX_0(0,l,j),zX_0(1,l,j))) if j<=i else 0
@table(NZ(0),NZ(0),KW()+2)
def Z1_0(i: Nat, j: Nat, k: Nat) -> Real:
    return sum(zov(zb(0,i),zc(0,i),fl(0,c,i),0,zA_0(c,k,j),zC_0(c,k,j),zX_0(c,k,j),zY_0(c,k,j)) for c in range(2))
@table(Bz(0),NZ(0),KW()+2)
def Z0_0(i: Nat, j: Nat, k: Nat) -> Real:
    return sum(cz(0,i,u)*sum(zov(zb(0,u),zc(0,u),1,0,zA_0(c,k,j),zC_0(c,k,j),zX_0(c,k,j),zY_0(c,k,j)) for c in range(2)) for u in range(NZP(0)))
@table(Bz(1),NZ(1),KW()+2)
def Z0_1(i: Nat, j: Nat, k: Nat) -> Real:
    return sum(cz(1,i,u)*sum(zov(zb(1,u),zc(1,u),1,0,zA_1(c,k,j),zC_1(c,k,j),zX_1(c,k,j),zY_1(c,k,j)) for c in range(2)) for u in range(NZP(1)))
@table(Bz(0),Bz(0))
def ZS_0(i: Nat, j: Nat) -> Real:
    return sum(cz(0,i,u)*sum(cz(0,j,v)*zov(zb(0,u),zc(0,u),1,0,zb(0,v),zc(0,v),1,0) for v in range(NZP(0))) for u in range(NZP(0)))
@table(Bz(1),Bz(1))
def ZS_1(i: Nat, j: Nat) -> Real:
    return sum(cz(1,i,u)*sum(cz(1,j,v)*zov(zb(1,u),zc(1,u),1,0,zb(1,v),zc(1,v),1,0) for v in range(NZP(1))) for u in range(NZP(1)))
@table(NR1(0,0),NR1(0,0),KW()+2,KW()+2)
def RH_0_0(i: Nat, j: Nat, k: Nat, l: Nat) -> Real:
    return rov(0,rA(0,0,k,i),rX(0,0,k,i),rY(0,0,k,i),rA(0,0,l,j),rX(0,0,l,j),rY(0,0,l,j))
@table(NR1(0,1),NR1(0,1),KW()+2,KW()+2)
def RH_0_1(i: Nat, j: Nat, k: Nat, l: Nat) -> Real:
    return rov(1,rA(0,1,k,i),rX(0,1,k,i),rY(0,1,k,i),rA(0,1,l,j),rX(0,1,l,j),rY(0,1,l,j))
@table(NR1(0,2),NR1(0,2),KW()+2,KW()+2)
def RH_0_2(i: Nat, j: Nat, k: Nat, l: Nat) -> Real:
    return rov(2,rA(0,2,k,i),rX(0,2,k,i),rY(0,2,k,i),rA(0,2,l,j),rX(0,2,l,j),rY(0,2,l,j))
@table(NR1(0,3),NR1(0,3),KW()+2,KW()+2)
def RH_0_3(i: Nat, j: Nat, k: Nat, l: Nat) -> Real:
    return rov(3,rA(0,3,k,i),rX(0,3,k,i),rY(0,3,k,i),rA(0,3,l,j),rX(0,3,l,j),rY(0,3,l,j))
@table(NR1(0,4),NR1(0,4),KW()+2,KW()+2)
def RH_0_4(i: Nat, j: Nat, k: Nat, l: Nat) -> Real:
    return rov(4,rA(0,4,k,i),rX(0,4,k,i),rY(0,4,k,i),rA(0,4,l,j),rX(0,4,l,j),rY(0,4,l,j))
@table(NR1(0,5),NR1(0,5),KW()+2,KW()+2)
def RH_0_5(i: Nat, j: Nat, k: Nat, l: Nat) -> Real:
    return rov(5,rA(0,5,k,i),rX(0,5,k,i),rY(0,5,k,i),rA(0,5,l,j),rX(0,5,l,j),rY(0,5,l,j))
@table(NR1(0,6),NR1(0,6),KW()+2,KW()+2)
def RH_0_6(i: Nat, j: Nat, k: Nat, l: Nat) -> Real:
    return rov(6,rA(0,6,k,i),rX(0,6,k,i),rY(0,6,k,i),rA(0,6,l,j),rX(0,6,l,j),rY(0,6,l,j))
@table(NR1(0,7),NR1(0,7),KW()+2,KW()+2)
def RH_0_7(i: Nat, j: Nat, k: Nat, l: Nat) -> Real:
    return rov(7,rA(0,7,k,i),rX(0,7,k,i),rY(0,7,k,i),rA(0,7,l,j),rX(0,7,l,j),rY(0,7,l,j))
@table(br(0,0),NR1(0,0),KW()+2)
def R0_0_0(i: Nat, j: Nat, k: Nat) -> Real:
    return sum(cr(0,0,i,u)*RH_0_0(u,j,1,k) for u in range(nu(0,0)))
# Left out here: 36 repetitive lines, which define R0_0_1, R0_0_2, R0_0_3, R0_0_4, R0_0_5, R0_0_6, R0_0_7, R0_1_0, R0_1_1, R0_1_2, R0_1_3, R0_1_4.

@table(br(0,0),br(0,0))
def RS_0_0(i: Nat, j: Nat) -> Real:
    return sum(cr(0,0,j,u)*R0_0_0(i,u,1) for u in range(nu(0,0)))
# Left out here: 36 repetitive lines, which define RS_0_1, RS_0_2, RS_0_3, RS_0_4, RS_0_5, RS_0_6, RS_0_7, RS_1_0, RS_1_1, RS_1_2, RS_1_3, RS_1_4.

@table(nt(0,0),nt(0,0))
def HL_0_0(t: Nat, u: Nat) -> Real:
    return sum(RH_0_0(tr(0,0,t),tr(0,0,u),k,l)*ZH_0(tz(0,0,t),tz(0,0,u),k,l) for k in range(KW()+2) for l in range(KW()+2)) if tz(0,0,u)<=tz(0,0,t) else 0
# Left out here: 21 repetitive lines, which define HL_0_1, HL_0_2, HL_0_3, HL_0_4, HL_0_5, HL_0_6, HL_0_7.

@table(nt(0,0),nt(0,0))
def HH_0_0(t: Nat, u: Nat) -> Real:
    return (HL_0_0(t,u) if tz(0,0,u)<=tz(0,0,t) else HL_0_0(u,t))+1.268*sum(RH_0_0(tr(0,0,t),tr(0,0,u),1,k)*Z1_0(tz(0,0,t),tz(0,0,u),k) for k in range(KW()+2))
# Left out here: 21 repetitive lines, which define HH_0_1, HH_0_2, HH_0_3, HH_0_4, HH_0_5, HH_0_6, HH_0_7.

@table(no(0,0)+nb(0,0),nt(0,0))
def HX_0_0(v: Nat, t: Nat) -> Real:
    return sum(XX(0,0,u,v)*HH_0_0(t,u) for u in range(nt(0,0)))
# Left out here: 36 repetitive lines, which define HX_0_1, HX_0_2, HX_0_3, HX_0_4, HX_0_5, HX_0_6, HX_0_7, HX_1_0, HX_1_1, HX_1_2, HX_1_3, HX_1_4.

@table(nt(0,0),br(0,0),Bz(0))
def B0_0_0(t: Nat, i: Nat, j: Nat) -> Real:
    return sum(R0_0_0(i,tr(0,0,t),k)*Z0_0(j,tz(0,0,t),k) for k in range(KW()+2))
# Left out here: 36 repetitive lines, which define B0_0_1, B0_0_2, B0_0_3, B0_0_4, B0_0_5, B0_0_6, B0_0_7, B0_1_0, B0_1_1, B0_1_2, B0_1_3, B0_1_4.

@table(no(0,0),nt(0,0))
def B1_0_0(p: Nat, t: Nat) -> Real:
    return sum(ph(0,0,p,i,j)*B0_0_0(t,i,j) for i in range(br(0,0)) for j in range(Bz(0)))
# Left out here: 36 repetitive lines, which define B1_0_1, B1_0_2, B1_0_3, B1_0_4, B1_0_5, B1_0_6, B1_0_7, B1_1_0, B1_1_1, B1_1_2, B1_1_3, B1_1_4.

@table(no(0,0),no(0,0)+nb(0,0))
def BX_0_0(p: Nat, v: Nat) -> Real:
    return sum(XX(0,0,t,v)*B1_0_0(p,t) for t in range(nt(0,0)))
# Left out here: 36 repetitive lines, which define BX_0_1, BX_0_2, BX_0_3, BX_0_4, BX_0_5, BX_0_6, BX_0_7, BX_1_0, BX_1_1, BX_1_2, BX_1_3, BX_1_4.

@table(no(0,0),br(0,0),Bz(0))
def S0_0_0(q: Nat, i: Nat, j: Nat) -> Real:
    return sum(ph(0,0,q,k,l)*(RS_0_0(i,k)*ZS_0(j,l)) for k in range(br(0,0)) for l in range(Bz(0)))
# Left out here: 36 repetitive lines, which define S0_0_1, S0_0_2, S0_0_3, S0_0_4, S0_0_5, S0_0_6, S0_0_7, S0_1_0, S0_1_1, S0_1_2, S0_1_3, S0_1_4.

@table(no(0,0),no(0,0))
def SS_0_0(p: Nat, q: Nat) -> Real:
    return sum(ph(0,0,p,i,j)*S0_0_0(q,i,j) for i in range(br(0,0)) for j in range(Bz(0)))
# Left out here: 36 repetitive lines, which define SS_0_1, SS_0_2, SS_0_3, SS_0_4, SS_0_5, SS_0_6, SS_0_7, SS_1_0, SS_1_1, SS_1_2, SS_1_3, SS_1_4.

@table(no(0,0),no(0,0)+nb(0,0))
def AA_0_0(p: Nat, v: Nat) -> Real:
    return (lam(0,0,p) if p==v else 0) if v<no(0,0) else Ab(0,0,p,v-no(0,0))
# Left out here: 36 repetitive lines, which define AA_0_1, AA_0_2, AA_0_3, AA_0_4, AA_0_5, AA_0_6, AA_0_7, AA_1_0, AA_1_1, AA_1_2, AA_1_3, AA_1_4.

@table(no(0,0),no(0,0)+nb(0,0))
def SA_0_0(p: Nat, v: Nat) -> Real:
    return sum(AA_0_0(q,v)*SS_0_0(p,q) for q in range(no(0,0)))
# Left out here: 36 repetitive lines, which define SA_0_1, SA_0_2, SA_0_3, SA_0_4, SA_0_5, SA_0_6, SA_0_7, SA_1_0, SA_1_1, SA_1_2, SA_1_3, SA_1_4.

@table(no(0,0)+nb(0,0),no(0,0)+nb(0,0))
def QQ_0_0(v: Nat, w: Nat) -> Real:
    return (2*AA_0_0(v,w)-(lam(0,0,v) if v==w else 0) if v<no(0,0) else 0)-(sum(XX(0,0,t,v)*HX_0_0(w,t) for t in range(nt(0,0)))+sum(AA_0_0(p,v)*(SA_0_0(p,w)-2*BX_0_0(p,w)) for p in range(no(0,0))))/1.268
# Left out here: 60 repetitive lines, which define QQ_0_1, QQ_0_2, QQ_0_3, QQ_0_4, QQ_0_5, QQ_0_6, QQ_0_7, QQ_1_0, QQ_1_1, QQ_1_2, QQ_1_3, QQ_1_4 and more.

@table(nb(0,0),nb(0,0))
def NG_0_0(a: Nat, b: Nat) -> Real:
    return sum(XX(0,0,t,no(0,0)+a)*sum(XX(0,0,u,no(0,0)+b)*B2_0_0(t,u) for u in range(nt(0,0))) for t in range(nt(0,0)))
# Left out here: 36 repetitive lines, which define NG_0_1, NG_0_2, NG_0_3, NG_0_4, NG_0_5, NG_0_6, NG_0_7, NG_1_0, NG_1_1, NG_1_2, NG_1_3, NG_1_4.

@table(NZP(0),NZP(0))
def zP_0(u: Nat, v: Nat) -> Real:
    return (zb(0,u)*zc(0,u)+zb(0,v)*zc(0,v))/(zb(0,u)+zb(0,v))
@table(NZP(1),NZP(1))
def zP_1(u: Nat, v: Nat) -> Real:
    return (zb(1,u)*zc(1,u)+zb(1,v)*zc(1,v))/(zb(1,u)+zb(1,v))
@table(NZP(0),NZP(0))
def zK_0(u: Nat, v: Nat) -> Real:
    return exp(-(zb(0,u)*zb(0,v)/(zb(0,u)+zb(0,v))*(zc(0,u)-zc(0,v))**2))
@table(NZP(1),NZP(1))
def zK_1(u: Nat, v: Nat) -> Real:
    return exp(-(zb(1,u)*zb(1,v)/(zb(1,u)+zb(1,v))*(zc(1,u)-zc(1,v))**2))
@table(KR(),NZP(0),NZP(0),NZP(0),NZP(0))
def Y0_0(k: Nat, u: Nat, v: Nat, w: Nat, x: Nat) -> Real:
    return zK_0(u,w)*zK_0(v,x)*z2(zb(0,u)+zb(0,w),zb(0,v)+zb(0,x),kt(0,k),zP_0(u,w)-zP_0(v,x))
@table(KR(),NZP(1),NZP(1),NZP(1),NZP(1))
def Y0_1(k: Nat, u: Nat, v: Nat, w: Nat, x: Nat) -> Real:
    return zK_1(u,w)*zK_1(v,x)*z2(zb(1,u)+zb(1,w),zb(1,v)+zb(1,x),kt(1,k),zP_1(u,w)-zP_1(v,x))
@table(KR(),NZP(0),NZP(0),NZP(0),Bz(0))
def Y1_0(k: Nat, u: Nat, v: Nat, w: Nat, x: Nat) -> Real:
    return sum(cz(0,x,y)*Y0_0(k,u,v,w,y) for y in range(NZP(0)))
@table(KR(),NZP(1),NZP(1),NZP(1),Bz(1))
def Y1_1(k: Nat, u: Nat, v: Nat, w: Nat, x: Nat) -> Real:
    return sum(cz(1,x,y)*Y0_1(k,u,v,w,y) for y in range(NZP(1)))
@table(KR(),NZP(0),NZP(0),Bz(0),Bz(0))
def Y2_0(k: Nat, u: Nat, v: Nat, w: Nat, x: Nat) -> Real:
    return sum(cz(0,w,y)*Y1_0(k,u,v,y,x) for y in range(NZP(0)))
@table(KR(),NZP(1),NZP(1),Bz(1),Bz(1))
def Y2_1(k: Nat, u: Nat, v: Nat, w: Nat, x: Nat) -> Real:
    return sum(cz(1,w,y)*Y1_1(k,u,v,y,x) for y in range(NZP(1)))
@table(KR(),NZP(0),Bz(0),Bz(0),Bz(0))
def Y3_0(k: Nat, u: Nat, v: Nat, w: Nat, x: Nat) -> Real:
    return sum(cz(0,v,y)*Y2_0(k,u,y,w,x) for y in range(NZP(0)))
@table(KR(),NZP(1),Bz(1),Bz(1),Bz(1))
def Y3_1(k: Nat, u: Nat, v: Nat, w: Nat, x: Nat) -> Real:
    return sum(cz(1,v,y)*Y2_1(k,u,y,w,x) for y in range(NZP(1)))
@table(KR(),Bz(0),Bz(0),Bz(0),Bz(0))
def Y4_0(k: Nat, w: Nat, x: Nat, u: Nat, v: Nat) -> Real:
    return sum(cz(0,u,y)*Y3_0(k,y,v,w,x) for y in range(NZP(0)))
@table(KR(),Bz(1),Bz(1),Bz(1),Bz(1))
def Y4_1(k: Nat, w: Nat, x: Nat, u: Nat, v: Nat) -> Real:
    return sum(cz(1,u,y)*Y3_1(k,y,v,w,x) for y in range(NZP(1)))
@table(NC(0),NI(0),NP(0))
def CI_0(c: Nat, i: Nat, p: Nat) -> Real:
    return pw(0,c,p)*(cu(0,i1(0,c,i),p1(0,c,p))*cu(0,i2(0,c,i),p2(0,c,p)))
@table(NC(1),NI(1),NP(1))
def CI_1(c: Nat, i: Nat, p: Nat) -> Real:
    return pw(1,c,p)*(cu(1,i1(1,c,i),p1(1,c,p))*cu(1,i2(1,c,i),p2(1,c,p)))
@table(NC(0),NI(0))
def gI_0(c: Nat, i: Nat) -> Nat:
    return rm(0,i1(0,c,i))
@table(NC(1),NI(1))
def gI_1(c: Nat, i: Nat) -> Nat:
    return rm(1,i1(1,c,i))
@table(NC(0),NP(0))
def gP_0(c: Nat, p: Nat) -> Nat:
    return um(0,p1(0,c,p))
@table(NC(1),NP(1))
def gP_1(c: Nat, p: Nat) -> Nat:
    return um(1,p1(1,c,p))
@table(NC(0),KR(),NP(0),NP(0))
def T0_0(c: Nat, k: Nat, p: Nat, q: Nat) -> Real:
    return r4(0,kt(0,k),p1(0,c,p),p2(0,c,p),p1(0,c,q),p2(0,c,q))
@table(NC(1),KR(),NP(1),NP(1))
def T0_1(c: Nat, k: Nat, p: Nat, q: Nat) -> Real:
    return r4(1,kt(1,k),p1(1,c,p),p2(1,c,p),p1(1,c,q),p2(1,c,q))
@table(NC(0),KR(),NI(0),NP(0))
def T1_0(c: Nat, k: Nat, j: Nat, p: Nat) -> Real:
    return sum((CI_0(c,j,q)*T0_0(c,k,p,q) if gP_0(c,q)==gI_0(c,j) else 0) for q in range(NP(0)))
@table(NC(1),KR(),NI(1),NP(1))
def T1_1(c: Nat, k: Nat, j: Nat, p: Nat) -> Real:
    return sum((CI_1(c,j,q)*T0_1(c,k,p,q) if gP_1(c,q)==gI_1(c,j) else 0) for q in range(NP(1)))
@table(NC(0),KR(),NI(0),NI(0))
def T2_0(c: Nat, k: Nat, i: Nat, j: Nat) -> Real:
    return sum((CI_0(c,i,p)*T1_0(c,k,j,p) if gP_0(c,p)==gI_0(c,i) else 0) for p in range(NP(0)))
@table(NC(1),KR(),NI(1),NI(1))
def T2_1(c: Nat, k: Nat, i: Nat, j: Nat) -> Real:
    return sum((CI_1(c,i,p)*T1_1(c,k,j,p) if gP_1(c,p)==gI_1(c,i) else 0) for p in range(NP(1)))
@table(NF(0),NR(0),Bz(0),NO(0))
def F1_0(a: Nat, r: Nat, j: Nat, p: Nat) -> Real:
    return sum((ff(0,a,p,q)*co(0,q,r,j) if rm(0,r)==mu(0,q) else 0) for q in range(NO(0))) if mu(0,p)+rm(0,r)+ms(0,cl(0,a))==3*Mx(0) else 0
@table(NF(1),NR(1),Bz(1),NO(1))
def F1_1(a: Nat, r: Nat, j: Nat, p: Nat) -> Real:
    return sum((ff(1,a,p,q)*co(1,q,r,j) if rm(1,r)==mu(1,q) else 0) for q in range(NO(1))) if mu(1,p)+rm(1,r)+ms(1,cl(1,a))==3*Mx(1) else 0
@table(NF(0),NI(0),Bz(0),Bz(0))
def F2_0(a: Nat, i: Nat, u: Nat, v: Nat) -> Real:
    return iw(0,cl(0,a),i)*sum((co(0,p,i1(0,cl(0,a),i),u)*F1_0(a,i2(0,cl(0,a),i),v,p) if gI_0(cl(0,a),i)==mu(0,p) else 0) for p in range(NO(0)))
@table(NF(1),NI(1),Bz(1),Bz(1))
def F2_1(a: Nat, i: Nat, u: Nat, v: Nat) -> Real:
    return iw(1,cl(1,a),i)*sum((co(1,p,i1(1,cl(1,a),i),u)*F1_1(a,i2(1,cl(1,a),i),v,p) if gI_1(cl(1,a),i)==mu(1,p) else 0) for p in range(NO(1)))
@table(NF(0),Bz(0),Bz(0),NI(0))
def F3_0(a: Nat, u: Nat, v: Nat, i: Nat) -> Real:
    return F2_0(a,i,u,v)
@table(NF(1),Bz(1),Bz(1),NI(1))
def F3_1(a: Nat, u: Nat, v: Nat, i: Nat) -> Real:
    return F2_1(a,i,u,v)
@table(NF(0),KR(),NI(0),Bz(0),Bz(0))
def FR_0(a: Nat, k: Nat, i: Nat, w: Nat, x: Nat) -> Real:
    return sum(T2_0(cl(0,a),k,i,j)*F3_0(a,w,x,j) for j in range(NI(0)))
@table(NF(1),KR(),NI(1),Bz(1),Bz(1))
def FR_1(a: Nat, k: Nat, i: Nat, w: Nat, x: Nat) -> Real:
    return sum(T2_1(cl(1,a),k,i,j)*F3_1(a,w,x,j) for j in range(NI(1)))
@table(NF(0),KR(),NI(0),Bz(0),Bz(0))
def FZ_0(a: Nat, k: Nat, i: Nat, w: Nat, x: Nat) -> Real:
    return sum(F2_0(a,i,u,v)*Y4_0(k,w,x,u,v) for u in range(Bz(0)) for v in range(Bz(0)))
@table(NF(1),KR(),NI(1),Bz(1),Bz(1))
def FZ_1(a: Nat, k: Nat, i: Nat, w: Nat, x: Nat) -> Real:
    return sum(F2_1(a,i,u,v)*Y4_1(k,w,x,u,v) for u in range(Bz(1)) for v in range(Bz(1)))
@table(NF(0),NF(0))
def MM_0(a: Nat, b: Nat) -> Real:
    return sum(kw(0,k)*sum(FZ_0(a,k,i,w,x)*FR_0(b,k,i,w,x) for i in range(NI(0)) for w in range(Bz(0)) for x in range(Bz(0))) for k in range(KR())) if cl(0,a)==cl(0,b) else 0
@table(NF(1),NF(1))
def MM_1(a: Nat, b: Nat) -> Real:
    return sum(kw(1,k)*sum(FZ_1(a,k,i,w,x)*FR_1(b,k,i,w,x) for i in range(NI(1)) for w in range(Bz(1)) for x in range(Bz(1))) for k in range(KR())) if cl(1,a)==cl(1,b) else 0
@table(NO(0))
def ee_0(o: Nat) -> Real:
    return lam(0,am(0,mu(0,o)),pp(0,o))-3.8
@table(NO(1))
def ee_1(o: Nat) -> Real:
    return lam(1,am(1,mu(1,o)),pp(1,o))-3.8
def D3_0(p: Nat, q: Nat, r: Nat) -> Real:
    return max(ee_0(p)+ee_0(q)+ee_0(r)-El(0),0.5)
def D3_1(p: Nat, q: Nat, r: Nat) -> Real:
    return max(ee_1(p)+ee_1(q)+ee_1(r)-El(1),0.5)
def D2_0(p: Nat, q: Nat) -> Real:
    return max(ee_0(p)+ee_0(q)-3.8-El(0),0.5)
def D2_1(p: Nat, q: Nat) -> Real:
    return max(ee_1(p)+ee_1(q)-3.8-El(1),0.5)
@table(NL(0))
def w3_0(i: Nat) -> Real:
    return D3_0(lo(0,i,0),lo(0,i,1),lo(0,i,2))-(ee_0(lo(0,i,0))+ee_0(lo(0,i,1))+ee_0(lo(0,i,2))-El(0))
@table(NL(1))
def w3_1(i: Nat) -> Real:
    return D3_1(lo(1,i,0),lo(1,i,1),lo(1,i,2))-(ee_1(lo(1,i,0))+ee_1(lo(1,i,1))+ee_1(lo(1,i,2))-El(1))
@table(N2(0))
def w2_0(i: Nat) -> Real:
    return D2_0(l2(0,i,0),l2(0,i,1))-(ee_0(l2(0,i,0))+ee_0(l2(0,i,1))-3.8-El(0))
@table(N2(1))
def w2_1(i: Nat) -> Real:
    return D2_1(l2(1,i,0),l2(1,i,1))-(ee_1(l2(1,i,0))+ee_1(l2(1,i,1))-3.8-El(1))
def GD_0(a: Nat, b: Nat, r: Nat) -> Real:
    return sum((ff(0,a,p,q)*ff(0,b,p,q)/D3_0(p,q,r) if mu(0,p)+mu(0,q)+ms(0,cl(0,a))==3*Mx(0) else 0) for p in range(NO(0)) for q in range(NO(0)))
def GD_1(a: Nat, b: Nat, r: Nat) -> Real:
    return sum((ff(1,a,p,q)*ff(1,b,p,q)/D3_1(p,q,r) if mu(1,p)+mu(1,q)+ms(1,cl(1,a))==3*Mx(1) else 0) for p in range(NO(1)) for q in range(NO(1)))
def GX_0(a: Nat, b: Nat, r: Nat, t: Nat) -> Real:
    return sum(((ff(0,a,t,q)*(kk*ff(0,b,r,q)-ff(0,b,q,r)/6)-ff(0,a,q,t)*(ff(0,b,r,q)/6+kk*ff(0,b,q,r)))/D3_0(t,q,r) if mu(0,t)+mu(0,q)+ms(0,cl(0,a))==3*Mx(0) else 0) for q in range(NO(0)))
def GX_1(a: Nat, b: Nat, r: Nat, t: Nat) -> Real:
    return sum(((ff(1,a,t,q)*(kk*ff(1,b,r,q)-ff(1,b,q,r)/6)-ff(1,a,q,t)*(ff(1,b,r,q)/6+kk*ff(1,b,q,r)))/D3_1(t,q,r) if mu(1,t)+mu(1,q)+ms(1,cl(1,a))==3*Mx(1) else 0) for q in range(NO(1)))
def GL_0(i: Nat, j: Nat) -> Real:
    return pcol(0,j,lo(0,i,0),lo(0,i,1),lo(0,i,2))/D3_0(lo(0,i,0),lo(0,i,1),lo(0,i,2))
def GL_1(i: Nat, j: Nat) -> Real:
    return pcol(1,j,lo(1,i,0),lo(1,i,1),lo(1,i,2))/D3_1(lo(1,i,0),lo(1,i,1),lo(1,i,2))
@table(NJ(0)+NL(0),NJ(0)+NL(0))
def GG_0(i: Nat, j: Nat) -> Real:
    return (GX_0(ja(0,i),ja(0,j),js(0,i),js(0,j))+((GD_0(ja(0,i),ja(0,j),js(0,i))+MM_0(ja(0,i),ja(0,j)))/3 if js(0,i)==js(0,j) else 0) if j<NJ(0) else GL_0(j-NJ(0),i)) if i<NJ(0) else GL_0(i-NJ(0),j)
@table(NJ(1)+NL(1),NJ(1)+NL(1))
def GG_1(i: Nat, j: Nat) -> Real:
    return (GX_1(ja(1,i),ja(1,j),js(1,i),js(1,j))+((GD_1(ja(1,i),ja(1,j),js(1,i))+MM_1(ja(1,i),ja(1,j)))/3 if js(1,i)==js(1,j) else 0) if j<NJ(1) else GL_1(j-NJ(1),i)) if i<NJ(1) else GL_1(i-NJ(1),j)
@table(NL(0),NJ(0)+NL(0))
def CC_0(i: Nat, j: Nat) -> Real:
    return Cd(0,j,i) if j<NJ(0) else -w3_0(i)*dl(j-NJ(0),i)
@table(NL(1),NJ(1)+NL(1))
def CC_1(i: Nat, j: Nat) -> Real:
    return Cd(1,j,i) if j<NJ(1) else -w3_1(i)*dl(j-NJ(1),i)
@table(NL(0),NJ(0)+NL(0))
def GC_0(i: Nat, j: Nat) -> Real:
    return sum(CC_0(i,k)*GG_0(j,k) for k in range(NJ(0)+NL(0)))
@table(NL(1),NJ(1)+NL(1))
def GC_1(i: Nat, j: Nat) -> Real:
    return sum(CC_1(i,k)*GG_1(j,k) for k in range(NJ(1)+NL(1)))
def pen_0(k: Nat, i: Nat) -> Real:
    return dl(lm(0,k),i)-(1-2*real(0))*dl(k,i)
def pen_1(k: Nat, i: Nat) -> Real:
    return dl(lm(1,k),i)-(1-2*real(1))*dl(k,i)
@table(NL(0),NL(0))
def Q3_0(i: Nat, j: Nat) -> Real:
    return w3_0(i)*dl(i,j)-sum(CC_0(i,k)*GC_0(j,k) for k in range(NJ(0)+NL(0)))+1000*sum(pen_0(k,i)*pen_0(k,j) for k in range(NL(0)))
@table(NL(1),NL(1))
def Q3_1(i: Nat, j: Nat) -> Real:
    return w3_1(i)*dl(i,j)-sum(CC_1(i,k)*GC_1(j,k) for k in range(NJ(1)+NL(1)))+1000*sum(pen_1(k,i)*pen_1(k,j) for k in range(NL(1)))
@table(N2(0),NO(0),NO(0))
def FF_0(i: Nat, p: Nat, q: Nat) -> Real:
    return sum(C2(0,a,i)*ff(0,a,p,q) for a in range(NF(0)))-(w2_0(i) if p==l2(0,i,0) and q==l2(0,i,1) else 0)
@table(N2(1),NO(1),NO(1))
def FF_1(i: Nat, p: Nat, q: Nat) -> Real:
    return sum(C2(1,a,i)*ff(1,a,p,q) for a in range(NF(1)))-(w2_1(i) if p==l2(1,i,0) and q==l2(1,i,1) else 0)
@table(N2(0),N2(0))
def Q2_0(i: Nat, j: Nat) -> Real:
    return w2_0(i)*dl(i,j)-sum(FF_0(i,p,q)*FF_0(j,p,q)/D2_0(p,q) for p in range(NO(0)) for q in range(NO(0)))-sum(C2(0,a,i)*sum(C2(0,b,j)*MM_0(a,b) for b in range(NF(0))) for a in range(NF(0)))
@table(N2(1),N2(1))
def Q2_1(i: Nat, j: Nat) -> Real:
    return w2_1(i)*dl(i,j)-sum(FF_1(i,p,q)*FF_1(j,p,q)/D2_1(p,q) for p in range(NO(1)) for q in range(NO(1)))-sum(C2(1,a,i)*sum(C2(1,b,j)*MM_1(a,b) for b in range(NF(1))) for a in range(NF(1)))
assert all(0<wa(k) and 0<ww(k) for k in range(KW())) and WW(0)*0.00000003<=1 and 1/wg(300000)<=0.000004 and WW(wg(300000)**2)<=0.000004 and all(wok(wg(i),wg(i+1))==1 for i in range(300000))
assert all(0<=kt(0,k) and kw(0,k)*kt(0,k)<=0 for k in range(KR())) and 100000<=kap(0,kg(900000)**2) and all(1<=kap(0,kg(i)**2)*(1/kg(i+1)+0.00001) for i in range(900000))
assert all(0<=kt(1,k) and kw(1,k)*kt(1,k)<=0 for k in range(KR())) and 100000<=kap(1,kg(900000)**2) and all(1<=kap(1,kg(i)**2)*(1/kg(i+1)+0.00001) for i in range(900000))
assert psd(no(0,0),lambda p,q:dl(p,q)-SS_0_0(p,q)) and psd(no(0,0)+nb(0,0),lambda v,w:QQ_0_0(v,w)) and psd(nb(0,0),lambda a,b:-NG_0_0(a,b)-0.001*dl(a,b)) and all(ty(0,0,b)==c or XX(0,0,t,no(0,0)+b)*fl(0,c,tz(0,0,t))==0 for b in range(nb(0,0)) for c in range(2) for t in range(nt(0,0)))
# Left out here: 12 repetitive lines.

assert (NO(0)==oo(0,2*Mx(0)+1) and all(mu(0,oo(0,m)+p)==m and pp(0,oo(0,m)+p)==p for m in range(2*Mx(0)+1) for p in range(no(0,am(0,m))))) and (NR(0)==ro(0,2*Mx(0)+1) and all(rm(0,ro(0,m)+p)==m and ri(0,ro(0,m)+p)==p for m in range(2*Mx(0)+1) for p in range(br(0,am(0,m))))) and (NU(0)==uo(0,2*Mx(0)+1) and all(um(0,uo(0,m)+p)==m and ui(0,uo(0,m)+p)==p for m in range(2*Mx(0)+1) for p in range(nu(0,am(0,m)))))
assert (NO(1)==oo(1,2*Mx(1)+1) and all(mu(1,oo(1,m)+p)==m and pp(1,oo(1,m)+p)==p for m in range(2*Mx(1)+1) for p in range(no(1,am(1,m))))) and (NR(1)==ro(1,2*Mx(1)+1) and all(rm(1,ro(1,m)+p)==m and ri(1,ro(1,m)+p)==p for m in range(2*Mx(1)+1) for p in range(br(1,am(1,m))))) and (NU(1)==uo(1,2*Mx(1)+1) and all(um(1,uo(1,m)+p)==m and ui(1,uo(1,m)+p)==p for m in range(2*Mx(1)+1) for p in range(nu(1,am(1,m)))))
assert sum(nb(0,am(0,m)) for m in range(2*Mx(0)+1))==15
assert sum(nb(1,am(1,m)) for m in range(2*Mx(1)+1))==15
assert all(cl(0,a)<NC(0) for a in range(NF(0))) and all(c==d or ms(0,c)!=ms(0,d) for c in range(NC(0)) for d in range(NC(0))) and all(sum((iw(0,c,i) if i1(0,c,i)==p and i2(0,c,i)==q else 0) for i in range(NI(0)))==(1 if rm(0,p)+rm(0,q)+ms(0,c)==3*Mx(0) else 0) for c in range(NC(0)) for p in range(NR(0)) for q in range(NR(0))) and all(sum((pw(0,c,i) if p1(0,c,i)==p and p2(0,c,i)==q else 0) for i in range(NP(0)))==(1 if um(0,p)+um(0,q)+ms(0,c)==3*Mx(0) else 0) for c in range(NC(0)) for p in range(NU(0)) for q in range(NU(0))) and all(i1(0,c,i)<NR(0) and i2(0,c,i)<NR(0) and rm(0,i1(0,c,i))+rm(0,i2(0,c,i))+ms(0,c)==3*Mx(0) for c in range(NC(0)) for i in range(NI(0))) and all(p1(0,c,i)<NU(0) and p2(0,c,i)<NU(0) for c in range(NC(0)) for i in range(NP(0)))
assert all(cl(1,a)<NC(1) for a in range(NF(1))) and all(c==d or ms(1,c)!=ms(1,d) for c in range(NC(1)) for d in range(NC(1))) and all(sum((iw(1,c,i) if i1(1,c,i)==p and i2(1,c,i)==q else 0) for i in range(NI(1)))==(1 if rm(1,p)+rm(1,q)+ms(1,c)==3*Mx(1) else 0) for c in range(NC(1)) for p in range(NR(1)) for q in range(NR(1))) and all(sum((pw(1,c,i) if p1(1,c,i)==p and p2(1,c,i)==q else 0) for i in range(NP(1)))==(1 if um(1,p)+um(1,q)+ms(1,c)==3*Mx(1) else 0) for c in range(NC(1)) for p in range(NU(1)) for q in range(NU(1))) and all(i1(1,c,i)<NR(1) and i2(1,c,i)<NR(1) and rm(1,i1(1,c,i))+rm(1,i2(1,c,i))+ms(1,c)==3*Mx(1) for c in range(NC(1)) for i in range(NI(1))) and all(p1(1,c,i)<NU(1) and p2(1,c,i)<NU(1) for c in range(NC(1)) for i in range(NP(1)))
assert psd(NL(0),lambda i,j:Q3_0(i,j)) and psd(N2(0),lambda i,j:Q2_0(i,j)) and El(0)<=-11.4 and all(El(0)<=ee_0(p)-7.6 for p in range(NO(0))) and all((0==1 and mu(0,p)==Mx(0) and mu(0,q)==Mx(0)) or 0.5<=ee_0(p)+ee_0(q)-3.8-El(0) or 0<sum((1 if p==l2(0,i,0) and q==l2(0,i,1) else 0) for i in range(N2(0))) for p in range(NO(0)) for q in range(NO(0))) and all(-27<=ee_0(p) for p in range(NO(0))) and all(27.5<=ee_0(p)+ee_0(q)-El(0) or all(mu(0,p)+mu(0,q)+mu(0,r)!=3*Mx(0) or (0==1 and mu(0,p)==Mx(0) and mu(0,q)==Mx(0)) or 0.5<=ee_0(p)+ee_0(q)+ee_0(r)-El(0) or 0<sum((1 if p==lo(0,i,0) and q==lo(0,i,1) and r==lo(0,i,2) else 0) for i in range(NL(0))) for r in range(NO(0))) for p in range(NO(0)) for q in range(NO(0))) and all(ja(0,j)<NF(0) and js(0,j)<NO(0) for j in range(NJ(0))) and all(lm(0,i)<NL(0) and lo(0,i,k)<NO(0) and mu(0,lo(0,i,k))+mu(0,lo(0,lm(0,i),k))==2*Mx(0) and pp(0,lo(0,i,k))==pp(0,lo(0,lm(0,i),k)) for i in range(NL(0)) for k in range(3))
assert psd(NL(1),lambda i,j:Q3_1(i,j)) and psd(N2(1),lambda i,j:Q2_1(i,j)) and El(1)<=-11.4 and all(El(1)<=ee_1(p)-7.6 for p in range(NO(1))) and all((1==1 and mu(1,p)==Mx(1) and mu(1,q)==Mx(1)) or 0.5<=ee_1(p)+ee_1(q)-3.8-El(1) or 0<sum((1 if p==l2(1,i,0) and q==l2(1,i,1) else 0) for i in range(N2(1))) for p in range(NO(1)) for q in range(NO(1))) and all(-27<=ee_1(p) for p in range(NO(1))) and all(27.5<=ee_1(p)+ee_1(q)-El(1) or all(mu(1,p)+mu(1,q)+mu(1,r)!=3*Mx(1) or (1==1 and mu(1,p)==Mx(1) and mu(1,q)==Mx(1)) or 0.5<=ee_1(p)+ee_1(q)+ee_1(r)-El(1) or 0<sum((1 if p==lo(1,i,0) and q==lo(1,i,1) and r==lo(1,i,2) else 0) for i in range(NL(1))) for r in range(NO(1))) for p in range(NO(1)) for q in range(NO(1))) and all(ja(1,j)<NF(1) and js(1,j)<NO(1) for j in range(NJ(1))) and all(lm(1,i)<NL(1) and lo(1,i,k)<NO(1) and mu(1,lo(1,i,k))+mu(1,lo(1,lm(1,i),k))==2*Mx(1) and pp(1,lo(1,i,k))==pp(1,lo(1,lm(1,i),k)) for i in range(NL(1)) for k in range(3))
assert all(psd(3,lambda i,j:gA(0,t,i,j)-0.001*dl(i,j)) for t in range(4*NE(0))) and show(sum(gc(0,t)*(gc(0,t)*Elt(0,t,t)+2*sum(gc(0,u)*Elt(0,t,u) for u in range(t))) for t in range(4*NE(0))))<0
assert all(psd(3,lambda i,j:gA(1,t,i,j)-0.001*dl(i,j)) for t in range(4*NE(1))) and show(sum(gc(1,t)*(gc(1,t)*Elt(1,t,t)+2*sum(gc(1,u)*Elt(1,t,u) for u in range(t))) for t in range(4*NE(1))))<0
assert Mx(0)==7 and Mx(1)==4 and -50.77704002<=El(0) and Eu(0)<=-50.73621299 and -34.59792002<=El(1) and Eu(1)<=-34.57785399
```

The certificate's arrays, by value or by size: wa: 61; ww: 61; kt: 2 × 12; kw: 2 × 12; KW = 61; KR = 12; dra: 2 × 8 × 99; NR1 = [[99, 53, 29, 18, 16, 16, 14, 14], [99, 53, 29, 18, 16, 0, 0, 0]]; nt = [[731, 613, 516, 418, 380, 380, 342, 342], [731, 613, 516, 418, 380, 0, 0, 0]]; nb = [[7, 3, 1, 0, 0, 0, 0, 0], [7, 3, 1, 0, 0, 0, 0, 0]]; dtr: 2 × 8 × 731; dtz: 2 × 8 × 731; ty: 2 × 8 × 7; XX: 2 × 8 × 731 × 136; Ab: 2 × 8 × 129 × 7; Mx = [7, 4]; no = [[129, 86, 72, 72, 57, 57, 43, 43], [89, 67, 44, 33, 22, 0, 0, 0]]; br = [[9, 6, 5, 5, 4, 4, 3, 3], [8, 6, 4, 3, 2, 0, 0, 0]]; nu = [[13, 10, 8, 7, 6, 6, 5, 5], [12, 9, 7, 5, 4, 0, 0, 0]]; Bz = [18, 14]; NZP = [35, 35]; NZ = [123, 123]; dzb: 2 × 123; dzc: 2 × 123; dfl: 2 × 2 × 123; cr: 2 × 8 × 9 × 13; cz: 2 × 18 × 35; ph: 2 × 8 × 129 × 9 × 18; lam: 2 × 8 × 129; mu: 2 × 989; pp: 2 × 989; NO = [989, 421]; NF = [4, 13]; NC = [1, 5]; cl = [[0, 0, 0, 0, 0, 0, 0, 0, 0, 0, 0, 0, 0], [0, 0, 0, 1, 1, 1, 3, 1, 2, 2, 2, 4, 2]]; ms = [[7, 0, 0, 0, 0], [4, 5, 3, 6, 2]]; NJ = [200, 312]; NL = [28, 30]; N2 = [1, 4]; ja: 2 × 312; js: 2 × 312; lo: 2 × 30 × 3; lm: 2 × 30; l2 = [[[430, 430], [0, 0], [0, 0], [0, 0]], [[99, 166], [166, 99], [166, 255], [255, 166]]]; Cd: 2 × 312 × 30; C2: 2 × 13 × 4; El = [-50.77704, -34.59792]; fd: 2 × 13 × 989 × 129; rm: 2 × 69; ri: 2 × 69; NR = [69, 38]; NI = [353, 194]; i1: 2 × 5 × 353; i2: 2 × 5 × 353; iw: 2 × 5 × 353; um: 2 × 107; ui: 2 × 107; NU = [107, 62]; NP = [839, 486]; p1: 2 × 5 × 839; p2: 2 × 5 × 839; pw: 2 × 5 × 839; NE = [110, 72]; eA: 2 × 110 × 3 × 3; eb: 2 × 110 × 3; en: 2 × 110 × 3; ec: 2 × 110; Eu = [-50.73652, -34.578746].

The calls to `show` printed:

```text
[-3.438056018643718426720880e-6 +/- 2.99e-31]
[-3.548539163837390142585303e-6 +/- 1.57e-31]
```

## Proof

Comments that start with `-->` or `/->` are Lean's own output: what is new in the first goal and its hypotheses before the next tactic, apart from very long entries. In them, … is a subterm that hasn't changed since that goal or hypothesis was last shown.

```lean
-- Left out here: 8 repetitive declarations (Wok, Kok, BlkP, …, Up).
open Numerics
section
open MeasureTheory Numerics Real Finset
noncomputable section
section
variable {E F K : Type*} [MeasureSpace E] [MeasureSpace F] [RCLike K] {f g : E → K} {a b : K}
def HI (f : E → K) (a : K) : Prop := Integrable f ∧ ∫ x, f x = a
lemma HI.add (h : HI f a) (k : HI g b) : HI (fun x => f x+g x) (a+b) := ⟨h.1.add k.1, by rw [integral_add h.1 k.1,h.2,k.2]⟩
lemma HI.sub (h : HI f a) (k : HI g b) : HI (fun x => f x-g x) (a-b) := ⟨h.1.sub k.1, by rw [integral_sub h.1 k.1,h.2,k.2]⟩
lemma HI.mul (h : HI f a) (c : K) : HI (fun x => c*f x) (c*a) := ⟨h.1.const_mul c, by rw [integral_const_mul,h.2]⟩
lemma HI.sum {ι} (s : Finset ι) {f : ι → E → K} {a : ι → K} (h : ∀ i ∈ s, HI (f i) (a i)) : HI (fun x => ∑ i ∈ s, f i x) (∑ i ∈ s, a i) := …  -- left out, as it's much like another proof
lemma HI.cg (h : HI f a) (k : ∀ x, g x = f x) (e : b = a) : HI g b := by rwa [funext k,e]
lemma HI.of (h : Integrable f) : HI f (∫ x, f x) := ⟨h,rfl⟩
lemma HI.le {f g : E → ℝ} {a b} (h : HI f a) (k : HI g b) (l : ∀ᵐ x, f x ≤ g x) : a ≤ b := h.2 ▸ k.2 ▸ integral_mono_ae h.1 k.1 l
lemma HI.comp (h : HI f a) (e : F ≃ᵐ E) (m : MeasurePreserving e) : HI (fun x => f (e x)) a := ⟨m.integrable_comp_of_integrable h.1,(m.integral_comp' f).trans h.2⟩
lemma HI.prod [SFinite (volume : Measure E)] [SFinite (volume : Measure F)] {g : F → K} (h : HI f a) (k : HI g b) : HI (fun x : E × F => f x.1*g x.2) (a*b) := ⟨h.1.mul_prod k.1, h.2 ▸ k.2 ▸ integral_prod_mul f g⟩
end
abbrev X3 := Fin 3 → Space
abbrev V3 := Fin 3 → ℝ
def e3 (k : Fin 3) : Space := EuclideanSpace.single k 1
def e9 (i k : Fin 3) : X3 := Pi.single i (e3 k)
section
variable {E : Type*} [NormedAddCommGroup E] [NormedSpace ℝ E] {f g f' g' : E → ℝ} {v : E}
def HD (v : E) (f g : E → ℝ) : Prop := ∀ x, HasDerivAt (fun t : ℝ => f (x+t•v)) (g x) 0
lemma HD.const (c : ℝ) : HD v (fun _ => c) (fun _ => 0) := fun _ => hasDerivAt_const _ _
lemma HD.add (h : HD v f f') (k : HD v g g') : HD v (fun x => f x+g x) (fun x => f' x+g' x) := fun x => (h x).add (k x)
lemma HD.mul (h : HD v f f') (k : HD v g g') : HD v (fun x => f x*g x) (fun x => f' x*g x+f x*g' x) := fun x => ((h x).mul (k x)).congr_deriv (by simp)
lemma HD.exp (h : HD v f f') : HD v (fun x => rexp (f x)) (fun x => rexp (f x)*f' x) := fun x => (h x).exp.congr_deriv (by simp)
lemma HD.cg (h : HD v f f') (k : ∀ x, g' x = f' x) : HD v f g' := by rwa [funext k]
lemma HD.quad (c : ℝ) (h : ∀ x (t : ℝ), f (x+t•v) = f x+t*g x+t^2*c) : HD v f g := fun x => by
  --> ⊢ HasDerivAt (fun t => f (x + t • v)) (g x) 0
  simp only [h]
  --> ⊢ HasDerivAt (fun t => f x + t * g x + t ^ 2 * c) (g x) 0
  exact ((((hasDerivAt_id' (0:ℝ)).mul_const (g x)).const_add (f x)).add ((hasDerivAt_pow 2 (0:ℝ)).mul_const c)).congr_deriv (by simp)
lemma HD.of (h : Differentiable ℝ f) (v : E) : HD v f (fun x => fderiv ℝ f x v) := fun x => (h x).hasFDerivAt.hasLineDerivAt v
lemma HD.eq (h : HD v f g) (d : Differentiable ℝ f) (x) : fderiv ℝ f x v = g x := (HD.of d v x).unique (h x)
variable [MeasureSpace E] [BorelSpace E] [FiniteDimensional ℝ E] [(volume : Measure E).IsAddHaarMeasure]
lemma HD.zero (h : HD v f g) (a : Integrable f) (b : Integrable g) : HI g 0 := …  -- left out, as it's much like another proof
lemma csInt {K} [NormedAddCommGroup K] {g : E → K} (c : HasCompactSupport f) (h : Continuous g) (z : ∀ x, f x = 0 → fderiv ℝ f x = 0 → g x = 0) : Integrable g :=
  h.integrable_of_hasCompactSupport (HasCompactSupport.intro c fun x hx => z x (image_eq_zero_of_notMem_tsupport hx) (fderiv_of_notMem_tsupport ℝ hx))
lemma hardy (d : ContDiff ℝ 1 f) (c : HasCompactSupport f) (L : E → Space) (cL : Continuous L) (v : Fin 3 → E) (hL : ∀ k x (t : ℝ), L (x+t•v k) = L x+t•e3 k) :
    ∃ a, HI (fun x => f x^2/‖L x‖^2) a ∧ a ≤ 4*∑ k, ∫ x, fderiv ℝ f x (v k)^2 := by
  have c0 := d.continuous
  --> c0 : Continuous f
  have c1 := d.continuous_fderiv one_ne_zero
  --> c1 : Continuous (fderiv ℝ f)
  set B := 4*∑ k, ∫ x, fderiv ℝ f x (v k)^2
  --> ⊢ ∃ a, HI (fun x => f x ^ 2 / ‖L x‖ ^ 2) a ∧ a ≤ B
  have key (δ : ℝ) (hδ : 0<δ) : ∫⁻ x, ENNReal.ofReal (f x^2*‖L x‖^2*(‖L x‖^2+δ)⁻¹^2) ≤ ENNReal.ofReal B := by
    let w x := (‖L x‖^2+δ)⁻¹
    have cw : Continuous w := Continuous.inv₀ (by fun_prop) fun x => by positivity
    have n (x : Space) : ‖x‖^2 = x 0^2+x 1^2+x 2^2 := by simp [EuclideanSpace.norm_sq_eq,Fin.sum_univ_three]
    have h1 k : HD (v k) (fun x => L x k) (fun _ => 1) := HD.quad 0 fun x t => by simp [hL,e3]
    --> h1 : ∀ (k : Fin 3), HD (v k) (fun x => (L x).ofLp k) fun x => 1
    have h2 k : HD (v k) (fun x => ‖L x‖^2+δ) (fun x => 2*L x k) := HD.quad 1 fun x t => by
      --> k : Fin 3;  x : E;  t : ℝ
      --> ⊢ ‖L (x + t • v k)‖ ^ 2 + δ = ‖L x‖ ^ 2 + δ + t * (2 * (L x).ofLp k) + t ^ 2 * 1
      rw [hL,n,n]; /-> ⊢ (L x + t • e3 k).ofLp 0 ^ 2 + (L x + t • e3 k).ofLp 1 ^ 2 + (L x + t • e3 k).ofLp 2 ^ 2 + δ = (L x).ofLp 0 ^ 2 + (L x).ofLp 1 ^ 2 + (L x).ofLp 2 ^ 2 + δ + t * (2 * (L x).ofLp k) + t ^ 2 * 1 -/ fin_cases k <;> simp [e3] <;> ring
    have h3 k : HD (v k) w (fun x => -2*L x k*w x^2) := fun x => ((h2 k x).inv (by positivity)).congr_deriv (by simp [w,div_eq_mul_inv])
    have h0 k := HD.of (d.differentiable one_ne_zero) (v k)
    --> h0 : ∀ (k : Fin 3), HD (v k) f fun x => (fderiv ℝ f x) (v k)
    have z k := (((h0 k).mul (h0 k)).mul ((h1 k).mul (h3 k))).zero (csInt c (by fun_prop) (by simp +contextual)) (csInt c (by fun_prop) (by simp +contextual))
    --> z : ∀ (k : Fin 3), HI (fun x => ((fderiv ℝ f x) (v k) * f x + f x * (fderiv ℝ f x) (v k)) * ((L x).ofLp k * w x) + f x * f x * (1 * w x + (L x).ofLp k * (-2 * (L x).ofLp k * w x ^ 2))) 0
    have i k : Integrable fun x => fderiv ℝ f x (v k)^2 := csInt c (by fun_prop) (by simp +contextual)
    have j : Integrable fun x => f x^2*‖L x‖^2*w x^2 := csInt c (by fun_prop) (by simp +contextual)
    refine (ofReal_integral_eq_lintegral_ofReal j (.of_forall fun x => by positivity)).ge.trans (ENNReal.ofReal_le_ofReal ?_)
    --> ⊢ ∫ (x : E), f x ^ 2 * ‖L x‖ ^ 2 * w x ^ 2 ≤ B
    refine ((HI.of j).le (HI.sum univ fun k _ => ((HI.of (i k)).mul 4).add ((z k).mul 2)) (.of_forall fun x => ?_)).trans (by simp [B,mul_sum])
    --> x : E
    --> ⊢ f x ^ 2 * ‖L x‖ ^ 2 * w x ^ 2 ≤ ∑ i, (4 * (fderiv ℝ f x) (v i) ^ 2 + 2 * (((fderiv ℝ f x) (v i) * f x + f x * (fderiv ℝ f x) (v i)) * ((L x).ofLp i * w x) + f x * f x * (1 * w x + (L x).ofLp i * (-2 * (L x).ofLp i * w x ^ 2))))
    have e : w x*(‖L x‖^2+δ) = 1 := inv_mul_cancel₀ (by positivity)
    have p : 0 ≤ ∑ k, (2*fderiv ℝ f x (v k)+f x*L x k*w x)^2+6*f x^2*w x^2*δ := by positivity
    simp only [Fin.sum_univ_three,n] at e p ⊢
    --> e : w x * ((L x).ofLp 0 ^ 2 + (L x).ofLp 1 ^ 2 + (L x).ofLp 2 ^ 2 + δ) = 1
    --> p : 0 ≤ (2 * (fderiv ℝ f x) (v 0) + f x * (L x).ofLp 0 * w x) ^ 2 + (2 * (fderiv ℝ f x) (v 1) + f x * (L x).ofLp 1 * w x) ^ 2 + (2 * (fderiv ℝ f x) (v 2) + f x * (L x).ofLp 2 * w x) ^ 2 + 6 * f x ^ 2 * w x ^ 2 * δ
    --> ⊢ (long)
    linear_combination p+6*f x^2*w x*e
  have m : Measurable fun x => f x^2/‖L x‖^2 := by fun_prop
  have p : 0 ≤ᵐ[volume] fun x => f x^2/‖L x‖^2 := .of_forall fun x => by positivity
  have l : ∫⁻ x, ENNReal.ofReal (f x^2/‖L x‖^2) ≤ ENNReal.ofReal B := by
    refine le_trans (le_of_eq (lintegral_congr fun x => ?_)) ((lintegral_liminf_le (u := Filter.atTop) (fun n => by fun_prop)).trans (Filter.liminf_le_of_frequently_le' (.of_forall fun n : ℕ => key (1/(n+1)) (by positivity))))
    --> x : E
    --> ⊢ … = Filter.liminf (fun i => ENNReal.ofReal (f x ^ 2 * ‖L x‖ ^ 2 * (‖L x‖ ^ 2 + 1 / (↑i + 1))⁻¹ ^ 2)) Filter.atTop
    by_cases h : ‖L x‖ = 0
    --> h : ‖L x‖ = 0
    · simp [h]
    --> h : ¬‖L x‖ = 0
    refine (ENNReal.tendsto_ofReal ?_).liminf_eq.symm
    --> ⊢ Filter.Tendsto (fun i => f x ^ 2 * ‖L x‖ ^ 2 * (‖L x‖ ^ 2 + 1 / (↑i + 1))⁻¹ ^ 2) Filter.atTop (nhds (f x ^ 2 / ‖L x‖ ^ 2))
    convert (((tendsto_one_div_add_atTop_nhds_zero_nat.const_add (‖L x‖^2)).inv₀ (by positivity)).pow 2).const_mul (f x^2*‖L x‖^2) using 2
    --> ⊢ f x ^ 2 / ‖L x‖ ^ 2 = f x ^ 2 * ‖L x‖ ^ 2 * (‖L x‖ ^ 2 + 0)⁻¹ ^ 2
    rw [add_zero]; /-> ⊢ f x ^ 2 / ‖L x‖ ^ 2 = f x ^ 2 * ‖L x‖ ^ 2 * (‖L x‖ ^ 2)⁻¹ ^ 2 -/ field_simp
  have i : Integrable fun x => f x^2/‖L x‖^2 := ⟨m.aestronglyMeasurable,(hasFiniteIntegral_iff_ofReal p).2 (l.trans_lt (by simp))⟩
  rw [← ofReal_integral_eq_lintegral_ofReal i p] at l
  --> l : ENNReal.ofReal (∫ (x : E), f x ^ 2 / ‖L x‖ ^ 2) ≤ ENNReal.ofReal B
  exact ⟨_,HI.of i,(ENNReal.ofReal_le_ofReal_iff (by positivity)).1 l⟩
lemma grid (g : ℕ → ℝ) (r : ℝ) (h : g 0 ≤ r) (n) : g n ≤ r ∨ ∃ i<n, g i ≤ r ∧ r ≤ g (i+1) := by
  induction n with
  | zero => exact .inl h
  | succ n ih => grind
@[fun_prop] lemma WWc : Continuous WW := by unfold WW; /-> ⊢ Continuous fun x => ∑ k ∈ range KW, ww k * rexp (-wa k * x) -/ fun_prop
lemma WW0 (h : Wok) (x) : 0 ≤ WW x := sum_nonneg fun k hk => by have := (h.1 k (mem_range.1 hk)).2; /-> this : 0 < ww k  ⊢ 0 ≤ ww k * rexp (-wa k * x) -/ positivity
lemma WWa (h : Wok) : Antitone WW := fun x y l => sum_le_sum fun k hk => by obtain ⟨a,b⟩ := h.1 k (mem_range.1 hk); simp only [neg_mul]; /-> a : 0 < wa k;  b : 0 < ww k  ⊢ ww k * rexp (-(wa k * y)) ≤ ww k * rexp (-(wa k * x)) -/ gcongr
lemma WWt (h : Wok) (x y) : WW x-WD x*(y-x) ≤ WW y := by
  simp only [WW,WD,sum_mul,← sum_sub_distrib]
  --> ⊢ ∑ x_1 ∈ range KW, (ww x_1 * rexp (-wa x_1 * x) - ww x_1 * wa x_1 * rexp (-wa x_1 * x) * (y - x)) ≤ ∑ k ∈ range KW, ww k * rexp (-wa k * y)
  refine sum_le_sum fun k hk => ?_
  --> k : ℕ;  hk : k ∈ range KW
  --> ⊢ ww k * rexp (-wa k * x) - ww k * wa k * rexp (-wa k * x) * (y - x) ≤ ww k * rexp (-wa k * y)
  have := mul_le_mul_of_nonneg_left (add_one_le_exp (-wa k*(y-x))) (mul_pos (h.1 k (mem_range.1 hk)).2 (exp_pos (-wa k*x))).le
  --> this : ww k * rexp (-wa k * x) * (-wa k * (y - x) + 1) ≤ ww k * rexp (-wa k * x) * rexp (-wa k * (y - x))
  rw [show -wa k*y = -wa k*x+ -wa k*(y-x) by ring,exp_add]; /-> ⊢ … ≤ ww k * (rexp (-wa k * x) * rexp (-wa k * (y - x))) -/ linarith
lemma WWb (h : Wok) {r : ℝ} (p : 0<r) : WW (r^2) ≤ 1/r+4e-6 ∧ 1/r ≤ WW (r^2)+4e-6+3e-8/r^2 := by
  have ⟨h1,h2,h3,h4,h5⟩ := h
  --> h1 : ∀ k < KW, 0 < wa k ∧ 0 < ww k;  h2 : WW 0 * 3e-8 ≤ 1;  h3 : 1 / wg 300000 ≤ 4e-6
  --> h4 : WW (wg 300000 ^ 2) ≤ 4e-6;  h5 : ∀ i < 300000, wok (wg i) (wg (i + 1)) = 1
  have gp i : 0<wg i := by unfold wg; /-> ⊢ 0 < 3e-8 * rexp (1e-4 * ↑i) -/ positivity
  have w0 := WW0 h (r^2)
  --> w0 : 0 ≤ WW (r ^ 2)
  have r1 : 0<1/r := by positivity
  have r2 : 0<3e-8/r^2 := by positivity
  rcases le_total r 3e-8 with l|l
  --> l : r ≤ 3e-8
  · have a := WWa h (sq_nonneg r)
    --> a : WW (r ^ 2) ≤ WW 0
    have b := one_div_le_one_div_of_le p l
    --> b : 1 / 3e-8 ≤ 1 / r
    have : 1/r ≤ 3e-8/r^2 := by rw [div_le_div_iff₀ p (by positivity)]; /-> ⊢ 1 * r ^ 2 ≤ 3e-8 * r -/ nlinarith
    constructor <;> norm_num at * <;> linarith
  --> l : 3e-8 ≤ r
  obtain l|⟨i,hi,l,u⟩ := grid wg r (by simpa [wg] using l) 300000
  --> l : wg 300000 ≤ r
  · have a := WWa h (pow_le_pow_left₀ (gp _).le l 2)
    --> a : WW (r ^ 2) ≤ WW (wg 300000 ^ 2)
    have b := one_div_le_one_div_of_le (gp _) l
    --> b : 1 / r ≤ 1 / wg 300000
    constructor <;> linarith
  --> i : ℕ;  hi : i < 300000;  l : wg i ≤ r;  u : r ≤ wg (i + 1)
  have k := h5 i hi
  --> k : wok (wg i) (wg (i + 1)) = 1
  have pa := gp i
  --> pa : 0 < wg i
  have pb := gp (i+1)
  --> pb : 0 < wg (i + 1)
  generalize wg i = a at *
  --> a : ℝ;  l : a ≤ r;  k : wok a (wg (i + 1)) = 1;  pa : 0 < a
  generalize wg (i+1) = b at *
  --> b : ℝ;  u : r ≤ b;  pb : 0 < b;  k : wok a b = 1
  unfold wok at k
  --> k : (if WW (b ^ 2) - 1 / b + max 0 (WD (a ^ 2) - 1 / (2 * b ^ 3)) * (b ^ 2 - a ^ 2) ≤ 4e-6 ∧ 1 / b - WW (b ^ 2) + max 0 (1 / (2 * a ^ 3) - WD (b ^ 2)) * (b ^ 2 - a ^ 2) ≤ 4e-6 + 3e-8 / b ^ 2 then 1 else 0) = 1
  split_ifs at k with q
  --> q : WW (b ^ 2) - 1 / b + max 0 (WD (a ^ 2) - 1 / (2 * b ^ 3)) * (b ^ 2 - a ^ 2) ≤ 4e-6 ∧ 1 / b - WW (b ^ 2) + max 0 (1 / (2 * a ^ 3) - WD (b ^ 2)) * (b ^ 2 - a ^ 2) ≤ 4e-6 + 3e-8 / b ^ 2
  --> k : 1 = 1
  have s1 : 0 ≤ b^2-r^2 := by nlinarith only [p,u]
  have s2 : b^2-r^2 ≤ b^2-a^2 := by nlinarith only [pa,l]
  have m (x : ℝ) : x*(b^2-r^2) ≤ max 0 x*(b^2-a^2) := mul_le_mul (le_max_right _ _) s2 s1 (le_max_left _ _)
  have d : WD (r^2) ≤ WD (a^2) := sum_le_sum fun k hk => by obtain ⟨_,_⟩ := h1 k (mem_range.1 hk); simp only [neg_mul]; /-> k : ℕ;  hk : k ∈ range KW;  left✝ : 0 < wa k;  right✝ : 0 < ww k  ⊢ ww k * wa k * rexp (-(wa k * r ^ 2)) ≤ ww k * wa k * rexp (-(wa k * a ^ 2)) -/ gcongr
  have e : 1/r = 1/b+1/(r*b*(r+b))*(b^2-r^2) := by field_simp; /-> ⊢ b * (r + b) = r * (r + b) + (b ^ 2 - r ^ 2) -/ ring
  have e1 : 1/(2*b^3)*(b^2-r^2) ≤ 1/(r*b*(r+b))*(b^2-r^2) := by rw [show 2*b^3=b*b*(b+b) by ring]; /-> ⊢ 1 / (b * b * (b + b)) * (b ^ 2 - r ^ 2) ≤ 1 / (r * b * (r + b)) * (b ^ 2 - r ^ 2) -/ gcongr
  have ab := l.trans u
  --> ab : a ≤ b
  have e2 : 1/(r*b*(r+b))*(b^2-r^2) ≤ 1/(2*a^3)*(b^2-r^2) := by rw [show 2*a^3=a*a*(a+a) by ring]; /-> ⊢ 1 / (r * b * (r + b)) * (b ^ 2 - r ^ 2) ≤ 1 / (a * a * (a + a)) * (b ^ 2 - r ^ 2) -/ gcongr
  have e4 : 3e-8/b^2 ≤ 3e-8/r^2 := by gcongr
  constructor
  --> ⊢ WW (r ^ 2) ≤ 1 / r + 4e-6
  · linarith [q.1,m (WD (a^2)-1/(2*b^3)),WWt h (r^2) (b^2),mul_le_mul_of_nonneg_right d s1]
  --> ⊢ 1 / r ≤ WW (r ^ 2) + 4e-6 + 3e-8 / r ^ 2
  · linarith [q.2,m (1/(2*a^3)-WD (b^2)),WWt h (b^2) (r^2)]
lemma kapb {s} (h : Kok s) {r : ℝ} (p : 0<r) : 1 ≤ kap s (r^2)*(1/r+1e-5) := by
  have g i : 0 ≤ kg i := mul_nonneg (by norm_num) (sub_nonneg.2 (one_le_exp (by positivity)))
  have m i (l : kg i ≤ r) : kap s (kg i^2) ≤ kap s (r^2) := sum_le_sum fun k hk => by
    --> i : ℕ;  l : kg i ≤ r;  k : ℕ;  hk : k ∈ range KR
    --> ⊢ kw s k * rexp (-kt s k * kg i ^ 2) ≤ kw s k * rexp (-kt s k * r ^ 2)
    obtain ⟨a,b⟩ := h.1 k (mem_range.1 hk)
    --> a : 0 ≤ kt s k;  b : kw s k * kt s k ≤ 0
    rcases a.eq_or_lt with a|a
    --> a : 0 = kt s k
    · simp [← a]
    --> a : 0 < kt s k
    have := g i
    --> this : 0 ≤ kg i
    exact mul_le_mul_of_nonpos_left (by simp only [neg_mul]; gcongr) (by nlinarith)
  have r1 : 0<1/r := by positivity
  obtain l|⟨i,hi,l,u⟩ := grid kg r (by simpa [kg] using p.le) 900000
  --> l : kg 900000 ≤ r
  · nlinarith [h.2.1.trans (m _ l)]
  --> i : ℕ;  hi : i < 900000;  l : kg i ≤ r;  u : r ≤ kg (i + 1)
  have := p.trans_le u
  --> this : 0 < kg (i + 1)
  have q : 0<1/kg (i+1)+1e-5 := by positivity
  have a := (h.2.2 i hi).trans (mul_le_mul_of_nonneg_right (m i l) q.le)
  --> a : 1 ≤ kap s (r ^ 2) * (1 / kg (i + 1) + 1e-5)
  have : 0 ≤ kap s (r^2) := by by_contra! z; /-> z : kap s (r ^ 2) < 0  ⊢ False -/ linarith [mul_neg_of_neg_of_pos z q]
  exact a.trans (by gcongr)
lemma coul (h : Wok) (d : ContDiff ℝ 1 f) (c : HasCompactSupport f) (n : HI (fun x => f x^2) 1) (L : E → Space) (cL : Continuous L) (v : Fin 3 → E) (hL : ∀ k x (t : ℝ), L (x+t•v k) = L x+t•e3 k) (z : ∀ᵐ x, L x ≠ 0) :
    ∃ a b, HI (fun x => 1/‖L x‖*f x^2) a ∧ HI (fun x => WW (‖L x‖^2)*f x^2) b ∧ b ≤ a+4e-6 ∧ a ≤ b+4e-6+12e-8*∑ k, ∫ x, fderiv ℝ f x (v k)^2 := by
  obtain ⟨a,ha,l⟩ := hardy d c L cL v hL
  --> a : ℝ;  ha : HI (fun x => f x ^ 2 / ‖L x‖ ^ 2) a
  --> l : a ≤ 4 * ∑ k, ∫ (x : E), (fderiv ℝ f x) (v k) ^ 2
  have c0 := d.continuous
  --> c0 : Continuous f
  have i : Integrable fun x => WW (‖L x‖^2)*f x^2 := csInt c (by fun_prop) (by simp +contextual)
  have u := ((HI.of i).add (n.mul 4e-6)).add (ha.mul 3e-8)
  --> u : HI (fun x => WW (‖L x‖ ^ 2) * f x ^ 2 + 4e-6 * f x ^ 2 + 3e-8 * (f x ^ 2 / ‖L x‖ ^ 2)) ((∫ (x : E), WW (‖L x‖ ^ 2) * f x ^ 2) + 4e-6 * 1 + 3e-8 * a)
  have b : ∀ᵐ x, 1/‖L x‖*f x^2 ≤ WW (‖L x‖^2)*f x^2+4e-6*f x^2+3e-8*(f x^2/‖L x‖^2) := z.mono fun x hx => by
    --> x : E;  hx : L x ≠ 0
    --> ⊢ 1 / ‖L x‖ * f x ^ 2 ≤ WW (‖L x‖ ^ 2) * f x ^ 2 + 4e-6 * f x ^ 2 + 3e-8 * (f x ^ 2 / ‖L x‖ ^ 2)
    linear_combination f x^2*(WWb h (norm_pos_iff.2 hx)).2
  have j : Integrable fun x => 1/‖L x‖*f x^2 := u.1.mono' (Measurable.aestronglyMeasurable (by fun_prop)) (b.mono fun x hx => by rwa [norm_of_nonneg (by positivity)])
  refine ⟨_,_,.of j,.of i,?_,by linarith [(HI.of j).le u b]⟩
  --> ⊢ ∫ (x : E), WW (‖L x‖ ^ 2) * f x ^ 2 ≤ (∫ (x : E), 1 / ‖L x‖ * f x ^ 2) + 4e-6
  have := (HI.of i).le ((HI.of j).add (n.mul 4e-6)) (z.mono fun x hx => by linear_combination f x^2*(WWb h (norm_pos_iff.2 hx)).1)
  --> this : ∫ (x : E), WW (‖L x‖ ^ 2) * f x ^ 2 ≤ (∫ (x : E), 1 / ‖L x‖ * f x ^ 2) + 4e-6 * 1
  linarith
end
def nuc (c : ℕ) : Space := !₂[0,0,ps c]
def Wn (x : Space) : ℝ := 7*WW (‖x-nuc 0‖^2)+WW (‖x-nuc 1‖^2)
def Wr (x : X3) : ℝ := WW (‖x 0-x 1‖^2)+WW (‖x 0-x 2‖^2)+WW (‖x 1-x 2‖^2)
def Kin (f : X3 → ℝ) (i : Fin 3) : ℝ := ∑ k, ∫ x, fderiv ℝ f x (e9 i k)^2
def Att (f : X3 → ℝ) (i : Fin 3) : ℝ := ∫ x, Wn (x i)*f x^2
def Rpl (f : X3 → ℝ) (i j : Fin 3) : ℝ := ∫ x, 1/‖x i-x j‖*f x^2
def Sys (s : ℕ) : Particles 3 := (molecule 3 2 nuclei).restrict fun ψ => PureSpin 2 ψ ∧ HasAxialMomentum 0 ψ ∧ HasSign (fun r => !₂[r 0,-r 1,r 2]) (1-2*s) ψ
lemma aeij {i j : Fin 3} (h : i ≠ j) : ∀ᵐ x : X3, x i-x j ≠ 0 := by
  refine (measure_eq_zero_iff_ae_notMem (s:={x : X3 | x i-x j=0})).1 (by
   --> ⊢ volume {x | x i - x j = 0} = 0
   let l : X3 →ₗ[ℝ] Space := {toFun := fun x => x i-x j, map_add' := fun x y => by simp only [Pi.add_apply]; abel, map_smul' := fun c x => by simp [smul_sub]}
   refine Measure.addHaar_submodule volume l.ker fun e => ?_
   --> e : l.ker = ⊤  ⊢ False
   have := Submodule.eq_top_iff'.1 e (e9 i 0)
   --> this : e9 i 0 ∈ l.ker
   simp [l,e9,e3,h.symm] at this)
lemma stN {s f} (h : (Sys s).IsState f) : HI (fun x => f x^2) 1 := ⟨integrable_of_integral_eq_one h.2.2.2,h.2.2.2⟩
lemma ener (w : Wok) {s f} (h : (Sys s).IsState f) : (∀ i j, i ≠ j → Integrable fun x : X3 => 1/‖x i-x j‖*f x^2) ∧
    ∑ i, (0.499999*Kin f i-Att f i)+Rpl f 0 1+Rpl f 0 2+Rpl f 1 2+4.999904 ≤ (Sys s).energy f ∧
    ∀ e, (Sys s).energy f ≤ e+5.000108+∫ x, (0.5000005*∑ i, ∑ k, fderiv ℝ f x (e9 i k)^2+(Wr x-∑ i, Wn (x i)-e)*f x^2) := by
  have d : ContDiff ℝ 1 f := h.1.of_le (by simp)
  have c1 := d.continuous_fderiv one_ne_zero
  --> c1 : Continuous (fderiv ℝ f)
  have C := coul w d h.2.1 (stN h)
  --> C : ∀ (L : (Fin 3 → Space) → Space), Continuous L → ∀ (v : Fin 3 → Fin 3 → Space), (∀ (k : Fin 3) (x : Fin 3 → Space) (t : ℝ), L (x + t • v k) = L x + t • e3 k) → (∀ᵐ (x : Fin 3 → Space), L x ≠ 0) → ∃ a b, HI (fun x => 1 / ‖L x‖ * f x ^ 2) a ∧ HI (fun x => WW (‖L x‖ ^ 2) * f x ^ 2) b ∧ b ≤ a + 4e-6 ∧ a ≤ b + 4e-6 + 12e-8 * ∑ k, ∫ (x : Fin 3 → Space), (fderiv ℝ f x) (v k) ^ 2
  choose a b ha hb l u using fun i c => C (fun x => x i-nuc c) (by fun_prop) (e9 i) (fun k x t => by simp [e9]; abel) ((Measure.ae_eval_ne (fun _ => volume) i (nuc c)).mono fun x => sub_ne_zero.2)
  --> a b : Fin 3 → ℕ → ℝ;  ha : ∀ (i : Fin 3) (c : ℕ), HI (fun x => 1 / ‖x i - nuc c‖ * f x ^ 2) (a i c)
  --> hb : ∀ (i : Fin 3) (c : ℕ), HI (fun x => WW (‖x i - nuc c‖ ^ 2) * f x ^ 2) (b i c)
  --> l : ∀ (i : Fin 3) (c : ℕ), b i c ≤ a i c + 4e-6
  --> u : ∀ (i : Fin 3) (c : ℕ), a i c ≤ b i c + 4e-6 + 12e-8 * ∑ k, ∫ (x : Fin 3 → Space), (fderiv ℝ f x) (e9 i k) ^ 2
  choose p q hp hq l' u' using fun i j (n : i ≠ j) => C (fun x => x i-x j) (by fun_prop) (e9 i) (fun k x t => by simp [e9,n.symm]; abel) (aeij n)
  --> p q : (i j : Fin 3) → i ≠ j → ℝ
  --> hp : ∀ (i j : Fin 3) (n : i ≠ j), HI (fun x => 1 / ‖x i - x j‖ * f x ^ 2) (p i j n)
  --> hq : ∀ (i j : Fin 3) (n : i ≠ j), HI (fun x => WW (‖x i - x j‖ ^ 2) * f x ^ 2) (q i j n)
  --> l' : ∀ (i j : Fin 3) (n : i ≠ j), q i j n ≤ p i j n + 4e-6
  --> u' : ∀ (i j : Fin 3) (n : i ≠ j), p i j n ≤ q i j n + 4e-6 + 12e-8 * ∑ k, ∫ (x : Fin 3 → Space), (fderiv ℝ f x) (e9 i k) ^ 2
  have K : HI (fun x => ∑ i, ∑ k, fderiv ℝ f x (e9 i k)^2) (∑ i, Kin f i) := HI.sum _ fun i _ => HI.sum _ fun k _ => .of (csInt h.2.1 (by fun_prop) (by simp +contextual))
  have K0 i : 0 ≤ Kin f i := by unfold Kin; /-> ⊢ 0 ≤ ∑ k, ∫ (x : X3), (fderiv ℝ f x) (e9 i k) ^ 2 -/ positivity
  have A i : HI (fun x => Wn (x i)*f x^2) (7*b i 0+b i 1) := (((hb i 0).mul 7).add (hb i 1)).cg (fun x => by unfold Wn; ring) rfl
  have n1 : (0:Fin 3) ≠ 1 := by decide
  have n2 : (0:Fin 3) ≠ 2 := by decide
  have n3 : (1:Fin 3) ≠ 2 := by decide
  have nr : nuclearRepulsion nuclei = 5 := by
    simp [nuclearRepulsion,nuclei,EuclideanSpace.norm_eq,Fin.sum_univ_three]; /-> ⊢ 7 / √((-0.175 - 1.225) ^ 2) = 5 -/ norm_num
  have E : (Sys s).energy f = _ := (((((((K.mul (1/2)).add (hp _ _ n1)).add (hp _ _ n2)).add (hp _ _ n3)).sub (HI.sum univ fun i _ => ((ha i 0).mul 7).add (ha i 1))).add ((stN h).mul 5)).cg (fun x => by
    --> x : Fin 3 → Space
    --> ⊢ kinetic (Sys s).mass f x + (Sys s).potential x * f x ^ 2 = 1 / 2 * … + 1 / ‖x 0 - x 1‖ * f x ^ 2 + 1 / ‖x 0 - x 2‖ * f x ^ 2 + 1 / ‖x 1 - x 2‖ * f x ^ 2 - ∑ i, (7 * (1 / ‖x i - nuc 0‖ * f x ^ 2) + 1 / ‖x i - nuc 1‖ * f x ^ 2) + 5 * f x ^ 2
    simp only [Sys,Particles.restrict,molecule,nr,kinetic,coulomb,Fin.sum_univ_three,show Iio (0:Fin 3)=∅ from rfl,show Iio (1:Fin 3)={0} from rfl,show Iio (2:Fin 3)={0,1} by decide]
    simp [nuclei,nuc,ps,e9,e3,norm_sub_rev (x 1) (x 0),norm_sub_rev (x 2) (x 0),norm_sub_rev (x 2) (x 1)]; ring) rfl).2
  --> E : (Sys s).energy f = 1 / 2 * ∑ i, Kin f i + p 0 1 n1 + p 0 2 n2 + p 1 2 n3 - ∑ i, (7 * a i 0 + a i 1) + 5 * 1
  have ke i : ∑ k, ∫ x, fderiv ℝ f x (e9 i k)^2 = Kin f i := rfl
  simp only [ke] at u u'
  --> u : ∀ (i : Fin 3) (c : ℕ), a i c ≤ b i c + 4e-6 + 12e-8 * Kin f i
  --> u' : ∀ (i j : Fin 3) (n : i ≠ j), p i j n ≤ q i j n + 4e-6 + 12e-8 * Kin f i
  refine ⟨fun i j n => (hp i j n).1,?_,fun e => ?_⟩
  --> ⊢ ∑ i, (0.499999 * Kin f i - Att f i) + Rpl f 0 1 + Rpl f 0 2 + Rpl f 1 2 + 4.999904 ≤ (Sys s).energy f
  · simp only [E,Att,Rpl,(A _).2,(hp _ _ n1).2,(hp _ _ n2).2,(hp _ _ n3).2,Fin.sum_univ_three]
    --> ⊢ 0.499999 * Kin f 0 - (7 * b 0 0 + b 0 1) + (0.499999 * Kin f 1 - (7 * b 1 0 + b 1 1)) + (0.499999 * Kin f 2 - (7 * b 2 0 + b 2 1)) + p 0 1 n1 + p 0 2 n2 + p 1 2 n3 + 4.999904 ≤ 1 / 2 * (Kin f 0 + Kin f 1 + Kin f 2) + p 0 1 n1 + p 0 2 n2 + p 1 2 n3 - (7 * a 0 0 + a 0 1 + (7 * a 1 0 + a 1 1) + (7 * a 2 0 + a 2 1)) + 5 * 1
    linarith [u 0 0,u 0 1,u 1 0,u 1 1,u 2 0,u 2 1,K0 0,K0 1,K0 2]
  --> e : ℝ
  rw [(((((((K.mul 0.5000005).add (hq _ _ n1)).add (hq _ _ n2)).add (hq _ _ n3)).sub (HI.sum univ fun i _ => A i)).sub ((stN h).mul e)).cg (fun x => ?_) rfl).2]
  --> ⊢ (Sys s).energy f ≤ e + 5.000108 + (0.5000005 * ∑ i, Kin f i + q 0 1 n1 + q 0 2 n2 + q 1 2 n3 - ∑ i, (7 * b i 0 + b i 1) - e * 1)
  · simp only [E,Fin.sum_univ_three]
    --> ⊢ 1 / 2 * (Kin f 0 + Kin f 1 + Kin f 2) + p 0 1 n1 + p 0 2 n2 + p 1 2 n3 - (7 * a 0 0 + a 0 1 + (7 * a 1 0 + a 1 1) + (7 * a 2 0 + a 2 1)) + 5 * 1 ≤ e + 5.000108 + (0.5000005 * (Kin f 0 + Kin f 1 + Kin f 2) + q 0 1 n1 + q 0 2 n2 + q 1 2 n3 - (7 * b 0 0 + b 0 1 + (7 * b 1 0 + b 1 1) + (7 * b 2 0 + b 2 1)) - e * 1)
    linarith [l 0 0,l 0 1,l 1 0,l 1 1,l 2 0,l 2 1,K0 0,K0 1,K0 2,u' _ _ n1,u' _ _ n2,u' _ _ n3]
  --> x : Fin 3 → Space
  --> ⊢ … = 0.5000005 * ∑ i, ∑ k, (fderiv ℝ f x) (e9 i k) ^ 2 + WW (‖x 0 - x 1‖ ^ 2) * f x ^ 2 + WW (‖x 0 - x 2‖ ^ 2) * f x ^ 2 + WW (‖x 1 - x 2‖ ^ 2) * f x ^ 2 - ∑ i, Wn (x i) * f x ^ 2 - e * f x ^ 2
  · simp only [Wr,Fin.sum_univ_three]; ring
end

end
section
open MeasureTheory Numerics Real Finset
noncomputable section
namespace UB
open Matrix
abbrev M3 := Matrix (Fin 3) (Fin 3) ℝ
def G (A : M3) (b x : V3) := rexp (2*(b⬝ᵥx)-x⬝ᵥA*ᵥx)
def dt (A : M3) := det3 (A 0 0) (A 0 1) (A 0 2) (A 1 1) (A 1 2) (A 2 2)
def Cv (A : M3) : M3 := of fun i j => (A (i+1) (j+1)*A (i+2) (j+2)-A (i+1) (j+2)*A (i+2) (j+1))/(2*dt A)
def cv (A : M3) (a b : V3) := a⬝ᵥCv A*ᵥb
def Z (A : M3) := √(π^3*(1/dt A))
def Zb (A : M3) (b : V3) := Z A*rexp (2*cv A b b)
macro "v3" "[" l:Lean.Parser.Tactic.simpLemma,* "]" : tactic => `(tactic| simp only [dotProduct,mulVec,Fin.sum_univ_three,Pi.add_apply,Pi.sub_apply,Pi.smul_apply,Pi.zero_apply,smul_eq_mul,of_apply,Fin.reduceAdd,$l,*])
variable {A : M3} (h : A.PosDef)
include h
lemma sy (i j) : A i j = A j i := h.1.apply j i
lemma dte : dt A = A.det := by simp only [dt,det3,det_fin_three,sy h 1 0,sy h 2 0,sy h 2 1]; /-> ⊢ A 0 0 * (A 1 1 * A 2 2 - A 1 2 * A 1 2) + A 0 1 * (2 * A 0 2 * A 1 2 - A 0 1 * A 2 2) - A 0 2 * A 0 2 * A 1 1 = A 0 0 * A 1 1 * A 2 2 - A 0 0 * A 1 2 * A 1 2 - A 0 1 * A 0 1 * A 2 2 + A 0 1 * A 1 2 * A 0 2 + A 0 2 * A 0 1 * A 1 2 - A 0 2 * A 1 1 * A 0 2 -/ ring
lemma dtp : 0<dt A := dte h ▸ h.det_pos
lemma Cs (i j) : Cv A i j = Cv A j i := by simp only [Cv,of_apply,sy h (j+_) (i+_)]; /-> ⊢ (A (i + 1) (j + 1) * A (i + 2) (j + 2) - A (i + 1) (j + 2) * A (i + 2) (j + 1)) / (2 * dt A) = (A (i + 1) (j + 1) * A (i + 2) (j + 2) - A (i + 2) (j + 1) * A (i + 1) (j + 2)) / (2 * dt A) -/ ring
lemma AC (b x : V3) : x⬝ᵥA*ᵥ(Cv A*ᵥb) = b⬝ᵥx/2 := by
  have := dtp h
  --> this : 0 < dt A
  v3 [Cv,sy h 1 0,sy h 2 0,sy h 2 1]; field_simp; simp only [dt,det3]; ring
lemma shift (b x : V3) (t : ℝ) : (x+t•Cv A*ᵥb)⬝ᵥA*ᵥ(x+t•Cv A*ᵥb) = x⬝ᵥA*ᵥx+t*(b⬝ᵥx)+t^2*cv A b b/2 := by
  have e y : y⬝ᵥA*ᵥx = x⬝ᵥA*ᵥy := by v3 [sy h 1 0,sy h 2 0,sy h 2 1]; /-> ⊢ y 0 * (A 0 0 * x 0 + A 0 1 * x 1 + A 0 2 * x 2) + y 1 * (A 0 1 * x 0 + A 1 1 * x 1 + A 1 2 * x 2) + y 2 * (A 0 2 * x 0 + A 1 2 * x 1 + A 2 2 * x 2) = x 0 * (A 0 0 * y 0 + A 0 1 * y 1 + A 0 2 * y 2) + x 1 * (A 0 1 * y 0 + A 1 1 * y 1 + A 1 2 * y 2) + x 2 * (A 0 2 * y 0 + A 1 2 * y 1 + A 2 2 * y 2) -/ ring
  simp only [mulVec_add,mulVec_smul,add_dotProduct,dotProduct_add,smul_dotProduct,dotProduct_smul,e (Cv A*ᵥb),AC h,cv,smul_eq_mul]; /-> ⊢ x ⬝ᵥ A *ᵥ x + t * (b ⬝ᵥ x / 2) + t * ((b ⬝ᵥ x + t * b ⬝ᵥ Cv A *ᵥ b) / 2) = x ⬝ᵥ A *ᵥ x + t * b ⬝ᵥ x + t ^ 2 * b ⬝ᵥ Cv A *ᵥ b / 2 -/ ring
open scoped MatrixOrder in
lemma m0 : HI (G A 0) (Z A) := by
  have := dtp h
  --> this : 0 < dt A
  suffices e : ∫ x, G A 0 x = Z A from ⟨.of_integral_ne_zero (by rw [e,Z]; positivity),e⟩
  obtain ⟨B,e⟩ := CStarAlgebra.nonneg_iff_eq_star_mul_self.1 h.posSemidef.nonneg
  --> B : Matrix (Fin 3) (Fin 3) ℝ;  e : A = star B * B
  change A = Bᵀ*B at e
  have d : dt A = B.det^2 := by rw [dte h,e]; /-> ⊢ (Bᵀ * B).det = B.det ^ 2 -/ simp [sq]
  have n : B.det ≠ 0 := fun z => by simp [d,z] at this
  have k := integral_map (μ := volume) (φ := toLin' B) (f := fun x : V3 => ∏ i, rexp (-1*x i^2)) (toLin' B).continuous_of_finiteDimensional.aemeasurable (Continuous.aestronglyMeasurable (by fun_prop))
  --> k : ∫ (y : Fin 3 → ℝ), ∏ i, rexp (-1 * y i ^ 2) ∂Measure.map (⇑(toLin' B)) volume = ∫ (x : Fin 3 → ℝ), ∏ i, rexp (-1 * (toLin' B) x i ^ 2)
  rw [map_matrix_volume_pi_eq_smul_volume_pi n,integral_smul_measure,integral_fintype_prod_volume_eq_prod (fun _ x => rexp (-1*x^2))] at k
  --> k : (ENNReal.ofReal |B.det⁻¹|).toReal • ∏ i, ∫ (x : ℝ), rexp (-1 * x ^ 2) = …
  simp only [integral_gaussian] at k
  --> k : (ENNReal.ofReal |B.det⁻¹|).toReal • ∏ x, √(π / 1) = ∫ (x : Fin 3 → ℝ), ∏ i, rexp (-1 * (toLin' B) x i ^ 2)
  refine Eq.trans (congrArg _ (funext fun x => ?_)) (k.symm.trans ?_)
  --> x : V3  ⊢ G A 0 x = ∏ i, rexp (-1 * (toLin' B) x i ^ 2)
  · rw [← exp_sum,G]; congr 1; v3 [e,toLin'_apply,Matrix.mul_apply,transpose_apply]; ring
  --> ⊢ (ENNReal.ofReal |B.det⁻¹|).toReal • ∏ x, √(π / 1) = Z A
  · rw [Z,d,show π^3=(√π^3)^2 by rw [pow_right_comm,sq_sqrt pi_pos.le]]
    --> ⊢ (ENNReal.ofReal |B.det⁻¹|).toReal • ∏ x, √(π / 1) = √((√π ^ 3) ^ 2 * (1 / B.det ^ 2))
    rw [mul_one_div,← div_pow,sqrt_sq_eq_abs,abs_div,abs_of_nonneg (a:=√π^3) (by positivity)]; /-> ⊢ (ENNReal.ofReal |B.det⁻¹|).toReal • ∏ x, √(π / 1) = √π ^ 3 / |B.det| -/ simp [div_eq_inv_mul]
lemma sh (b : V3) {f : V3 → ℝ} {a} (k : HI (fun x => f (x+(2:ℝ)•Cv A*ᵥb)*G A 0 x) (a*Z A)) : HI (fun x => f x*G A b x) (a*Zb A b) := by
  refine ((k.comp (MeasurableEquiv.addRight ((-2:ℝ)•Cv A*ᵥb)) (measurePreserving_add_right _ _)).mul (rexp (2*cv A b b))).cg (fun x => ?_) (by unfold Zb; /-> ⊢ a * (Z A * rexp (2 * cv A b b)) = rexp (2 * cv A b b) * (a * Z A) -/ ring)
  --> x : V3
  --> ⊢ f x * G A b x = rexp (2 * cv A b b) * (f ((MeasurableEquiv.addRight (-2 • Cv A *ᵥ b)) x + 2 • Cv A *ᵥ b) * G A 0 ((MeasurableEquiv.addRight (-2 • Cv A *ᵥ b)) x))
  simp only [MeasurableEquiv.coe_addRight,G,shift h]
  --> ⊢ f x * rexp (2 * b ⬝ᵥ x - x ⬝ᵥ A *ᵥ x) = rexp (2 * cv A b b) * (f (x + -2 • Cv A *ᵥ b + 2 • Cv A *ᵥ b) * rexp (2 * 0 ⬝ᵥ (x + -2 • Cv A *ᵥ b) - (x ⬝ᵥ A *ᵥ x + -2 * b ⬝ᵥ x + (-2) ^ 2 * cv A b b / 2)))
  rw [mul_left_comm,← exp_add]; congr 2 <;> simp; /-> ⊢ 2 * b ⬝ᵥ x - x ⬝ᵥ A *ᵥ x = 2 * cv A b b + (-(2 ^ 2 * cv A b b / 2) + (2 * b ⬝ᵥ x + -(x ⬝ᵥ A *ᵥ x))) -/ ring
lemma mb (b) : HI (G A b) (Zb A b) := by simpa using sh h b (f := fun _ => 1) (a := 1) (by simpa using m0 h)
lemma ip (l : List V3) (b) : Integrable fun x => (l.map (·⬝ᵥx)).prod*G A b x := by
  induction l generalizing b with
  --> ⊢ Integrable (fun x => (List.map (fun x_1 => x_1 ⬝ᵥ x) []).prod * G A b x) volume
  | nil => simpa using (mb h b).1
  | cons a l ih =>
    --> a : V3
    --> ih : ∀ (b : V3), Integrable (fun x => (List.map (fun x_1 => x_1 ⬝ᵥ x) l).prod * G A b x) volume
    --> ⊢ Integrable (fun x => (List.map (fun x_1 => x_1 ⬝ᵥ x) (a :: l)).prod * G A b x) volume
    simp only [List.map_cons,List.prod_cons,mul_assoc]
    --> ⊢ Integrable (fun x => a ⬝ᵥ x * ((List.map (fun x_1 => x_1 ⬝ᵥ x) l).prod * G A b x)) volume
    refine ((ih (b+a)).norm.add (ih (b+ -a)).norm).mono' ((Continuous.aestronglyMeasurable (by fun_prop)).mul (ih b).1) (.of_forall fun x => ?_)
    --> x : Fin 3 → ℝ
    --> ⊢ ‖…‖ ≤ ((fun a_1 => ‖(List.map (fun x => x ⬝ᵥ a_1) l).prod * G A (b + a) a_1‖) + fun a_1 => ‖(List.map (fun x => x ⬝ᵥ a_1) l).prod * G A (b + -a) a_1‖) x
    have e a : G A (b+a) x = G A b x*rexp (2*(a⬝ᵥx)) := by simp only [G,← exp_add,add_dotProduct]; congr 1; /-> ⊢ 2 * (b ⬝ᵥ x + a ⬝ᵥ x) - x ⬝ᵥ A *ᵥ x = 2 * b ⬝ᵥ x - x ⬝ᵥ A *ᵥ x + 2 * a ⬝ᵥ x -/ ring
    have k (t : ℝ) : ‖t‖ ≤ ‖rexp (2*t)‖+‖rexp (2* -t)‖ := by
      simp only [norm_eq_abs,abs_exp,abs_le]; /-> ⊢ -(rexp (2 * t) + rexp (2 * -t)) ≤ t ∧ t ≤ rexp (2 * t) + rexp (2 * -t) -/ constructor <;> linarith [add_one_le_exp (2*t),add_one_le_exp (2* -t),exp_pos (2*t),exp_pos (2* -t)]
    simp only [Pi.add_apply,e,norm_mul,neg_dotProduct]
    --> ⊢ ‖a ⬝ᵥ x‖ * (‖…‖ * ‖G A b x‖) ≤ ‖(List.map (fun x_1 => x_1 ⬝ᵥ x) l).prod‖ * (‖G A b x‖ * ‖rexp (2 * a ⬝ᵥ x)‖) + ‖(List.map (fun x_1 => x_1 ⬝ᵥ x) l).prod‖ * (‖G A b x‖ * ‖rexp (2 * -(a ⬝ᵥ x))‖)
    linear_combination ‖(l.map (·⬝ᵥx)).prod‖*‖G A b x‖*k (a⬝ᵥx)
omit h in
lemma lin (a v : V3) : HD v (a⬝ᵥ·) (fun _ => a⬝ᵥv) := HD.quad 0 (by simp)
lemma stein (a : V3) {f g : V3 → ℝ} {r} (d : HD (Cv A*ᵥa) f g) (l : List V3) (e : ∀ x, f x = (l.map (·⬝ᵥx)).prod) (k : HI (fun x => g x*G A 0 x) r) : HI (fun x => a⬝ᵥx*f x*G A 0 x) r := by
  have D : HD (Cv A*ᵥa) (G A 0) (fun x => G A 0 x* -(a⬝ᵥx)) := HD.exp (HD.quad (-cv A a a/2) fun x t => by simp only [shift h,zero_dotProduct]; /-> x : Fin 3 → ℝ;  t : ℝ  ⊢ 2 * 0 - (x ⬝ᵥ A *ᵥ x + t * a ⬝ᵥ x + t ^ 2 * cv A a a / 2) = 2 * 0 - x ⬝ᵥ A *ᵥ x + t * -(a ⬝ᵥ x) + t ^ 2 * (-cv A a a / 2) -/ ring)
  have i : Integrable fun x => a⬝ᵥx*f x*G A 0 x := by simpa [e] using ip h (a::l) 0
  have z := ((d.mul D).cg (fun x => by ring)).zero (by simpa [e] using ip h l 0) (k.sub (.of i)).1
  --> z : HI (fun x => g x * G A 0 x - a ⬝ᵥ x * f x * G A 0 x) 0
  exact (k.sub z).cg (by simp) (by simp)
lemma m1 (a) : HI (fun x => a⬝ᵥx*G A 0 x) 0 := by simpa using stein h a (r := 0) (HD.const 1) [] (by simp) (by simp [HI])
lemma m2 (a b) : HI (fun x => a⬝ᵥx*(b⬝ᵥx)*G A 0 x) (cv A b a*Z A) := stein h a (lin b _) [b] (by simp) ((m0 h).mul _)
lemma m4 (p q : ℝ) (e f : ℝ) (a b c d) : HI (fun x => (p+e*(a⬝ᵥx*(b⬝ᵥx)))*(q+f*(c⬝ᵥx*(d⬝ᵥx)))*G A 0 x) (((p+e*cv A b a)*(q+f*cv A d c)+e*f*(cv A c a*cv A d b+cv A d a*cv A c b))*Z A) := by
  have := stein h a (((lin b _).mul (lin c _)).mul (lin d _)) [b,c,d] (by simp [mul_assoc]) (((((m2 h c d).mul (cv A b a)).add ((m2 h b d).mul (cv A c a))).add ((m2 h b c).mul (cv A d a))).cg (fun x => by unfold cv; ring) rfl)
  --> this : HI (fun x => a ⬝ᵥ x * (b ⬝ᵥ x * c ⬝ᵥ x * d ⬝ᵥ x) * G A 0 x) (cv A b a * (cv A d c * Z A) + cv A c a * (cv A d b * Z A) + cv A d a * (cv A c b * Z A))
  exact ((((this.mul (e*f)).add ((m0 h).mul (p*q))).add ((m2 h a b).mul (e*q))).add ((m2 h c d).mul (p*f))).cg (fun x => by ring) (by ring)
lemma mz (p q : ℝ) (a c b) : HI (fun x => (p-a⬝ᵥx)*(q-c⬝ᵥx)*G A b x) (((p-2*cv A a b)*(q-2*cv A c b)+cv A c a)*Zb A b) :=
  sh h b (((((m2 h a c).add ((m0 h).mul ((p-2*cv A a b)*(q-2*cv A c b)))).sub ((m1 h a).mul (q-2*cv A c b))).sub ((m1 h c).mul (p-2*cv A a b))).cg (fun x => by simp only [dotProduct_add,dotProduct_smul,cv,smul_eq_mul]; ring) (by ring))
omit h
def cx (k : Fin 3) (x : X3) : V3 := fun i => x i k
lemma unc : MeasurePreserving (MeasurableEquiv.curry (Fin 3) (Fin 3) ℝ).symm := by
  refine ⟨MeasurableEquiv.measurable _,(Measure.pi_eq fun s hs => ?_).symm⟩
  --> s : Fin 3 × Fin 3 → Set ℝ;  hs : ∀ (i : Fin 3 × Fin 3), MeasurableSet (s i)
  --> ⊢ (Measure.map (⇑(MeasurableEquiv.curry (Fin 3) (Fin 3) ℝ).symm) volume) (Set.univ.pi s) = ∏ i, volume (s i)
  rw [MeasurableEquiv.map_apply,show (MeasurableEquiv.curry (Fin 3) (Fin 3) ℝ).symm ⁻¹' Set.univ.pi s = Set.univ.pi fun i => Set.univ.pi fun j => s (i,j) from Set.ext fun x => ⟨fun h i _ j _ => h (i,j) trivial,fun h p _ => h p.1 trivial p.2 trivial⟩]
  --> ⊢ volume (Set.univ.pi fun i => Set.univ.pi fun j => s (i, j)) = ∏ i, volume (s i)
  simp only [volume_pi_pi,Fintype.prod_prod_type]
lemma tri {f g k : V3 → ℝ} {a b c} (p : HI f a) (q : HI g b) (r : HI k c) : HI (fun x => f (cx 0 x)*g (cx 1 x)*k (cx 2 x)) (a*b*c) := by
  have : HI (fun x : Fin 3 → V3 => ∏ i, ![f,g,k] i (x i)) (a*b*c) := ⟨Integrable.fintype_prod fun i => by fin_cases i; exacts [p.1,q.1,r.1],by rw [integral_fintype_prod_volume_eq_prod]; /-> ⊢ ∏ i, ∫ (x : V3), ![f, g, k] i x = a * b * c -/ simp [Fin.prod_univ_three,p.2,q.2,r.2]⟩
  simp only [Fin.prod_univ_three] at this
  --> this : HI (fun x => ![f, g, k] 0 (x 0) * ![f, g, k] 1 (x 1) * ![f, g, k] 2 (x 2)) (a * b * c)
  exact (((this.comp _ unc.symm).comp _ (volume_measurePreserving_piCongrLeft (fun _ => ℝ) (Equiv.prodComm (Fin 3) (Fin 3))).symm).comp _ unc).comp (MeasurableEquiv.piCongrRight fun _ => (MeasurableEquiv.toLp 2 V3).symm) (volume_preserving_pi fun _ => PiLp.volume_preserving_ofLp _)
end UB
end

end
section
open MeasureTheory Numerics Real Finset
noncomputable section
set_option maxHeartbeats 1000000
namespace UB
open Matrix
def GG (A : M3) (b : V3) (x : X3) := G A 0 (cx 0 x)*G A 0 (cx 1 x)*G A b (cx 2 x)
lemma GGm (A B b d x) : GG (A+B) (b+d) x = GG A b x*GG B d x := by
  simp only [GG,G,←exp_add,add_mulVec,dotProduct_add,add_dotProduct,zero_dotProduct]; congr 1; ring
def tA (s t : ℕ) : M3 := of fun i j => gA s t i j
def tb (s t : ℕ) : V3 := fun i => gb s t i
def tO (s t : ℕ) (b : Fin 3) : V3 := fun a => omg s t a b
def tp (s t : ℕ) (x : X3) := (1-s:ℝ)+∑ b, (tO s t b⬝ᵥcx 0 x)*cx 1 x b
def tg (s t : ℕ) (x : X3) := tp s t x*GG (tA s t) (tb s t) x
def dp (s t : ℕ) (i : Fin 3) (x y : V3) := ∑ b, (tO s t b i+(-2)*(tA s t i⬝ᵥx*(tO s t b⬝ᵥx)))*y b
def dg (s t : ℕ) (i k : Fin 3) (x : X3) := ![dp s t i (cx 0 x) (cx 1 x)-2*(1-s:ℝ)*(tA s t i⬝ᵥcx 0 x), -dp s t i (cx 1 x) (cx 0 x)-2*(1-s:ℝ)*(tA s t i⬝ᵥcx 1 x), 2*tp s t x*(tb s t i-tA s t i⬝ᵥcx 2 x)] k*GG (tA s t) (tb s t) x
lemma tpe (s t x) : tp s t x = (1-s:ℝ)+gn s t 0*(x 1 0*x 2 1-x 2 0*x 1 1)+gn s t 1*(x 2 0*x 0 1-x 0 0*x 2 1)+gn s t 2*(x 0 0*x 1 1-x 1 0*x 0 1) := by
  simp [tp,tO,omg,cx,dotProduct,Fin.sum_univ_three]; /-> ⊢ 1 - ↑s + ((-(gn s t 2 * (x 1).ofLp 0) + gn s t 1 * (x 2).ofLp 0) * (x 0).ofLp 1 + (gn s t 2 * (x 0).ofLp 0 + -(gn s t 0 * (x 2).ofLp 0)) * (x 1).ofLp 1 + (-(gn s t 1 * (x 0).ofLp 0) + gn s t 0 * (x 1).ofLp 0) * (x 2).ofLp 1) = … -/ ring
lemma gAs (s t i j) : gA s t i j = gA s t j i := add_comm _ _
lemma tgd (s t i k) : HD (e9 i k) (tg s t) (dg s t i k) := by
  have a (b l) : HD (e9 i k) (fun x => 2*(b⬝ᵥcx l x)-cx l x⬝ᵥtA s t*ᵥcx l x) (fun x => if l=k then 2*(b i-tA s t i⬝ᵥcx l x) else 0) := by
    refine HD.quad (if l=k then -tA s t i i else 0) fun x r => ?_
    --> x : X3;  r : ℝ
    --> ⊢ 2 * b ⬝ᵥ cx l (x + r • e9 i k) - cx l (x + r • e9 i k) ⬝ᵥ tA s t *ᵥ cx l (x + r • e9 i k) = (… + r * …) + r ^ 2 * if l = k then -tA s t i i else 0
    by_cases h : l=k <;> fin_cases i <;> simp [h,cx,e9,e3,dotProduct,mulVec,Fin.sum_univ_three,tA,gAs s t 1 0,gAs s t 2 0,gAs s t 2 1] <;> ring
  have b : HD (e9 i k) (tp s t) (fun x => ![∑ b, tO s t b i*x b 1,-∑ b, tO s t b i*x b 0,0] k) := by
    refine HD.quad 0 fun x r => ?_
    --> x : X3;  r : ℝ  ⊢ tp s t (x + r • e9 i k) = tp s t x + r * … + r ^ 2 * 0
    fin_cases k <;> fin_cases i <;> simp [tpe,e9,e3,Fin.sum_univ_three,tO,omg] <;> ring
  refine (b.mul (((a 0 0).exp.mul (a 0 1).exp).mul (a (tb s t) 2).exp)).cg fun x => ?_
  --> x : X3  ⊢ (long)
  have e : tp s t x = (1-s:ℝ)-∑ b, (tO s t b⬝ᵥcx 1 x)*cx 0 x b := by
    simp [tpe,tO,omg,cx,dotProduct,Fin.sum_univ_three]; ring
  fin_cases k
  --> a : ∀ (b : Fin 3 → ℝ) (l : Fin 3), HD (e9 i ((fun i => i) ⟨0, ⋯⟩)) … fun x => if l = (fun i => i) ⟨0, ⋯⟩ then 2 * (b i - tA s t i ⬝ᵥ cx l x) else 0
  --> b : HD (e9 i ((fun i => i) ⟨0, ⋯⟩)) (tp s t) fun x => … ((fun i => i) ⟨0, ⋯⟩)  ⊢ (long)
  · simp [dg,GG,G,dp,tp,Fin.sum_univ_three,cx]; ring
  --> a : ∀ (b : Fin 3 → ℝ) (l : Fin 3), HD (e9 i ((fun i => i) ⟨1, ⋯⟩)) … fun x => if l = (fun i => i) ⟨1, ⋯⟩ then 2 * (b i - tA s t i ⬝ᵥ cx l x) else 0
  --> b : HD (e9 i ((fun i => i) ⟨1, ⋯⟩)) (tp s t) fun x => … ((fun i => i) ⟨1, ⋯⟩)  ⊢ (long)
  · simp [dg,GG,G,dp,e,Fin.sum_univ_three,cx]; ring
  --> a : ∀ (b : Fin 3 → ℝ) (l : Fin 3), HD (e9 i ((fun i => i) ⟨2, ⋯⟩)) … fun x => if l = (fun i => i) ⟨2, ⋯⟩ then 2 * (b i - tA s t i ⬝ᵥ cx l x) else 0
  --> b : HD (e9 i ((fun i => i) ⟨2, ⋯⟩)) (tp s t) fun x => … ((fun i => i) ⟨2, ⋯⟩)  ⊢ (long)
  · simp [dg,GG,G]; /-> ⊢ 2 * tp s t x * (tb s t i - tA s t i ⬝ᵥ cx 2 x) * (rexp (-(cx 0 x ⬝ᵥ tA s t *ᵥ cx 0 x)) * rexp (-(cx 1 x ⬝ᵥ tA s t *ᵥ cx 1 x)) * rexp (2 * tb s t ⬝ᵥ cx 2 x - cx 2 x ⬝ᵥ tA s t *ᵥ cx 2 x)) = tp s t x * (rexp (-(cx 0 x ⬝ᵥ tA s t *ᵥ cx 0 x)) * rexp (-(cx 1 x ⬝ᵥ tA s t *ᵥ cx 1 x)) * (rexp (2 * tb s t ⬝ᵥ cx 2 x - cx 2 x ⬝ᵥ tA s t *ᵥ cx 2 x) * (2 * (tb s t i - tA s t i ⬝ᵥ cx 2 x)))) -/ ring
lemma cvs (A a b) : cv A (Pi.single a 1) (Pi.single b 1) = Cv A a b := by simp [cv]
lemma s01 {s : ℕ} (h : s<2) : (1-s:ℝ)=0 ∨ ∀ t b, tO s t b=0 := by
  interval_cases s
  --> h : 0 < 2  ⊢ 1 - ↑0 = 0 ∨ ∀ (t : ℕ) (b : Fin 3), tO 0 t b = 0
  · right; intro t b; ext a; /-> t : ℕ;  b a : Fin 3  ⊢ tO 0 t b a = 0 a -/ simp [tO,omg,gn]
  --> h : 1 < 2  ⊢ 1 - ↑1 = 0 ∨ ∀ (t : ℕ) (b : Fin 3), tO 1 t b = 0
  · simp
def ov (s t u : ℕ) (A : M3) := (1-s:ℝ)^2+(∑ a : Fin 3, ∑ b : Fin 3, gn s t a*gn s u b*A a b)*(1/dt A)/2
lemma ovl {s} (hs : s<2) (t u) {A : M3} (h : A.PosDef) {f : V3 → ℝ} {r} (k : HI f r) : HI (fun x => tp s t x*tp s u x*(G A 0 (cx 0 x)*G A 0 (cx 1 x)*f (cx 2 x))) (ov s t u A*(Z A*Z A*r)) := by
  refine (((tri (m0 h) (m0 h) k).mul ((1-s:ℝ)^2)).add (HI.sum univ fun a _ => HI.sum univ fun b _ => tri (m2 h (tO s t a) (tO s u b)) (m2 h (Pi.single a 1) (Pi.single b 1)) k)).cg (fun x => ?_) ?_
  --> x : X3
  --> ⊢ … = (1 - ↑s) ^ 2 * (G A 0 (cx 0 x) * G A 0 (cx 1 x) * f (cx 2 x)) + ∑ i, ∑ i_1, tO s t i ⬝ᵥ cx 0 x * tO s u i_1 ⬝ᵥ cx 0 x * G A 0 (cx 0 x) * (Pi.single i 1 ⬝ᵥ cx 1 x * Pi.single i_1 1 ⬝ᵥ cx 1 x * G A 0 (cx 1 x)) * f (cx 2 x)
  · rcases s01 hs with e|e <;> simp only [tp,e,Fin.sum_univ_three,single_dotProduct,zero_dotProduct] <;> ring
  --> ⊢ ov s t u A * (Z A * Z A * r) = (1 - ↑s) ^ 2 * (Z A * Z A * r) + ∑ i, ∑ i_1, cv A (tO s u i_1) (tO s t i) * Z A * (cv A (Pi.single i_1 1) (Pi.single i 1) * Z A) * r
  · have : 1/dt A = dt A/dt A^2 := by have := dtp h; /-> this : 0 < dt A -/ field_simp
    unfold ov; rw [this]; nth_rw 1 [dt]
    --> ⊢ ((1 - ↑s) ^ 2 + (∑ a, ∑ b, gn s t ↑a * gn s u ↑b * A a b) * (det3 (A 0 0) (A 0 1) (A 0 2) (A 1 1) (A 1 2) (A 2 2) / dt A ^ 2) / 2) * (Z A * Z A * r) = …
    simp only [cvs]
    --> ⊢ … = (1 - ↑s) ^ 2 * (Z A * Z A * r) + ∑ x, ∑ x_1, cv A (tO s u x_1) (tO s t x) * Z A * (Cv A x_1 x * Z A) * r
    simp [cv,Cv,tO,omg,dotProduct,mulVec,Fin.sum_univ_three,det3,sy h 1 0,sy h 2 0,sy h 2 1]; ring
lemma gove {A : M3} (h : A.PosDef) (b : V3) (o k n) : gov (1/dt A) (A 0 0) (A 0 1) (A 0 2) (A 1 1) (A 1 2) (A 2 2) (b 0) (b 1) (b 2) o k n = rexp (-o)*((k+n*(1/dt A)/2)*(Z A*Z A*Zb A b)) := by
  have e (a : ℝ) (q : a = -o+2*cv A b b) : Z A^3*rexp a*(k+n*(1/dt A)/2) = rexp (-o)*((k+n*(1/dt A)/2)*(Z A*Z A*Zb A b)) := by rw [q,exp_add,Zb]; /-> ⊢ Z A ^ 3 * (rexp (-o) * rexp (2 * cv A b b)) * (k + n * (1 / dt A) / 2) = rexp (-o) * ((k + n * (1 / dt A) / 2) * (Z A * Z A * (Z A * rexp (2 * cv A b b)))) -/ ring
  apply e
  --> ⊢ 1 / dt A * (b 0 * (b 0 * (A 1 1 * A 2 2 - A 1 2 * A 1 2) + 2 * (b 1 * (A 0 2 * A 1 2 - A 0 1 * A 2 2) + b 2 * (A 0 1 * A 1 2 - A 0 2 * A 1 1))) + b 1 * (b 1 * (A 0 0 * A 2 2 - A 0 2 * A 0 2) + 2 * b 2 * (A 0 1 * A 0 2 - A 0 0 * A 1 2)) + b 2 * b 2 * (A 0 0 * A 1 1 - A 0 1 * A 0 1)) - o = -o + 2 * cv A b b
  simp [cv,Cv,dotProduct,mulVec,Fin.sum_univ_three,sy h 1 0,sy h 2 0,sy h 2 1]; ring
section
variable {s t u : ℕ} (hs : s<2) (h : (tA s t+tA s u).PosDef)
include hs h
lemma mg {a : ℝ} (ha : 0≤a) (p : ℝ) (v : V3) : HI (fun x => rexp (-a*((v⬝ᵥcx 0 x)^2+(v⬝ᵥcx 1 x)^2+(v⬝ᵥcx 2 x-p)^2))*(tg s t x*tg s u x)) (MG s t u a p (v 0) (v 1) (v 2)) := by
  let B : M3 := of fun i j => a*v i*v j
  have P : (tA s t+tA s u+B).PosDef := h.add_posSemidef (by
    --> ⊢ PosSemidef B
    have : B = a•vecMulVec v (star v) := by ext i j; /-> i j : Fin 3  ⊢ B i j = (a • vecMulVec v (star v)) i j -/ simp [B,vecMulVec,mul_assoc]
    rw [this]; /-> ⊢ (a • vecMulVec v (star v)).PosSemidef -/ exact (posSemidef_vecMulVec_self_star v).smul ha)
  let b : V3 := fun i => a*p*v i
  refine ((ovl hs t u P (mb P (tb s t+tb s u+b))).mul (rexp (-(a*p*p)))).cg (fun x => ?_) ?_
  --> x : X3
  --> ⊢ … = rexp (-(a * p * p)) * (tp s t x * tp s u x * (G (tA s t + tA s u + B) 0 (cx 0 x) * G (tA s t + tA s u + B) 0 (cx 1 x) * G (tA s t + tA s u + B) (tb s t + tb s u + b) (cx 2 x)))
  · have : rexp (-a*((v⬝ᵥcx 0 x)^2+(v⬝ᵥcx 1 x)^2+(v⬝ᵥcx 2 x-p)^2)) = rexp (-(a*p*p))*GG B b x := by
      simp [GG,G,←exp_add,B,b,dotProduct,mulVec,Fin.sum_univ_three]; ring
    rw [←GG,GGm,GGm,this,tg,tg]; /-> ⊢ rexp (-(a * p * p)) * GG B b x * (tp s t x * GG (tA s t) (tb s t) x * (tp s u x * GG (tA s u) (tb s u) x)) = rexp (-(a * p * p)) * (tp s t x * tp s u x * (GG (tA s t) (tb s t) x * GG (tA s u) (tb s u) x * GG B b x)) -/ ring
  --> ⊢ MG s t u a p (v 0) (v 1) (v 2) = rexp (-(a * p * p)) * (ov s t u (tA s t + tA s u + B) * (Z (tA s t + tA s u + B) * Z (tA s t + tA s u + B) * Zb (tA s t + tA s u + B) (tb s t + tb s u + b)))
  · refine (gove P (tb s t+tb s u+b) _ _ _).trans ?_
    --> ⊢ rexp (-(a * p * p)) * (((1 - ↑s) ^ 2 + (Mn s t u 0 + a * (gn s t 0 * v 0 + gn s t 1 * v 1 + gn s t 2 * v 2) * (gn s u 0 * v 0 + gn s u 1 * v 1 + gn s u 2 * v 2)) * (1 / dt (tA s t + tA s u + B)) / 2) * …) = rexp (-(a * p * p)) * (ov s t u (tA s t + tA s u + B) * (Z (tA s t + tA s u + B) * Z (tA s t + tA s u + B) * Zb (tA s t + tA s u + B) (tb s t + tb s u + b)))
    unfold ov; congr 5
    --> ⊢ Mn s t u 0 + … = ∑ a, ∑ b, gn s t ↑a * gn s u ↑b * (tA s t + tA s u + B) a b
    simp [Mn,MA,tA,B,sum_range_succ,Fin.sum_univ_three]; ring
lemma mw (w : Wok) (p a b c : ℝ) (L : X3 → Space) (e : ∀ x, ∑ k, L x k^2 = (![a,b,c]⬝ᵥcx 0 x)^2+(![a,b,c]⬝ᵥcx 1 x)^2+(![a,b,c]⬝ᵥcx 2 x-p)^2) : HI (fun x => WW (‖L x‖^2)*(tg s t x*tg s u x)) (MW s t u p a b c) := by
  refine (HI.sum (range KW) fun k hk => (mg hs h (w.1 k (mem_range.1 hk)).1.le p ![a,b,c]).mul (ww k)).cg (fun x => ?_) rfl
  --> x : X3
  --> ⊢ … = ∑ i ∈ range KW, ww i * (rexp (-wa i * ((![a, b, c] ⬝ᵥ cx 0 x) ^ 2 + (![a, b, c] ⬝ᵥ cx 1 x) ^ 2 + (![a, b, c] ⬝ᵥ cx 2 x - p) ^ 2)) * (tg s t x * tg s u x))
  rw [←e,EuclideanSpace.real_norm_sq_eq,WW,Finset.sum_mul]; /-> ⊢ ∑ i ∈ range KW, ww i * rexp (-wa i * ∑ i, (L x).ofLp i ^ 2) * (tg s t x * tg s u x) = ∑ i ∈ range KW, ww i * (rexp (-wa i * ∑ k, (L x).ofLp k ^ 2) * (tg s t x * tg s u x)) -/ simp only [mul_assoc]
lemma mk (i : Fin 3) : HI (fun x => ∑ k, dg s t i k x*dg s u i k x) (2*(Mv s t u 0 0 0 0 0 1 0*Kx s t u i+MG s t u 0 0 0 0 0*Kz s t u i/2)) := by
  have gm := GGm (tA s t) (tA s u) (tb s t) (tb s u)
  --> gm : ∀ (x : X3), GG (tA s t + tA s u) (tb s t + tb s u) x = GG (tA s t) (tb s t) x * GG (tA s u) (tb s u) x
  set A := tA s t+tA s u
  set b := tb s t+tb s u
  have C (i j : Fin 3) : MC s t u i j = Cv A i j := by fin_cases i <;> fin_cases j <;> rfl
  have V (k n) : Mv s t u 0 0 0 0 0 k n = (k+n*(1/dt A)/2)*(Z A*Z A*Zb A b) := by
    simp only [Mv,mul_zero,add_zero]
    --> ⊢ gov (1 / det3 (MA s t u 0 0) (MA s t u 0 1) (MA s t u 0 2) (MA s t u 1 1) (MA s t u 1 2) (MA s t u 2 2)) (MA s t u 0 0) (MA s t u 0 1) (MA s t u 0 2) (MA s t u 1 1) (MA s t u 1 2) (MA s t u 2 2) (Mb s t u 0) (Mb s t u 1) (Mb s t u 2) 0 k n = …
    exact (gove h b 0 k n).trans (by simp)
  have M : MG s t u 0 0 0 0 0 = ov s t u A*(Z A*Z A*Zb A b) := by
    simp only [MG,V,zero_mul,add_zero,Mn,Finset.sum_range]; /-> ⊢ ((1 - ↑s) ^ 2 + (∑ i, ∑ i_1, gn s t ↑i * gn s u ↑i_1 * MA s t u ↑i ↑i_1) * (1 / dt A) / 2) * (Z A * Z A * Zb A b) = ov s t u A * (Z A * Z A * Zb A b) -/ rfl
  have z := (ovl hs t u h (mz h (tb s t i) (tb s u i) (tA s t i) (tA s u i) b)).mul 4
  --> z : HI (fun x => 4 * (tp s t x * tp s u x * (G A 0 (cx 0 x) * G A 0 (cx 1 x) * ((tb s t i - tA s t i ⬝ᵥ cx 2 x) * (tb s u i - tA s u i ⬝ᵥ cx 2 x) * G A b (cx 2 x))))) (4 * (ov s t u A * (Z A * Z A * (((tb s t i - 2 * cv A (tA s t i) b) * (tb s u i - 2 * cv A (tA s u i) b) + cv A (tA s u i) (tA s t i)) * Zb A b))))
  have q (a c) := m4 h (tO s t a i) (tO s u c i) (-2) (-2) (tA s t i) (tO s t a) (tA s u i) (tO s u c)
  --> q : ∀ (a c : Fin 3), HI (fun x => (tO s t a i + -2 * (tA s t i ⬝ᵥ x * tO s t a ⬝ᵥ x)) * (tO s u c i + -2 * (tA s u i ⬝ᵥ x * tO s u c ⬝ᵥ x)) * G A 0 x) (((tO s t a i + -2 * cv A (tO s t a) (tA s t i)) * (tO s u c i + -2 * cv A (tO s u c) (tA s u i)) + -2 * -2 * (cv A (tA s u i) (tA s t i) * cv A (tO s u c) (tO s t a) + cv A (tO s u c) (tA s t i) * cv A (tA s u i) (tO s t a))) * Z A)
  have r (a c : Fin 3) := m2 h (Pi.single a 1) (Pi.single c 1)
  --> r : ∀ (a c : Fin 3), HI (fun x => Pi.single a 1 ⬝ᵥ x * Pi.single c 1 ⬝ᵥ x * G A 0 x) (cv A (Pi.single c 1) (Pi.single a 1) * Z A)
  have o := m2 h (tA s t i) (tA s u i)
  --> o : HI (fun x => tA s t i ⬝ᵥ x * tA s u i ⬝ᵥ x * G A 0 x) (cv A (tA s u i) (tA s t i) * Z A)
  refine ((z.add (((tri o (m0 h) (mb h b)).add (tri (m0 h) o (mb h b))).mul (4*(1-s:ℝ)^2))).add (HI.sum univ fun a _ => HI.sum univ fun c _ => (tri (q a c) (r a c) (mb h b)).add (tri (r a c) (q a c) (mb h b)))).cg (fun x => ?_) ?_
  --> x : X3  ⊢ (long)
  · simp only [dg,mul_mul_mul_comm _ (GG (tA s t) _ _),←gm]
    rcases s01 hs with e|e <;> simp only [e,GG,dp,Fin.sum_univ_three,single_dotProduct,zero_dotProduct,Matrix.cons_val,Pi.zero_apply] <;> ring
  · have B (j : Fin 3) : Mb s t u j = b j := rfl
    simp only [V,M,Kx,Kz,MK,MY,M1,M2,Mm,Finset.sum_range,C,B,cvs]
    clear_value A b
    simp only [cv,dotProduct,mulVec,Fin.sum_univ_three,tO,tA,tb,of_apply,Cs h 1 0,Cs h 2 0,Cs h 2 1]
    fin_cases i <;> simp [dl] <;> ring
lemma elt (w : Wok) : HI (fun x => 0.5000005*∑ i, ∑ k, dg s t i k x*dg s u i k x+(Wr x-∑ i, Wn (x i)-Eu s)*(tg s t x*tg s u x)) (Elt s t u) := by
  have a := mw hs h w 0 1 (-1) 0 (fun x => x 0-x 1) (by intro x; simp [dotProduct,Fin.sum_univ_three,cx]; /-> x : X3  ⊢ ((x 0).ofLp 0 - (x 1).ofLp 0) ^ 2 + ((x 0).ofLp 1 - (x 1).ofLp 1) ^ 2 + ((x 0).ofLp 2 - (x 1).ofLp 2) ^ 2 = ((x 0).ofLp 0 + -(x 1).ofLp 0) ^ 2 + ((x 0).ofLp 1 + -(x 1).ofLp 1) ^ 2 + ((x 0).ofLp 2 + -(x 1).ofLp 2) ^ 2 -/ ring)
  --> a : HI (fun x => WW (‖x 0 - x 1‖ ^ 2) * (tg s t x * tg s u x)) (MW s t u 0 1 (-1) 0)
  have b := mw hs h w 0 1 0 (-1) (fun x => x 0-x 2) (by intro x; simp [dotProduct,Fin.sum_univ_three,cx]; /-> x : X3  ⊢ ((x 0).ofLp 0 - (x 2).ofLp 0) ^ 2 + ((x 0).ofLp 1 - (x 2).ofLp 1) ^ 2 + ((x 0).ofLp 2 - (x 2).ofLp 2) ^ 2 = ((x 0).ofLp 0 + -(x 2).ofLp 0) ^ 2 + ((x 0).ofLp 1 + -(x 2).ofLp 1) ^ 2 + ((x 0).ofLp 2 + -(x 2).ofLp 2) ^ 2 -/ ring)
  --> b : HI (fun x => WW (‖x 0 - x 2‖ ^ 2) * (tg s t x * tg s u x)) (MW s t u 0 1 0 (-1))
  have c := mw hs h w 0 0 1 (-1) (fun x => x 1-x 2) (by intro x; simp [dotProduct,Fin.sum_univ_three,cx]; /-> x : X3  ⊢ ((x 1).ofLp 0 - (x 2).ofLp 0) ^ 2 + ((x 1).ofLp 1 - (x 2).ofLp 1) ^ 2 + ((x 1).ofLp 2 - (x 2).ofLp 2) ^ 2 = ((x 1).ofLp 0 + -(x 2).ofLp 0) ^ 2 + ((x 1).ofLp 1 + -(x 2).ofLp 1) ^ 2 + ((x 1).ofLp 2 + -(x 2).ofLp 2) ^ 2 -/ ring)
  --> c : HI (fun x => WW (‖x 1 - x 2‖ ^ 2) * (tg s t x * tg s u x)) (MW s t u 0 0 1 (-1))
  have d (i : Fin 3) (c) := mw hs h w (ps c) (dl i 0) (dl i 1) (dl i 2) (fun x => x i-nuc c) (by intro x; /-> i : Fin 3;  c : ℕ;  x : X3  ⊢ ∑ k, (x i - nuc c).ofLp k ^ 2 = (![dl (↑i) 0, dl (↑i) 1, dl (↑i) 2] ⬝ᵥ cx 0 x) ^ 2 + (![dl (↑i) 0, dl (↑i) 1, dl (↑i) 2] ⬝ᵥ cx 1 x) ^ 2 + (![dl (↑i) 0, dl (↑i) 1, dl (↑i) 2] ⬝ᵥ cx 2 x - ps c) ^ 2 -/ fin_cases i <;> simp [dotProduct,Fin.sum_univ_three,cx,dl,nuc])
  --> d : ∀ (i : Fin 3) (c : ℕ), HI (fun x => WW (‖x i - nuc c‖ ^ 2) * (tg s t x * tg s u x)) (MW s t u (ps c) (dl (↑i) 0) (dl (↑i) 1) (dl (↑i) 2))
  refine (((((HI.sum univ fun i _ => mk hs h i).mul 0.5000005).add ((a.add b).add c)).sub (HI.sum univ fun i _ => ((d i 0).mul 7).add (d i 1))).sub ((mg hs h le_rfl 0 0).mul (Eu s))).cg (fun x => ?_) ?_
  --> x : X3
  --> ⊢ … = 0.5000005 * ∑ i, ∑ k, dg s t i k x * dg s u i k x + (WW (‖x 0 - x 1‖ ^ 2) * (tg s t x * tg s u x) + WW (‖x 0 - x 2‖ ^ 2) * (tg s t x * tg s u x) + WW (‖x 1 - x 2‖ ^ 2) * (tg s t x * tg s u x)) - ∑ i, (7 * (WW (‖x i - nuc 0‖ ^ 2) * (tg s t x * tg s u x)) + WW (‖x i - nuc 1‖ ^ 2) * (tg s t x * tg s u x)) - Eu s * (rexp (-0 * ((0 ⬝ᵥ cx 0 x) ^ 2 + (0 ⬝ᵥ cx 1 x) ^ 2 + (0 ⬝ᵥ cx 2 x - 0) ^ 2)) * (tg s t x * tg s u x))
  · simp only [Wr,Wn,Fin.sum_univ_three,neg_zero,zero_mul,exp_zero]; ring
  --> ⊢ Elt s t u = 0.5000005 * ∑ i, 2 * (Mv s t u 0 0 0 0 0 1 0 * Kx s t u ↑i + MG s t u 0 0 0 0 0 * Kz s t u ↑i / 2) + (MW s t u 0 1 (-1) 0 + MW s t u 0 1 0 (-1) + MW s t u 0 0 1 (-1)) - ∑ i, (7 * MW s t u (ps 0) (dl (↑i) 0) (dl (↑i) 1) (dl (↑i) 2) + MW s t u (ps 1) (dl (↑i) 0) (dl (↑i) 1) (dl (↑i) 2)) - Eu s * MG s t u 0 0 (0 0) (0 1) (0 2)
  · rw [show Elt s t u = EltP s t u from rfl]
    --> ⊢ EltP s t u = …
    simp [EltP,sum_range_succ,Fin.sum_univ_three,ch]; ring
end
def tf (s : ℕ) (x : X3) := ∑ t ∈ range (4*NE s), gc s t*tg s t x
lemma tfd (s) : ContDiff ℝ (⊤:ℕ∞) (tf s) := by
  unfold tf; simp only [tg,tpe,GG,G,cx,dotProduct,mulVec]; fun_prop
lemma tfe (w : Wok) {s} (hs : s<2) (U : Up s) : Integrable (fun x => tf s x^2) ∧ Integrable (fun x => ∑ i, ∑ k, fderiv ℝ (tf s) x (e9 i k)^2) ∧ ∫ x, (0.5000005*∑ i, ∑ k, fderiv ℝ (tf s) x (e9 i k)^2+(Wr x-∑ i, Wn (x i)-Eu s)*tf s x^2) < 0 := by
  have P (t) (ht : t ∈ range (4*NE s)) : (tA s t).PosDef := by
    refine .of_dotProduct_mulVec_pos (by ext i j; exact gAs s t j i) fun x hx => ?_
    --> x : Fin 3 → ℝ;  hx : x ≠ 0  ⊢ 0 < star x ⬝ᵥ tA s t *ᵥ x
    have a := U.1 t (mem_range.1 ht) fun i => if i=0 then x 0 else if i=1 then x 1 else x 2
    --> a : 0 ≤ ∑ i ∈ range 3, ∑ j ∈ range 3, (if i = 0 then x 0 else if i = 1 then x 1 else x 2) * (fun i j => gA s t i j - 1e-3 * dl i j) i j * if j = 0 then x 0 else if j = 1 then x 1 else x 2
    have b := dotProduct_star_self_pos_iff.2 hx
    --> b : 0 < star x ⬝ᵥ x
    simp [sum_range_succ,dl,dotProduct,mulVec,Fin.sum_univ_three,tA] at a b ⊢
    --> a : 0 ≤ x 0 * (gA s t 0 0 - 1e-3) * x 0 + x 0 * gA s t 0 1 * x 1 + x 0 * gA s t 0 2 * x 2 + (x 1 * gA s t 1 0 * x 0 + x 1 * (gA s t 1 1 - 1e-3) * x 1 + x 1 * gA s t 1 2 * x 2) + (x 2 * gA s t 2 0 * x 0 + x 2 * gA s t 2 1 * x 1 + x 2 * (gA s t 2 2 - 1e-3) * x 2)
    --> b : 0 < x 0 * x 0 + x 1 * x 1 + x 2 * x 2
    --> ⊢ 0 < x 0 * (gA s t 0 0 * x 0 + gA s t 0 1 * x 1 + gA s t 0 2 * x 2) + x 1 * (gA s t 1 0 * x 0 + gA s t 1 1 * x 1 + gA s t 1 2 * x 2) + x 2 * (gA s t 2 0 * x 0 + gA s t 2 1 * x 1 + gA s t 2 2 * x 2)
    linarith
  have D (x i k) : fderiv ℝ (tf s) x (e9 i k) = ∑ t ∈ range (4*NE s), gc s t*dg s t i k x :=
    HD.eq (g:=fun x => ∑ t ∈ range (4*NE s), gc s t*dg s t i k x) (fun x => HasDerivAt.fun_sum fun t _ => (tgd s t i k x).const_mul _) ((tfd s).differentiable (by simp)) x
  have S (f : ℕ → ℝ) : (∑ t ∈ range (4*NE s), gc s t*f t)^2 = ∑ t ∈ range (4*NE s), ∑ u ∈ range (4*NE s), gc s t*gc s u*(f t*f u) := by
    rw [sq,sum_mul_sum]; congr! 2; /-> a✝¹ : x✝¹ ∈ range (4 * NE s);  a✝ : x✝ ∈ range (4 * NE s)  ⊢ gc s x✝¹ * f x✝¹ * (gc s x✝ * f x✝) = gc s x✝¹ * gc s x✝ * (f x✝¹ * f x✝) -/ ring
  refine ⟨?_,?_,?_⟩
  --> ⊢ Integrable (fun x => tf s x ^ 2) volume
  · simpa [tf,S] using (HI.sum _ fun t a => HI.sum _ fun u b => (mg hs ((P t a).add (P u b)) le_rfl 0 0).mul (gc s t*gc s u)).1
  --> ⊢ Integrable (fun x => ∑ i, ∑ k, (fderiv ℝ (tf s) x) (e9 i k) ^ 2) volume
  · simpa only [D,S,Fin.sum_univ_three,mul_add,sum_add_distrib] using (HI.sum univ fun i _ => HI.sum _ fun t a => HI.sum _ fun u b => (mk hs ((P t a).add (P u b)) i).mul (gc s t*gc s u)).1
  --> ⊢ ∫ (x : X3), 0.5000005 * ∑ i, ∑ k, (fderiv ℝ (tf s) x) (e9 i k) ^ 2 + (Wr x - ∑ i, Wn (x i) - Eu s) * tf s x ^ 2 < 0
  have E (t a u b) := elt hs ((P t a).add (P u b)) w
  --> E : ∀ t ∈ range (4 * NE s), ∀ u ∈ range (4 * NE s), HI (fun x => 0.5000005 * ∑ i, ∑ k, dg s t i k x * dg s u i k x + (Wr x - ∑ i, Wn (x i) - Eu s) * (tg s t x * tg s u x)) (Elt s t u)
  refine lt_of_eq_of_lt ((HI.sum _ fun t a => HI.sum _ fun u b => (E t a u b).mul (gc s t*gc s u)).cg (fun x => ?_) ?_).2 U.2
  --> x : X3
  --> ⊢ … = ∑ i ∈ range (4 * NE s), ∑ i_1 ∈ range (4 * NE s), gc s i * gc s i_1 * (0.5000005 * ∑ i_2, ∑ k, dg s i i_2 k x * dg s i_1 i_2 k x + (Wr x - ∑ i, Wn (x i) - Eu s) * (tg s i x * tg s i_1 x))
  · simp only [D]; simp only [tf,S,Fin.sum_univ_three]; simp only [←sum_add_distrib,Finset.mul_sum]
    exact sum_congr rfl fun _ _ => sum_congr rfl fun _ _ => by ring
  --> ⊢ ∑ t ∈ range (4 * NE s), gc s t * (gc s t * Elt s t t + 2 * ∑ u ∈ range t, gc s u * Elt s t u) = ∑ i ∈ range (4 * NE s), ∑ i_1 ∈ range (4 * NE s), gc s i * gc s i_1 * Elt s i i_1
  have Y (t) (a : t<4*NE s) (u) (b : u<t) : Elt s u t = Elt s t u := by
    have b := mem_range.2 (b.trans a)
    --> b : u ∈ range (4 * NE s)
    have a := mem_range.2 a
    --> a : t ∈ range (4 * NE s)
    rw [←(E t a u b).2,←(E u b t a).2]; /-> ⊢ ∫ (x : X3), (fun x => 0.5000005 * ∑ i, ∑ k, dg s u i k x * dg s t i k x + (Wr x - ∑ i, Wn (x i) - Eu s) * (tg s u x * tg s t x)) x = ∫ (x : X3), (fun x => 0.5000005 * ∑ i, ∑ k, dg s t i k x * dg s u i k x + (Wr x - ∑ i, Wn (x i) - Eu s) * (tg s t x * tg s u x)) x -/ simp only [mul_comm (dg s t _ _ _),mul_comm (tg s t _)]
  clear E S D P
  generalize 4*NE s = n at Y
  --> n : ℕ;  Y : ∀ t < n, ∀ u < t, Elt s u t = Elt s t u
  --> ⊢ ∑ t ∈ range n, … = ∑ i ∈ range n, ∑ i_1 ∈ range n, gc s i * gc s i_1 * Elt s i i_1
  induction n with
  --> Y : ∀ t < 0, ∀ u < t, Elt s u t = Elt s t u
  --> ⊢ ∑ t ∈ range 0, … = ∑ i ∈ range 0, ∑ i_1 ∈ range 0, gc s i * gc s i_1 * Elt s i i_1
  | zero => simp
  | succ n ih =>
    --> ih : (∀ t < n, ∀ u < t, Elt s u t = Elt s t u) → ∑ t ∈ range n, gc s t * (gc s t * Elt s t t + 2 * ∑ u ∈ range t, gc s u * Elt s t u) = ∑ i ∈ range n, ∑ i_1 ∈ range n, gc s i * gc s i_1 * Elt s i i_1
    --> Y : ∀ t < n + 1, ∀ u < t, Elt s u t = Elt s t u
    --> ⊢ ∑ t ∈ range (n + 1), … = ∑ i ∈ range (n + 1), ∑ i_1 ∈ range (n + 1), gc s i * gc s i_1 * Elt s i i_1
    rw [sum_range_succ,ih fun t a => Y t (by omega)]
    --> ⊢ ∑ i ∈ range n, ∑ i_1 ∈ range n, gc s i * gc s i_1 * Elt s i i_1 + gc s n * (gc s n * Elt s n n + 2 * ∑ u ∈ range n, gc s u * Elt s n u) = …
    simp only [sum_range_succ,sum_add_distrib]
    --> ⊢ … = ∑ i ∈ range n, ∑ i_1 ∈ range n, gc s i * gc s i_1 * Elt s i i_1 + ∑ i ∈ range n, gc s n * gc s i * Elt s n i + (∑ x ∈ range n, gc s x * gc s n * Elt s x n + gc s n * gc s n * Elt s n n)
    rw [show ∑ u ∈ range n, gc s u*gc s n*Elt s u n = ∑ u ∈ range n, gc s n*gc s u*Elt s n u from sum_congr rfl fun u b => by rw [Y n (by omega) u (mem_range.1 b)]; /-> u : ℕ;  b : u ∈ range n  ⊢ gc s u * gc s n * Elt s n u = gc s n * gc s u * Elt s n u -/ ring]
    --> ⊢ … = … + (∑ u ∈ range n, gc s n * gc s u * Elt s n u + gc s n * gc s n * Elt s n n)
    simp only [mul_assoc,←Finset.mul_sum]; /-> ⊢ ∑ x ∈ range n, gc s x * ∑ i ∈ range n, gc s i * Elt s x i + … = ∑ x ∈ range n, gc s x * ∑ i ∈ range n, gc s i * Elt s x i + gc s n * ∑ i ∈ range n, gc s i * Elt s n i + (gc s n * ∑ i ∈ range n, gc s i * Elt s n i + gc s n * (gc s n * Elt s n n)) -/ ring
end UB
end

end
section
open MeasureTheory Numerics Real Finset
noncomputable section
set_option maxHeartbeats 1000000
def cut (x : X3) := smoothTransition (2-∑ i, ‖x i‖^2)
lemma cutd : ContDiff ℝ (⊤:ℕ∞) cut := smoothTransition.contDiff.comp (contDiff_const.sub (ContDiff.sum fun i _ => (contDiff_apply ℝ Space i).norm_sq ℝ))
lemma cutc : HasCompactSupport cut := by
  refine .intro (isCompact_closedBall 0 2) fun x h => smoothTransition.zero_of_nonpos ?_
  --> x : X3;  h : x ∉ Metric.closedBall 0 2  ⊢ 2 - ∑ i, ‖x i‖ ^ 2 ≤ 0
  contrapose! h
  --> h : 0 < 2 - ∑ i, ‖x i‖ ^ 2  ⊢ x ∈ Metric.closedBall 0 2
  refine mem_closedBall_zero_iff.2 ((pi_norm_le_iff_of_nonneg (by norm_num)).2 fun i => ?_)
  --> i : Fin 3  ⊢ ‖x i‖ ≤ 2
  have : ‖x i‖^2 ≤ ∑ i, ‖x i‖^2 := single_le_sum (f:=fun i => ‖x i‖^2) (fun _ _ => sq_nonneg _) (mem_univ i)
  nlinarith
lemma almul {s f} (h : (Sys s).Allowed f) (g : ℝ → ℝ) : (Sys s).Allowed fun x => g (∑ i, ‖x i‖^2)*f x := by
  have a (x : X3) (i j) : ∑ k, ‖(x ∘ Equiv.swap i j) k‖^2 = ∑ k, ‖x k‖^2 := Equiv.sum_comp _ fun k => ‖x k‖^2
  have b (t x) : ‖rotateAboutZ t x‖^2 = ‖x‖^2 := by
    simp [EuclideanSpace.real_norm_sq_eq,rotateAboutZ,Fin.sum_univ_three]; /-> ⊢ (cos t * x.ofLp 0 - sin t * x.ofLp 1) ^ 2 + (sin t * x.ofLp 0 + cos t * x.ofLp 1) ^ 2 = x.ofLp 0 ^ 2 + x.ofLp 1 ^ 2 -/ linear_combination (x 0^2+x 1^2)*sin_sq_add_cos_sq t
  refine ⟨fun i j p q x => ?_,fun j p x => ?_,fun t x => ?_,fun x => ?_⟩
  --> i j : Fin 3;  p : i ≠ j;  q : ↑i < 2 ↔ ↑j < 2;  x : Fin 3 → Space
  --> ⊢ (fun x => g (∑ i, ‖x i‖ ^ 2) * f x) (x ∘ ⇑(Equiv.swap i j)) = -(fun x => g (∑ i, ‖x i‖ ^ 2) * f x) x
  · simp only [a,h.1 i j p q x,mul_neg]
  --> j : Fin 3;  p : 2 ≤ ↑j;  x : Fin 3 → Space
  --> ⊢ (fun x => g (∑ i, ‖x i‖ ^ 2) * f x) x = ∑ i with ↑i < 2, (fun x => g (∑ i, ‖x i‖ ^ 2) * f x) (x ∘ ⇑(Equiv.swap i j))
  · simp only [a,←mul_sum,←h.2.1 j p x]
  --> t : ℝ;  x : Fin 3 → Space
  --> ⊢ (fun x => g (∑ i, ‖x i‖ ^ 2) * f x) (rotateAboutZ t ∘ x) + (fun x => g (∑ i, ‖x i‖ ^ 2) * f x) (rotateAboutZ (-t) ∘ x) = 2 * cos (↑0 * t) * (fun x => g (∑ i, ‖x i‖ ^ 2) * f x) x
  · simp only [Function.comp_apply,b,←mul_add,h.2.2.1 t x]; /-> ⊢ g (∑ x_1, ‖x x_1‖ ^ 2) * (2 * cos (↑0 * t) * f x) = 2 * cos (↑0 * t) * (g (∑ x_1, ‖x x_1‖ ^ 2) * f x) -/ ring
  --> x : Fin 3 → Space
  --> ⊢ (fun x => g (∑ i, ‖x i‖ ^ 2) * f x) ((fun r => !₂[r.ofLp 0, -r.ofLp 1, r.ofLp 2]) ∘ x) = (1 - 2 * ↑s) * (fun x => g (∑ i, ‖x i‖ ^ 2) * f x) x
  · simp only [h.2.2.2 x]; simp [EuclideanSpace.real_norm_sq_eq,Fin.sum_univ_three]; /-> ⊢ g ((x 0).ofLp 0 ^ 2 + (x 0).ofLp 1 ^ 2 + (x 0).ofLp 2 ^ 2 + ((x 1).ofLp 0 ^ 2 + (x 1).ofLp 1 ^ 2 + (x 1).ofLp 2 ^ 2) + ((x 2).ofLp 0 ^ 2 + (x 2).ofLp 1 ^ 2 + (x 2).ofLp 2 ^ 2)) * ((1 - 2 * ↑s) * f x) = (1 - 2 * ↑s) * (g ((x 0).ofLp 0 ^ 2 + (x 0).ofLp 1 ^ 2 + (x 0).ofLp 2 ^ 2 + ((x 1).ofLp 0 ^ 2 + (x 1).ofLp 1 ^ 2 + (x 1).ofLp 2 ^ 2) + ((x 2).ofLp 0 ^ 2 + (x 2).ofLp 1 ^ 2 + (x 2).ofLp 2 ^ 2)) * f x) -/ ring
lemma Wnc : Continuous Wn := by have := WWc; unfold Wn; /-> this : Continuous WW  ⊢ Continuous fun x => 7 * WW (‖x - nuc 0‖ ^ 2) + WW (‖x - nuc 1‖ ^ 2) -/ fun_prop
lemma trial (w : Wok) {s f e} (h : (Sys s).Allowed f) (d : ContDiff ℝ (⊤:ℕ∞) f) (H : Integrable (fun x => f x^2) ∧ Integrable (fun x => ∑ i, ∑ k, fderiv ℝ f x (e9 i k)^2) ∧ ∫ x, (0.5000005*∑ i, ∑ k, fderiv ℝ f x (e9 i k)^2+(Wr x-∑ i, Wn (x i)-e)*f x^2) < 0) : ∃ g, (Sys s).IsState g ∧ (Sys s).energy g ≤ e+5.000108 := by
  let V (x : X3) := Wr x-∑ i, Wn (x i)-e
  have Vc : Continuous V := by have := WWc; unfold V Wr Wn; /-> this : Continuous WW  ⊢ Continuous fun x => WW (‖x 0 - x 1‖ ^ 2) + WW (‖x 0 - x 2‖ ^ 2) + WW (‖x 1 - x 2‖ ^ 2) - ∑ i, (7 * WW (‖x i - nuc 0‖ ^ 2) + WW (‖x i - nuc 1‖ ^ 2)) - e -/ fun_prop
  have Vb (x) : |V x| ≤ 24*WW 0+|e| := by
    have a (y : Space) := WW0 w (‖y‖^2)
    --> a : ∀ (y : Space), 0 ≤ WW (‖y‖ ^ 2)
    have b (y : Space) := WWa w (sq_nonneg ‖y‖)
    --> b : ∀ (y : Space), WW (‖y‖ ^ 2) ≤ WW 0
    have c (y) : 0≤Wn y ∧ Wn y≤8*WW 0 := by unfold Wn; /-> ⊢ 0 ≤ 7 * WW (‖y - nuc 0‖ ^ 2) + WW (‖y - nuc 1‖ ^ 2) ∧ 7 * WW (‖y - nuc 0‖ ^ 2) + WW (‖y - nuc 1‖ ^ 2) ≤ 8 * WW 0 -/ constructor <;> linarith [a (y-nuc 0),a (y-nuc 1),b (y-nuc 0),b (y-nuc 1)]
    simp only [V,Wr,Fin.sum_univ_three,abs_le]
    --> ⊢ -(24 * WW 0 + |e|) ≤ WW (‖x 0 - x 1‖ ^ 2) + WW (‖x 0 - x 2‖ ^ 2) + WW (‖x 1 - x 2‖ ^ 2) - (Wn (x 0) + Wn (x 1) + Wn (x 2)) - e ∧ WW (‖x 0 - x 1‖ ^ 2) + WW (‖x 0 - x 2‖ ^ 2) + WW (‖x 1 - x 2‖ ^ 2) - (Wn (x 0) + Wn (x 1) + Wn (x 2)) - e ≤ 24 * WW 0 + |e|
    constructor <;> linarith [c (x 0),c (x 1),c (x 2),a (x 0-x 1),a (x 0-x 2),a (x 1-x 2),b (x 0-x 1),b (x 0-x 2),b (x 1-x 2),le_abs_self e,neg_abs_le e]
  have c1 := cutd.continuous
  --> c1 : Continuous cut
  have c2 := cutd.continuous_fderiv (by simp)
  --> c2 : Continuous (fderiv ℝ cut)
  have c3 := d.continuous
  --> c3 : Continuous f
  have c4 := d.continuous_fderiv (by simp)
  --> c4 : Continuous (fderiv ℝ f)
  obtain ⟨C,hC⟩ := (cutc.fderiv ℝ).exists_bound_of_continuous c2
  --> C : ℝ;  hC : ∀ (x : X3), ‖fderiv ℝ cut x‖ ≤ C
  let F (t : ℝ) (x : X3) := 0.5000005*∑ i, ∑ k, (cut (t•x)*fderiv ℝ f x (e9 i k)+t*fderiv ℝ cut (t•x) (e9 i k)*f x)^2+V x*(cut (t•x)*f x)^2
  have K : ContinuousAt (fun t => ∫ x, F t x) 0 := by
    refine continuousAt_of_dominated (.of_forall fun t => Continuous.aestronglyMeasurable (by unfold F; fun_prop)) ?_ ((H.2.1.const_mul 1.000001).add (H.1.const_mul (9.000009*C^2+(24*WW 0+|e|)))) (.of_forall fun x => Continuous.continuousAt (by unfold F; /-> x : X3  ⊢ Continuous fun x_1 => 0.5000005 * ∑ i, ∑ k, (cut (x_1 • x) * (fderiv ℝ f x) (e9 i k) + x_1 * (fderiv ℝ cut (x_1 • x)) (e9 i k) * f x) ^ 2 + V x * (cut (x_1 • x) * f x) ^ 2 -/ fun_prop))
    --> ⊢ ∀ᶠ (x : ℝ) in nhds 0, ∀ᵐ (a : X3), ‖F x a‖ ≤ ((fun x => 1.000001 * ∑ i, ∑ k, (fderiv ℝ f x) (e9 i k) ^ 2) + fun x => (9.000009 * C ^ 2 + (24 * WW 0 + |e|)) * f x ^ 2) a
    filter_upwards [Icc_mem_nhds (show (-1:ℝ)<0 by simp) one_pos] with t ht
    --> t : ℝ;  ht : t ∈ Set.Icc (-1) 1  ⊢ ∀ᵐ (a : X3), ‖F t a‖ ≤ …
    refine .of_forall fun x => ?_
    --> x : X3  ⊢ ‖F t x‖ ≤ … x
    have a (y : ℝ) : (cut (t•x)*y)^2 ≤ y^2 := by
      rw [mul_pow]; /-> ⊢ cut (t • x) ^ 2 * y ^ 2 ≤ y ^ 2 -/ exact mul_le_of_le_one_left (sq_nonneg _) (pow_le_one₀ (smoothTransition.nonneg _) (smoothTransition.le_one _))
    have b (i k) : (cut (t•x)*fderiv ℝ f x (e9 i k)+t*fderiv ℝ cut (t•x) (e9 i k)*f x)^2 ≤ 2*fderiv ℝ f x (e9 i k)^2+2*(C^2*f x^2) := by
      have p : |fderiv ℝ cut (t•x) (e9 i k)| ≤ C := by simpa [e9,e3,Pi.norm_single] using ContinuousLinearMap.le_of_opNorm_le _ (hC (t•x)) (e9 i k)
      have q : (t*fderiv ℝ cut (t•x) (e9 i k)*f x)^2 ≤ C^2*f x^2 := by
        rw [mul_pow,←sq_abs,abs_mul]; gcongr; /-> ⊢ |t| * |(fderiv ℝ cut (t • x)) (e9 i k)| ≤ C -/ exact (mul_le_of_le_one_left (abs_nonneg _) (abs_le.2 ht)).trans p
      exact add_sq_le.trans (by linarith [a (fderiv ℝ f x (e9 i k))])
    have b := sum_le_sum fun i (_ : i ∈ univ) => sum_le_sum fun k (_ : k ∈ univ) => b i k
    --> b : ∑ i, ∑ i_1, (cut (t • x) * (fderiv ℝ f x) (e9 i i_1) + t * (fderiv ℝ cut (t • x)) (e9 i i_1) * f x) ^ 2 ≤ ∑ i, ∑ i_1, (2 * (fderiv ℝ f x) (e9 i i_1) ^ 2 + 2 * (C ^ 2 * f x ^ 2))
    refine (abs_add_le _ _).trans ?_
    --> ⊢ |0.5000005 * ∑ i, ∑ k, (cut (t • x) * (fderiv ℝ f x) (e9 i k) + t * (fderiv ℝ cut (t • x)) (e9 i k) * f x) ^ 2| + |V x * (cut (t • x) * f x) ^ 2| ≤ …
    rw [abs_of_nonneg (by positivity),abs_mul,abs_sq]
    --> ⊢ … + |V x| * (cut (t • x) * f x) ^ 2 ≤ …
    have := mul_le_mul (Vb x) (a (f x)) (sq_nonneg _) ((abs_nonneg _).trans (Vb x))
    --> this : |V x| * (cut (t • x) * f x) ^ 2 ≤ (24 * WW 0 + |e|) * f x ^ 2
    simp only [Fin.sum_univ_three,Pi.add_apply] at b ⊢; linarith
  obtain ⟨t,t0,ht⟩ := (K.eventually (gt_mem_nhds (show ∫ x, F 0 x < 0 by simpa [F,V,show cut 0=1 from smoothTransition.one_of_one_le (by simp)] using H.2.2))).exists_gt
  --> t : ℝ;  t0 : 0 < t;  ht : ∫ (x : X3), F t x < 0
  have cs : HasCompactSupport fun x : X3 => cut (t•x)*f x := (cutc.comp_smul t0.ne').mul_right
  have E (c : ℝ) (x) : 0.5000005*∑ i, ∑ k, fderiv ℝ (fun x => c*(cut (t•x)*f x)) x (e9 i k)^2+V x*(c*(cut (t•x)*f x))^2 = c^2*F t x := by
    have : HasFDerivAt (fun x => c*(cut (t•x)*f x)) _ x := (((cutd.differentiable (by simp) (t•x)).hasFDerivAt.comp x ((hasFDerivAt_id x).const_smul t)).mul (d.differentiable (by simp) x).hasFDerivAt).const_mul c
    --> this : HasFDerivAt (fun x => c * (cut (t • x) * f x)) (c • ((cut ∘ HSMul.hSMul t) x • fderiv ℝ f x + f x • fderiv ℝ cut (t • x) ∘SL (t • ContinuousLinearMap.id ℝ X3))) x
    rw [this.fderiv]; simp [F,Fin.sum_univ_three]; ring
  have N : 0<∫ x, (cut (t•x)*f x)^2 := by
    obtain ⟨x,hx⟩ : ∃ x, cut (t•x)*f x ≠ 0 := by
      by_contra! z
      --> z : ∀ (x : X3), cut (t • x) * f x = 0  ⊢ False
      have this (x) : F t x=0 := by simpa [z] using (E 1 x).symm
      simp [this] at ht
    exact integral_pos_of_integrable_nonneg_nonzero (x:=x) (by fun_prop) (csInt cs (by fun_prop) fun x a _ => by rw [a]; simp) (fun _ => sq_nonneg _) (pow_ne_zero _ hx)
  let c := (√(∫ x, (cut (t•x)*f x)^2))⁻¹
  have S : (Sys s).IsState fun x => c*(cut (t•x)*f x) := by
    refine ⟨by have := cutd; fun_prop,cs.mul_left,?_,?_⟩
    --> ⊢ (Sys s).Allowed fun x => c * (cut (t • x) * f x)
    · simpa [cut,norm_smul,mul_pow,←mul_sum,mul_assoc] using almul h fun r => c*smoothTransition (2-t^2*r)
    --> ⊢ ∫ (x : Fin 3 → Space), (fun x => c * (cut (t • x) * f x)) x ^ 2 = 1
    · simp only [mul_pow c,integral_const_mul]; /-> ⊢ c ^ 2 * ∫ (a : Fin 3 → Space), (cut (t • a) * f a) ^ 2 = 1 -/ rw [inv_pow,sq_sqrt N.le,inv_mul_cancel₀ N.ne']
  refine ⟨_,S,((ener w S).2.2 e).trans ?_⟩
  --> ⊢ e + 5.000108 + ∫ (x : Fin 3 → Space), 0.5000005 * ∑ i, ∑ k, (fderiv ℝ (fun x => c * (cut (t • x) * f x)) x) (e9 i k) ^ 2 + (Wr x - ∑ i, Wn (x i) - e) * (c * (cut (t • x) * f x)) ^ 2 ≤ e + 5.000108
  simp only [V] at E
  --> E : ∀ (c : ℝ) (x : X3), … + (Wr x - ∑ i, Wn (x i) - e) * (c * (cut (t • x) * f x)) ^ 2 = c ^ 2 * F t x
  simp only [E,integral_const_mul]
  --> ⊢ e + 5.000108 + c ^ 2 * ∫ (a : Fin 3 → Space), F t a ≤ e + 5.000108
  exact add_le_of_nonpos_right (mul_nonpos_of_nonneg_of_nonpos (sq_nonneg _) ht.le)
end

end
section
open MeasureTheory Numerics Real Finset
noncomputable section
set_option maxHeartbeats 1000000
namespace UB
def hh (s t : ℕ) (a b c : Space) := tg s t ![a,b,c]
lemma GGe (A b x) : GG A b x = rexp (2*∑ i, b i*x i 2-∑ i, ∑ j, A i j*(x i 0*x j 0+x i 1*x j 1+x i 2*x j 2)) := by
  simp [GG,G,←exp_add,cx,dotProduct,Matrix.mulVec,Fin.sum_univ_three]; ring
lemma tfp (s x) : tf s x = ∑ n ∈ range (NE s), ec s n*(hh s (4*n) (x 0) (x 1) (x 2)+hh s (4*n) (x 2) (x 1) (x 0)-hh s (4*n) (x 1) (x 0) (x 2)-hh s (4*n) (x 2) (x 0) (x 1)) := by
  unfold tf
  --> ⊢ ∑ t ∈ range (4 * NE s), gc s t * tg s t x = …
  induction NE s with
  --> ⊢ ∑ t ∈ range (4 * 0), gc s t * tg s t x = ∑ n ∈ range 0, …
  | zero => simp
  | succ n ih =>
    --> n : ℕ
    --> ih : ∑ t ∈ range (4 * n), gc s t * tg s t x = ∑ n ∈ range n, ec s n * (hh s (4 * n) (x 0) (x 1) (x 2) + hh s (4 * n) (x 2) (x 1) (x 0) - hh s (4 * n) (x 1) (x 0) (x 2) - hh s (4 * n) (x 2) (x 0) (x 1))
    --> ⊢ ∑ t ∈ range (4 * (n + 1)), gc s t * tg s t x = ∑ n ∈ range (n + 1), …
    have d (k) : (4*n+k)/4=n+k/4 := by omega
    have : tg s (4*n) x = hh s (4*n) (x 0) (x 1) (x 2) ∧ tg s (4*n+1) x = hh s (4*n) (x 2) (x 1) (x 0) ∧ tg s (4*n+2) x = hh s (4*n) (x 1) (x 0) (x 2) ∧ tg s (4*n+3) x = hh s (4*n) (x 2) (x 0) (x 1) := by
      simp only [hh,tg,GGe,tpe]
      refine ⟨?_,?_,?_,?_⟩ <;> refine congrArg₂ (fun a b => a*rexp b) ?_ ?_ <;> simp [gn,tA,tb,gA,gb,pm,d,Fin.sum_univ_three] <;> ring
    rw [Nat.mul_succ,sum_range_add,ih]; simp [sum_range_succ,this,gc,d]; /-> ⊢ ec s n * hh s (4 * n) (x 0) (x 1) (x 2) + ec s n * hh s (4 * n) (x 2) (x 1) (x 0) + -(ec s n * hh s (4 * n) (x 1) (x 0) (x 2)) + -(ec s n * hh s (4 * n) (x 2) (x 0) (x 1)) = … -/ ring
lemma upper (w : Wok) {s} (hs : s<2) (U : Up s) : ∃ g, (Sys s).IsState g ∧ (Sys s).energy g ≤ Eu s+5.000108 := by
  refine trial w ⟨fun i j p q x => ?_,fun j p x => ?_,fun t x => ?_,fun x => ?_⟩ (tfd s) (tfe w hs U)
  --> i j : Fin 3;  p : i ≠ j;  q : ↑i < 2 ↔ ↑j < 2;  x : Fin 3 → Space
  --> ⊢ tf s (x ∘ ⇑(Equiv.swap i j)) = -tf s x
  · simp only [tfp,←sum_neg_distrib]; refine sum_congr rfl fun n _ => ?_
    --> n : ℕ;  x✝ : n ∈ range (NE s)  ⊢ (long)
    fin_cases i <;> fin_cases j <;> simp at p q <;> simp [Equiv.swap_apply_def] <;> ring
  --> j : Fin 3;  p : 2 ≤ ↑j;  x : Fin 3 → Space  ⊢ tf s x = ∑ i with ↑i < 2, tf s (x ∘ ⇑(Equiv.swap i j))
  · obtain rfl : j=2 := by omega
    --> ⊢ tf s x = ∑ i with ↑i < 2, tf s (x ∘ ⇑(Equiv.swap i 2))
    simp only [tfp]; rw [sum_comm]; refine sum_congr rfl fun n _ => ?_
    --> n : ℕ;  x✝ : n ∈ range (NE s)  ⊢ (long)
    rw [sum_filter,Fin.sum_univ_three]; simp [Equiv.swap_apply_def]; ring
  --> t : ℝ;  x : Fin 3 → Space
  --> ⊢ tf s (rotateAboutZ t ∘ x) + tf s (rotateAboutZ (-t) ∘ x) = 2 * cos (↑0 * t) * tf s x
  · have this (t) : tf s (rotateAboutZ t ∘ x) = tf s x := by
      have a (u v : Space) : rotateAboutZ t u 0*rotateAboutZ t v 0+rotateAboutZ t u 1*rotateAboutZ t v 1 = u 0*v 0+u 1*v 1 := by
        simp [rotateAboutZ]; /-> ⊢ (cos t * u.ofLp 0 - sin t * u.ofLp 1) * (cos t * v.ofLp 0 - sin t * v.ofLp 1) + (sin t * u.ofLp 0 + cos t * u.ofLp 1) * (sin t * v.ofLp 0 + cos t * v.ofLp 1) = … -/ linear_combination (u 0*v 0+u 1*v 1)*sin_sq_add_cos_sq t
      have b (u v : Space) : rotateAboutZ t u 0*rotateAboutZ t v 1-rotateAboutZ t v 0*rotateAboutZ t u 1 = u 0*v 1-v 0*u 1 := by
        simp [rotateAboutZ]; /-> ⊢ (cos t * u.ofLp 0 - sin t * u.ofLp 1) * (sin t * v.ofLp 0 + cos t * v.ofLp 1) - (cos t * v.ofLp 0 - sin t * v.ofLp 1) * (sin t * u.ofLp 0 + cos t * u.ofLp 1) = … -/ linear_combination (u 0*v 1-v 0*u 1)*sin_sq_add_cos_sq t
      have c (u) : rotateAboutZ t u 2=u 2 := rfl
      simp only [tf,tg,tpe,GGe,Function.comp_apply,a,b,c]
    simp [this,two_mul]
  --> x : Fin 3 → Space  ⊢ tf s ((fun r => !₂[r.ofLp 0, -r.ofLp 1, r.ofLp 2]) ∘ x) = (1 - 2 * ↑s) * tf s x
  · simp only [tf,mul_sum]; refine sum_congr rfl fun n _ => ?_
    --> n : ℕ;  x✝ : n ∈ range (4 * NE s)
    --> ⊢ gc s n * tg s n ((fun r => !₂[r.ofLp 0, -r.ofLp 1, r.ofLp 2]) ∘ x) = (1 - 2 * ↑s) * (gc s n * tg s n x)
    have a (A b) : GG A b ((fun r : Space => !₂[r 0,-r 1,r 2]) ∘ x) = GG A b x := by simp [GGe]
    have b : tp s n ((fun r : Space => !₂[r 0,-r 1,r 2]) ∘ x) = (1-2*s)*tp s n x := by
      interval_cases s <;> simp [tpe,show ∀ i, gn 0 n i=0 by simp [gn]]; /-> hs : 1 < 2;  U : Up 1;  x✝ : n ∈ range (4 * NE 1)  ⊢ (long) -/ ring
    rw [tg,tg,a,b]; /-> ⊢ gc s n * ((1 - 2 * ↑s) * tp s n x * GG (tA s n) (tb s n) x) = (1 - 2 * ↑s) * (gc s n * (tp s n x * GG (tA s n) (tb s n) x)) -/ ring
end UB
end

end
section
open MeasureTheory Numerics Real Finset
noncomputable section
set_option maxHeartbeats 1000000
lemma sturm {V H : Type*} [AddCommGroup V] [Module ℝ V] [NormedAddCommGroup H] [InnerProductSpace ℝ H] [CompleteSpace H]
 (J : V →ₗ[ℝ] H) (a : V →ₗ[ℝ] V →ₗ[ℝ] ℝ) (sy : ∀ u v, a u v=a v u) (po : ∀ u, 0≤a u u)
 (S : ℕ → Submodule ℝ V) (mo : Monotone S) (fd : ∀ n, FiniteDimensional ℝ (S n)) (l : ℕ → ℝ) (l0 : ∀ n, 0≤l n) (l1 : ∀ n, l n≤l (n+1))
 (tri : ∀ n, ∀ f ∈ S (n+1), ∃ g ∈ S n, ∀ u, a u f=l n*inner ℝ (J u) (J f)+inner ℝ (J u) (J g))
 (de : ∀ h, (∀ n, ∀ f ∈ S n, inner ℝ h (J f)=0) → h=0) (N u) (o : ∀ f ∈ S N, inner ℝ (J u) (J f)=0) : l N*‖J u‖^2 ≤ a u u := by
  have key : ∀ d N u, (∀ f ∈ S N, inner ℝ (J u) (J f)=0) → ∀ f ∈ S (N+d), l N*(2*inner ℝ (J u) (J f)-‖J f‖^2) ≤ a u u := by
    intro d
    --> d : ℕ  ⊢ ∀ (N : ℕ) (u : V), …
    induction d with
    --> ⊢ ∀ (N : ℕ) (u : V), … → ∀ f ∈ S (N + 0), …
    | zero => intro N u o f hf; rw [o f hf]; /-> o✝ : ∀ f ∈ S N✝, inner ℝ (J u✝) (J f) = 0;  f : V;  hf : f ∈ S (N + 0)  ⊢ l N * (2 * 0 - ‖J f‖ ^ 2) ≤ (a u) u -/ nlinarith [po u,mul_nonneg (l0 N) (sq_nonneg ‖J f‖)]
    | succ d ih =>
      --> ih : ∀ (N : ℕ) (u : V), (∀ f ∈ S N, inner ℝ (J u) (J f) = 0) → ∀ f ∈ S (N + d), l N * (2 * inner ℝ (J u) (J f) - ‖J f‖ ^ 2) ≤ (a u) u
      --> ⊢ ∀ (N : ℕ) (u : V), … → ∀ f ∈ S (N + (d + 1)), …
      intro N u o f hf
      --> o✝ : ∀ f ∈ S N✝, inner ℝ (J u✝) (J f) = 0;  f : V;  hf : f ∈ S (N + (d + 1))
      obtain ⟨_,⟨p,hp,rfl⟩,q⟩ := Submodule.HasOrthogonalProjection.exists_orthogonal (K:=(S (N+1)).map J) (J u)
      --> p : V;  hp : p ∈ ↑(S (N + 1));  q : J u - J p ∈ (Submodule.map J (S (N + 1)))ᗮ
      obtain ⟨w,rfl⟩ : ∃ w, u=w+p := ⟨u-p,by simp⟩
      --> ⊢ l N * (2 * inner ℝ (J (w + p)) (J f) - ‖J f‖ ^ 2) ≤ (a (w + p)) (w + p)
      have ow : ∀ f ∈ S (N+1), inner ℝ (J w) (J f)=0 := fun f h => by
        --> hf : f✝ ∈ S (N + (d + 1));  h : f ∈ S (N + 1)  ⊢ inner ℝ (J w) (J f) = 0
        rw [real_inner_comm]; /-> ⊢ inner ℝ (J f) (J w) = 0 -/ simpa using q _ ⟨f,h,rfl⟩
      obtain ⟨g,hg,t⟩ := tri N p hp
      --> g : V;  hg : g ∈ S N;  t : ∀ (u : V), (a u) p = l N * inner ℝ (J u) (J p) + inner ℝ (J u) (J g)
      have h1 := ow p hp
      --> h1 : inner ℝ (J w) (J p) = 0
      have h2 := ow g (mo (by omega) hg)
      --> h2 : inner ℝ (J w) (J g) = 0
      have h3 := o g hg
      --> h3 : inner ℝ (J (w + p)) (J g) = 0
      simp only [map_add,inner_add_left,h2,zero_add] at h3
      --> h3 : inner ℝ (J p) (J g) = 0
      have h4 := ih (N+1) w ow (f-p) (sub_mem (mo (by omega) hf) (mo (by omega) hp))
      --> h4 : l (N + 1) * (2 * inner ℝ (J w) (J (f - p)) - ‖J (f - p)‖ ^ 2) ≤ (a w) w
      have h5 : l N*(2*inner ℝ (J w) (J (f-p))-‖J (f-p)‖^2) ≤ a w w := by
        rcases le_total 0 (2*inner ℝ (J w) (J (f-p))-‖J (f-p)‖^2) with h|h
        --> h : 0 ≤ 2 * inner ℝ (J w) (J (f - p)) - ‖J (f - p)‖ ^ 2
        · exact (mul_le_mul_of_nonneg_right (l1 N) h).trans h4
        --> h : 2 * inner ℝ (J w) (J (f - p)) - ‖J (f - p)‖ ^ 2 ≤ 0
        · exact (mul_nonpos_of_nonneg_of_nonpos (l0 N) h).trans (po w)
      simp only [map_sub,inner_sub_right,norm_sub_sq_real,h1,real_inner_comm (J p) (J f)] at h5
      --> h5 : l N * (2 * (inner ℝ (J w) (J f) - 0) - (‖J f‖ ^ 2 - 2 * inner ℝ (J p) (J f) + ‖J p‖ ^ 2)) ≤ (a w) w
      simp only [map_add,LinearMap.add_apply,sy p w,t,h1,h2,h3,inner_add_left,real_inner_self_eq_norm_sq]
      --> ⊢ l N * (2 * (inner ℝ (J w) (J f) + inner ℝ (J p) (J f)) - ‖J f‖ ^ 2) ≤ (a w) w + (l N * 0 + 0) + (l N * 0 + 0 + (l N * ‖J p‖ ^ 2 + 0))
      linarith
  have D : Dense ((⨆ n, (S n).map J : Submodule ℝ H) : Set H) := by
    rw [Submodule.dense_iff_topologicalClosure_eq_top,Submodule.topologicalClosure_eq_top_iff,Submodule.eq_bot_iff]
    --> ⊢ ∀ x ∈ (⨆ n, Submodule.map J (S n))ᗮ, x = 0
    refine fun h k => de h fun n f hf => ?_
    --> h : H;  k : h ∈ (⨆ n, Submodule.map J (S n))ᗮ;  n : ℕ;  f : V;  hf : f ∈ S n  ⊢ inner ℝ h (J f) = 0
    rw [real_inner_comm]; /-> ⊢ inner ℝ (J f) h = 0 -/ exact k _ (Submodule.mem_iSup_of_mem n ⟨f,hf,rfl⟩)
  have := D.induction (P:=fun h => l N*(2*inner ℝ (J u) h-‖h‖^2) ≤ a u u) (fun h k => by
    --> h : H;  k : h ∈ ↑(⨆ n, Submodule.map J (S n))  ⊢ l N * (2 * inner ℝ (J u) h - ‖h‖ ^ 2) ≤ (a u) u
    obtain ⟨n,f,hf,rfl⟩ := (Submodule.mem_iSup_of_directed (fun n => (S n).map J) (Monotone.directed_le fun _ _ h => Submodule.map_mono (mo h))).1 k
    --> n : ℕ;  f : V;  hf : f ∈ ↑(S n);  k : J f ∈ ↑(⨆ n, Submodule.map J (S n))
    --> ⊢ l N * (2 * inner ℝ (J u) (J f) - ‖J f‖ ^ 2) ≤ (a u) u
    exact key n N u o f (mo (by omega) hf)) (isClosed_le (by fun_prop) (by fun_prop)) (J u)
  --> this : l N * (2 * inner ℝ (J u) (J u) - ‖J u‖ ^ 2) ≤ (a u) u
  simp only [real_inner_self_eq_norm_sq] at this
  --> this : l N * (2 * ‖J u‖ ^ 2 - ‖J u‖ ^ 2) ≤ (a u) u
  linarith
open ProbabilityTheory in
lemma momU (μ ν : Measure (EuclideanSpace ℝ (Fin 3))) [IsFiniteMeasure μ] [IsFiniteMeasure ν] {e : ℝ} (p : 0<e)
 (a : Integrable (fun x => rexp (e*‖x‖)) μ) (b : Integrable (fun x => rexp (e*‖x‖)) ν)
 (h : ∀ t (n : ℕ), ∫ x, inner ℝ x t^n ∂μ=∫ x, inner ℝ x t^n ∂ν) : μ=ν := by
  refine Measure.ext_of_charFun (funext fun t => ?_)
  --> t : EuclideanSpace ℝ (Fin 3)  ⊢ charFun μ t = charFun ν t
  let X := fun x => inner ℝ x t
  have z : ∀ μ : Measure (EuclideanSpace ℝ (Fin 3)), Integrable (fun x => rexp (e*‖x‖)) μ → (0:ℂ).re ∈ interior (integrableExpSet X μ) := fun μ a => by
    --> a✝ : Integrable (fun x => rexp (e * ‖x‖)) μ✝
    --> h : ∀ (t : EuclideanSpace ℝ (Fin 3)) (n : ℕ), ∫ (x : EuclideanSpace ℝ (Fin 3)), inner ℝ x t ^ n ∂μ✝ = …
    --> ⊢ Complex.re 0 ∈ interior (integrableExpSet X μ)
    rw [mem_interior_iff_mem_nhds]
    --> ⊢ integrableExpSet X μ ∈ nhds (Complex.re 0)
    have : ∀ᶠ s : ℝ in nhds (0:ℂ).re, ‖s•t‖<e := ContinuousAt.eventually_lt (by fun_prop) (by fun_prop) (by simpa)
    filter_upwards [this] with s hs
    --> s : ℝ;  hs : ‖s • t‖ < e  ⊢ s ∈ integrableExpSet X μ
    refine a.mono' (Continuous.aestronglyMeasurable (by fun_prop)) (.of_forall fun x => ?_)
    --> x : EuclideanSpace ℝ (Fin 3)  ⊢ ‖rexp (s * X x)‖ ≤ rexp (e * ‖x‖)
    have := real_inner_le_norm x (s•t)
    --> this : inner ℝ x (s • t) ≤ ‖x‖ * ‖s • t‖
    rw [inner_smul_right] at this
    --> this : s * inner ℝ x t ≤ ‖x‖ * ‖s • t‖
    simp only [norm_eq_abs,abs_exp,exp_le_exp,X]; /-> ⊢ s * inner ℝ x t ≤ e * ‖x‖ -/ nlinarith [norm_nonneg x]
  have a := z μ a
  --> a : Complex.re 0 ∈ interior (integrableExpSet X μ)
  have b := z ν b
  --> b : Complex.re 0 ∈ interior (integrableExpSet X ν)
  have A := analyticAt_complexMGF a
  --> A : AnalyticAt ℂ (complexMGF X μ) 0
  have B := analyticAt_complexMGF b
  --> B : AnalyticAt ℂ (complexMGF X ν) 0
  have d : ∀ n, iteratedDeriv n (complexMGF X μ) 0=iteratedDeriv n (complexMGF X ν) 0 := fun n => by
    --> n : ℕ  ⊢ iteratedDeriv n (complexMGF X μ) 0 = iteratedDeriv n (complexMGF X ν) 0
    rw [iteratedDeriv_complexMGF a,iteratedDeriv_complexMGF b]
    --> ⊢ ∫ (x : EuclideanSpace ℝ (Fin 3)), (fun ω => ↑(X ω) ^ n * Complex.exp (0 * ↑(X ω))) x ∂μ = ∫ (x : EuclideanSpace ℝ (Fin 3)), (fun ω => ↑(X ω) ^ n * Complex.exp (0 * ↑(X ω))) x ∂ν
    simp only [zero_mul,Complex.exp_zero,mul_one,←Complex.ofReal_pow,integral_complex_ofReal,X,h]
  have ev : complexMGF X μ =ᶠ[nhds 0] complexMGF X ν := by
    have := A.hasFPowerSeriesAt.sub B.hasFPowerSeriesAt
    --> this : HasFPowerSeriesAt (complexMGF X μ - complexMGF X ν) ((FormalMultilinearSeries.ofScalars ℂ fun n => iteratedDeriv n (complexMGF X μ) 0 / ↑n.factorial) - FormalMultilinearSeries.ofScalars ℂ fun n => iteratedDeriv n (complexMGF X ν) 0 / ↑n.factorial) 0
    simp only [d,sub_self] at this
    --> this : HasFPowerSeriesAt (complexMGF X μ - complexMGF X ν) 0 0
    exact this.eventually_eq_zero.mono fun x h => sub_eq_zero.1 h
  have := AnalyticOnNhd.eqOn_of_preconnected_of_eventuallyEq (𝕜:=ℂ) (U:=Complex.reLm ⁻¹' (interior (integrableExpSet X μ) ∩ interior (integrableExpSet X ν)))
    (fun z h => analyticAt_complexMGF h.1) (fun z h => analyticAt_complexMGF h.2)
    ((convex_integrableExpSet.interior.inter convex_integrableExpSet.interior).linear_preimage _).isPreconnected (z₀:=0) ⟨a,b⟩ ev (x:=Complex.I) ⟨a,b⟩
  --> this : complexMGF X μ Complex.I = complexMGF X ν Complex.I
  simpa [complexMGF,charFun,X,mul_comm] using this
lemma momZ (f : EuclideanSpace ℝ (Fin 3) → ℝ) (m : Measurable f) {e : ℝ} (p : 0<e) (a : Integrable fun x => f x*rexp (e*‖x‖))
 (h : ∀ t (n : ℕ), Integrable (fun x => f x*inner ℝ x t^n) ∧ ∫ x, f x*inner ℝ x t^n=0) : ∀ᵐ x, f x=0 := by
  have i : Integrable f := by simpa using (h 0 0).1
  have P : ∀ f g : EuclideanSpace ℝ (Fin 3) → ℝ, Measurable f → Integrable (fun x => f x*g x) → Integrable (fun x => (ENNReal.ofReal (f x)).toReal•g x) := fun f g m i => by
    --> m✝ : Measurable f✝;  a : Integrable (fun x => f✝ x * rexp (e * ‖x‖)) volume
    --> h : ∀ (t : EuclideanSpace ℝ (Fin 3)) (n : ℕ), Integrable (fun x => f✝ x * inner ℝ x t ^ n) volume ∧ ∫ (x : EuclideanSpace ℝ (Fin 3)), f✝ x * inner ℝ x t ^ n = 0
    --> i✝ : Integrable f✝ volume;  g : EuclideanSpace ℝ (Fin 3) → ℝ
    --> i : Integrable (fun x => f x * g x) volume
    --> ⊢ Integrable (fun x => (ENNReal.ofReal (f x)).toReal • g x) volume
    refine (i.indicator (measurableSet_le (measurable_const (a:=0)) m)).congr (.of_forall fun x => ?_)
    --> x : EuclideanSpace ℝ (Fin 3)
    --> ⊢ {a | 0 ≤ f a}.indicator (fun x => f x * g x) x = (fun x => (ENNReal.ofReal (f x)).toReal • g x) x
    by_cases h : 0≤f x
    --> h : 0 ≤ f x
    · simp [h]
    --> h : ¬0 ≤ f x
    · simp [h,ENNReal.ofReal_of_nonpos (not_le.1 h).le]
  have m' : Measurable fun x => -f x := m.neg
  have Q := fun g (i : Integrable (fun x => f x*g x)) => P _ g m' (by simp only [neg_mul]; /-> g : EuclideanSpace ℝ (Fin 3) → ℝ;  i : Integrable (fun x => f x * g x) volume  ⊢ Integrable (fun x => -(f x * g x)) volume -/ exact i.neg)
  --> Q : ∀ (g : EuclideanSpace ℝ (Fin 3) → ℝ), Integrable (fun x => f x * g x) volume → Integrable (fun x => (ENNReal.ofReal (-f x)).toReal • g x) volume
  have := isFiniteMeasure_withDensity_ofReal i.2
  --> this : IsFiniteMeasure (volume.withDensity fun x => ENNReal.ofReal (f x))
  have := isFiniteMeasure_withDensity_ofReal (f:=fun x => -f x) i.neg.2
  --> this : IsFiniteMeasure (volume.withDensity fun x => ENNReal.ofReal (-f x))
  have := momU (volume.withDensity fun x => .ofReal (f x)) (volume.withDensity fun x => .ofReal (-f x)) p
    ((integrable_withDensity_iff_integrable_smul' m.ennreal_ofReal (by simp)).2 (P _ _ m a))
    ((integrable_withDensity_iff_integrable_smul' m'.ennreal_ofReal (by simp)).2 (Q _ a)) fun t n => by
      --> t : EuclideanSpace ℝ (Fin 3);  n : ℕ
      --> ⊢ (∫ (x : EuclideanSpace ℝ (Fin 3)), inner ℝ x t ^ n ∂volume.withDensity fun x => ENNReal.ofReal (f x)) = ∫ (x : EuclideanSpace ℝ (Fin 3)), inner ℝ x t ^ n ∂volume.withDensity fun x => ENNReal.ofReal (-f x)
      rw [integral_withDensity_eq_integral_toReal_smul m.ennreal_ofReal (by simp),integral_withDensity_eq_integral_toReal_smul m'.ennreal_ofReal (by simp),←sub_eq_zero,←integral_sub (P _ _ m (h t n).1) (Q _ (h t n).1)]
      --> ⊢ ∫ (a : EuclideanSpace ℝ (Fin 3)), (ENNReal.ofReal (f a)).toReal • inner ℝ a t ^ n - (ENNReal.ofReal (-f a)).toReal • inner ℝ a t ^ n ∂volume = 0
      simpa [ENNReal.toReal_ofReal',←sub_mul] using (h t n).2
  --> this : (volume.withDensity fun x => ENNReal.ofReal (f x)) = volume.withDensity fun x => ENNReal.ofReal (-f x)
  rw [withDensity_eq_iff_of_sigmaFinite m.ennreal_ofReal.aemeasurable m'.ennreal_ofReal.aemeasurable] at this
  --> this : (fun x => ENNReal.ofReal (f x)) =ᵐ[volume] fun x => ENNReal.ofReal (-f x)
  filter_upwards [this] with x h
  --> x : EuclideanSpace ℝ (Fin 3);  h : ENNReal.ofReal (f x) = ENNReal.ofReal (-f x)
  have := congrArg ENNReal.toReal h
  --> this : (ENNReal.ofReal (f x)).toReal = (ENNReal.ofReal (-f x)).toReal
  simp only [ENNReal.toReal_ofReal'] at this
  --> this : max (f x) 0 = max (-f x) 0
  grind
end

end
section
open MeasureTheory Numerics Real Finset
noncomputable section
set_option maxHeartbeats 1000000
section
variable {K : Type*} [RCLike K] {f g : Space → K}
def Gr (e : ℝ) (f : Space → K) := Measurable f ∧ f =O[⊤] fun x => rexp (e*‖x‖)
lemma Gr.of {e} (m : Measurable f) (C) (h : ∀ x, ‖f x‖≤C*rexp (e*‖x‖)) : Gr e f := ⟨m,Asymptotics.isBigO_top.2 ⟨C,by simpa using h⟩⟩
lemma Gr.mono {a b} (h : Gr a f) (l : a≤b) : Gr b f := ⟨h.1,h.2.trans (Asymptotics.isBigO_of_le _ fun x => by simp only [norm_eq_abs,abs_exp]; /-> ⊢ rexp (a * ‖x‖) ≤ rexp (b * ‖x‖) -/ gcongr)⟩
lemma Gr.add {a} (h : Gr a f) (k : Gr a g) : Gr a fun x => f x+g x := ⟨h.1.add k.1,h.2.add k.2⟩
lemma Gr.mul {a b} (h : Gr a f) (k : Gr b g) : Gr (a+b) fun x => f x*g x := ⟨h.1.mul k.1,by simpa only [add_mul,exp_add] using h.2.mul k.2⟩
@[fun_prop] def Bd (f : Space → K) := ∀ e>0, Gr e f
def Dec (f : Space → K) := ∃ e<0, Gr e f
lemma Bd.lin (m : Measurable f) (C : ℝ) (p : 0≤C) (h : ∀ x, ‖f x‖≤C+‖x‖) : Bd f := fun e q => .of m (C+1/e) fun x => by
  --> ⊢ ‖f x‖ ≤ (C + 1 / e) * rexp (e * ‖x‖)
  have a : 1≤rexp (e*‖x‖) := one_le_exp (by positivity)
  have b : ‖x‖≤rexp (e*‖x‖)/e := by rw [le_div_iff₀ q]; /-> ⊢ ‖x‖ * e ≤ rexp (e * ‖x‖) -/ linarith [add_one_le_exp (e*‖x‖)]
  linear_combination h x+b+C*a
@[fun_prop] lemma Bd.const (c : K) : Bd fun _ => c := .lin (by fun_prop) ‖c‖ (by simp) (by simp)
@[fun_prop] lemma Bd.add (h : Bd f) (k : Bd g) : Bd fun x => f x+g x := fun e p => (h e p).add (k e p)
@[fun_prop] lemma Bd.mul (h : Bd f) (k : Bd g) : Bd fun x => f x*g x := fun e p => ((h _ (half_pos p)).mul (k _ (half_pos p))).mono (by simp)
@[fun_prop] lemma Bd.neg (h : Bd f) : Bd fun x => -f x := by simpa using (Bd.const (-1)).mul h
@[fun_prop] lemma Bd.sub (h : Bd f) (k : Bd g) : Bd fun x => f x-g x := by simpa [sub_eq_add_neg] using h.add k.neg
@[fun_prop] lemma Bd.pow (h : Bd f) (n : ℕ) : Bd fun x => f x^n := by
  induction n with
  --> ⊢ Bd fun x => f x ^ 0
  | zero => simpa using Bd.const (1:K)
  --> i : Bd fun x => f x ^ n  ⊢ Bd fun x => f x ^ (n + 1)
  | succ n i => simpa [pow_succ] using i.mul h
def xc (i : Fin 3) (x : Space) : ℝ := x i
def xr (x : Space) : ℝ := ‖x‖
def xn (i : Fin 3) (x : Space) : ℝ := xc i x*(xr x)⁻¹
@[fun_prop] lemma Bd_xc (i) : Bd fun x => xc i x := .lin (by unfold xc; fun_prop) 0 le_rfl fun x => by simpa [xc] using PiLp.norm_apply_le x i
@[fun_prop] lemma Bd_xr : Bd fun x => xr x := .lin (by unfold xr; fun_prop) 0 le_rfl (by simp [xr])
@[fun_prop] lemma Bd_xn (i) : Bd fun x => xn i x := .lin (by unfold xn xc xr; fun_prop) 1 (by simp) fun x => le_add_of_le_of_nonneg (by
  --> ⊢ ‖xn i x‖ ≤ 1
  simpa [xn,xc,xr,div_eq_mul_inv] using div_le_one_of_le₀ (PiLp.norm_apply_le x i) (norm_nonneg x)) (by simp)
lemma Dec.bd (h : Dec f) : Bd f := fun _ p => let ⟨_,a,b⟩ := h; b.mono (by linarith)
lemma Dec.me (h : Dec f) : Measurable f := let ⟨_,_,b⟩ := h; b.1
lemma Dec.cg (h : Dec f) (e : ∀ x, g x=f x) : Dec g := funext e ▸ h
lemma Dec.mul (h : Dec f) (k : Bd g) : Dec fun x => g x*f x := let ⟨e,a,b⟩ := h; ⟨-e/2+e,by linarith,(k _ (by linarith)).mul b⟩
lemma Dec.add (h : Dec f) (k : Dec g) : Dec fun x => f x+g x := let ⟨_,a,b⟩ := h; let ⟨_,c,d⟩ := k; ⟨_,max_lt a c,(b.mono (le_max_left _ _)).add (d.mono (le_max_right _ _))⟩
lemma Dec.zero : Dec fun _ => (0:K) := ⟨-1,by simp,.of (by fun_prop) 0 (by simp)⟩
lemma Dec.map {L} [RCLike L] (h : Dec f) (l : K →L[ℝ] L) : Dec fun x => l (f x) := let ⟨e,a,b⟩ := h; ⟨e,a,l.continuous.measurable.comp b.1,(l.isBigO_comp _ _).trans b.2⟩
lemma ae0 : ∀ᵐ x : Space, x≠0 := by simp [ae_iff]
lemma expI {e : ℝ} (h : e<0) (n) (l : n≤2) : Integrable fun x : Space => rexp (e*‖x‖)/‖x‖^n := by
  rw [integrable_fun_norm_addHaar volume (f:=fun r => rexp (e*r)/r^n)]
  refine (integrableOn_rpow_mul_exp_neg_mul_rpow (s:=(2-n:ℕ)) (p:=1) (b:= -e) (by linarith [Nat.cast_nonneg (α:=ℝ) (2-n)]) (by norm_num) (by linarith)).congr_fun (fun x (p : 0<x) => ?_) measurableSet_Ioi
  interval_cases n <;> simp <;> field_simp
lemma Dec.int (h : Dec f) : Integrable f := let ⟨e,a,b⟩ := h; b.2.integrable b.1.aestronglyMeasurable (by simpa using expI a 0 (by simp))
lemma Dec.intr {f : Space → ℝ} (h : Dec f) : Integrable fun x => f x/‖x‖ := let ⟨e,a,b⟩ := h;
  (b.2.mul (Asymptotics.isBigO_refl (fun x => ‖x‖⁻¹) _)).integrable (b.1.mul (by fun_prop)).aestronglyMeasurable (by simpa [div_eq_mul_inv] using expI a 1 (by simp))
end
namespace Hy
variable {f g f' g' : Space → ℝ} {i : Fin 3}
def AD (i : Fin 3) (f g : Space → ℝ) := ∀ x≠0, HasDerivAt (fun t : ℝ => f (x+t•e3 i)) (g x) 0
lemma AD.const (c : ℝ) : AD i (fun _ => c) (fun _ => 0) := fun _ _ => hasDerivAt_const _ _
lemma AD.add (h : AD i f f') (k : AD i g g') : AD i (fun x => f x+g x) (fun x => f' x+g' x) := fun x p => (h x p).add (k x p)
lemma AD.mul (h : AD i f f') (k : AD i g g') : AD i (fun x => f x*g x) (fun x => f' x*g x+f x*g' x) := fun x p => ((h x p).mul (k x p)).congr_deriv (by simp)
lemma AD.cg (h : AD i f f') (k : ∀ x, g x=f' x) : AD i f g := funext k ▸ h
lemma AD.zero (h : AD i f g) (a : Integrable f) (b : Integrable g) : HI g 0 := by
  obtain ⟨j,n⟩ := exists_ne i
  --> j : Fin 3;  n : j ≠ i
  have z : ∀ᵐ x : Space, x j≠0 := (measure_eq_zero_iff_ae_notMem (s:={x : Space | x j=0})).1 (by
    --> ⊢ volume {x | x.ofLp j = 0} = 0
    let l : Space →ₗ[ℝ] ℝ := ⟨⟨fun x => x j,by simp⟩,by simp⟩
    refine Measure.addHaar_submodule volume l.ker fun e => ?_
    --> e : l.ker = ⊤  ⊢ False
    have := Submodule.eq_top_iff'.1 e (e3 j)
    --> this : e3 j ∈ l.ker
    change e3 j j=0 at this; simp [e3] at this)
  have e : ∀ f : Space → ℝ, f =ᵐ[volume] fun x => if x j=0 then 0 else f x := fun f => z.mono fun x h => by simp [h]
  refine ⟨b,(integral_congr_ae (e g)).trans (HD.zero (v:=e3 i) (fun x => ?_) (a.congr (e f)) (b.congr (e g))).2⟩
  --> x : Space
  --> ⊢ HasDerivAt (fun t => if (x + t • e3 i).ofLp j = 0 then 0 else f (x + t • e3 i)) (if x.ofLp j = 0 then 0 else g x) 0
  have : ∀ t : ℝ, (x+t•e3 i) j=x j := by simp [e3,n]
  simp only [this]
  --> ⊢ HasDerivAt (fun t => if x.ofLp j = 0 then 0 else f (x + t • e3 i)) (if x.ofLp j = 0 then 0 else g x) 0
  split_ifs with q
  --> q : x.ofLp j = 0  ⊢ HasDerivAt (fun t => 0) 0 0
  · exact hasDerivAt_const _ _
  --> q : ¬x.ofLp j = 0  ⊢ HasDerivAt (fun t => f (x + t • e3 i)) (g x) 0
  · exact h x (by rintro rfl; /-> this : ∀ (t : ℝ), (0 + t • e3 i).ofLp j = WithLp.ofLp 0 j;  q : ¬WithLp.ofLp 0 j = 0  ⊢ False -/ simp at q)
lemma dxc (i j) : AD i (xc j) (fun _ => if j=i then 1 else 0) := fun x _ =>
  (((hasDerivAt_id (0:ℝ)).mul_const (e3 i j)).const_add (x j)).congr_deriv (by simp [e3])
lemma AD.comp (h : AD i f f') {R S : ℝ → ℝ} (k : ∀ x≠0, HasDerivAt R (S (f x)) (f x)) : AD i (fun x => R (f x)) (fun x => S (f x)*f' x) := fun x p => (k x p).comp_of_eq 0 (h x p) (by simp)
lemma AD.pow (h : AD i f f') (n : ℕ) : AD i (fun x => f x^n) (fun x => n*f x^(n-1)*f' x) := h.comp (R:=(·^n)) (S:=fun y => n*y^(n-1)) fun _ _ => hasDerivAt_pow _ _
lemma xr2 (x) : xc 0 x^2+xc 1 x^2+xc 2 x^2=xr x^2 := by simp [xr,xc,EuclideanSpace.norm_sq_eq,Fin.sum_univ_three]
lemma dxr (i) : AD i xr (xn i) := by
  have := ((((dxc i 0).pow 2).add ((dxc i 1).pow 2)).add ((dxc i 2).pow 2)).comp (R:=fun y => √y) (S:=fun y => 1/(2*√y)) fun x p => hasDerivAt_sqrt (by rw [xr2]; /-> x : Space;  p : x ≠ 0  ⊢ xr x ^ 2 ≠ 0 -/ simpa [xr])
  --> this : AD i (fun x => √(xc 0 x ^ 2 + xc 1 x ^ 2 + xc 2 x ^ 2)) fun x => 1 / (2 * √(xc 0 x ^ 2 + xc 1 x ^ 2 + xc 2 x ^ 2)) * (((↑2 * xc 0 x ^ (2 - 1) * if 0 = i then 1 else 0) + ↑2 * xc 1 x ^ (2 - 1) * if 1 = i then 1 else 0) + ↑2 * xc 2 x ^ (2 - 1) * if 2 = i then 1 else 0)
  simp only [xr2,show ∀ x, √(xr x^2)=xr x from fun x => sqrt_sq (norm_nonneg x)] at this
  --> this : AD i (fun x => xr x) fun x => 1 / (2 * xr x) * …
  refine this.cg fun x => ?_
  --> x : Space
  --> ⊢ xn i x = 1 / (2 * xr x) * (((↑2 * xc 0 x ^ (2 - 1) * if 0 = i then 1 else 0) + ↑2 * xc 1 x ^ (2 - 1) * if 1 = i then 1 else 0) + ↑2 * xc 2 x ^ (2 - 1) * if 2 = i then 1 else 0)
  fin_cases i <;> simp [xn] <;> ring
lemma dxn (i) : AD i (xn i) (fun x => (1-xn i x^2)/xr x) := ((dxc i i).mul ((dxr i).comp (R:=fun y => y⁻¹) (S:=fun y => -(y^2)⁻¹) fun x p => hasDerivAt_inv (by simpa [xr]))).cg fun x => by simp [xn]; /-> ⊢ (1 - (xc i x * (xr x)⁻¹) ^ 2) / xr x = (xr x)⁻¹ + -(xc i x * ((xr x ^ 2)⁻¹ * (xc i x * (xr x)⁻¹))) -/ ring
def P (a : Fin 3 → ℕ) (x : Space) := xc 0 x^a 0*xc 1 x^a 1*xc 2 x^a 2
def dn (a : Fin 3 → ℕ) (i j : Fin 3) := if j=i then a j-1 else a j
@[fun_prop] lemma bP (a) : Bd fun x => P a x := by unfold P; /-> ⊢ Bd fun x => xc 0 x ^ a 0 * xc 1 x ^ a 1 * xc 2 x ^ a 2 -/ fun_prop
lemma dP (a i) : AD i (P a) (fun x => a i*P (dn a i) x) := ((((dxc i 0).pow _).mul ((dxc i 1).pow _)).mul ((dxc i 2).pow _)).cg fun x => by
  --> ⊢ ↑(a i) * P (dn a i) x = ((↑(a 0) * xc 0 x ^ (a 0 - 1) * if 0 = i then 1 else 0) * xc 1 x ^ a 1 + xc 0 x ^ a 0 * (↑(a 1) * xc 1 x ^ (a 1 - 1) * if 1 = i then 1 else 0)) * xc 2 x ^ a 2 + xc 0 x ^ a 0 * xc 1 x ^ a 1 * (↑(a 2) * xc 2 x ^ (a 2 - 1) * if 2 = i then 1 else 0)
  fin_cases i <;> simp [P,dn] <;> ring
lemma eu (a : Fin 3 → ℕ) (i x) : a i*P (dn a i) x*xc i x=a i*P a x := by
  rcases h : a i with _|n
  --> h : a i = 0  ⊢ ↑0 * P (dn a i) x * xc i x = ↑0 * P a x
  · simp
  --> n : ℕ;  h : a i = n + 1  ⊢ ↑(n + 1) * P (dn a i) x * xc i x = ↑(n + 1) * P a x
  · fin_cases i <;> simp at h <;> simp [P,dn,h] <;> ring
def R0 (k : ℝ) (j : ℕ) (x : Space) := xr x^j*rexp (-k*xr x)
def R1 (k : ℝ) (j : ℕ) (x : Space) := j*R0 k (j-1) x+ -k*R0 k j x
def R2 (k : ℝ) (j : ℕ) (x : Space) := j*R1 k (j-1) x+ -k*R1 k j x
lemma d0 (k j i) : AD i (R0 k j) (fun x => R1 k j x*xn i x) := (((dxr i).pow j).mul (((AD.const (-k)).mul (dxr i)).comp (R:=rexp) (S:=rexp) fun _ _ => hasDerivAt_exp _)).cg fun x => by simp only [R1,R0]; /-> ⊢ (↑j * (xr x ^ (j - 1) * rexp (-k * xr x)) + -k * (xr x ^ j * rexp (-k * xr x))) * xn i x = ↑j * xr x ^ (j - 1) * xn i x * rexp (-k * xr x) + xr x ^ j * (rexp (-k * xr x) * (0 * xr x + -k * xn i x)) -/ ring
lemma d1 (k j i) : AD i (R1 k j) (fun x => R2 k j x*xn i x) := (((AD.const j).mul (d0 k _ i)).add ((AD.const (-k)).mul (d0 k j i))).cg fun x => by simp only [R2]; /-> ⊢ (↑j * R1 k (j - 1) x + -k * R1 k j x) * xn i x = 0 * R0 k (j - 1) x + ↑j * (R1 k (j - 1) x * xn i x) + (0 * R0 k j x + -k * (R1 k j x * xn i x)) -/ ring
variable {k : ℝ}
lemma c0 (p : 0<k) (j) : Dec (R0 k j) := Dec.mul ⟨-k,by linarith,.of (by unfold xr; fun_prop) 1 (by simp [xr])⟩ (by fun_prop)
lemma c1 (p : 0<k) (j) : Dec (R1 k j) := ((c0 p _).mul (.const _)).add ((c0 p _).mul (.const _))
lemma c2 (p : 0<k) (j) : Dec (R2 k j) := ((c1 p _).mul (.const _)).add ((c1 p _).mul (.const _))
def V : Submodule ℝ ((Space → ℝ) × (Fin 3 → Space → ℝ)) where
  carrier := {u | Dec u.1 ∧ ∀ i, Dec (u.2 i) ∧ AD i u.1 (u.2 i)}
  zero_mem' := ⟨.zero,fun _ => ⟨.zero,.const 0⟩⟩
  add_mem' a b := ⟨a.1.add b.1,fun i => ⟨(a.2 i).1.add (b.2 i).1,(a.2 i).2.add (b.2 i).2⟩⟩
  smul_mem' c _ a := ⟨a.1.mul (.const c),fun i => ⟨(a.2 i).1.mul (.const c),fun x p => ((a.2 i).2 x p).const_mul c⟩⟩
def G (k a j i x) := (a i:ℕ)*P (dn a i) x*R0 k j x+P a x*xn i x*R1 k j x
lemma cG (p : 0<k) (a j i) : Dec (G k a j i) := ((c0 p j).mul (by fun_prop)).add ((c1 p j).mul (by fun_prop))
def M (p : 0<k) (a : Fin 3 → ℕ) (j : ℕ) : V := ⟨(fun x => P a x*R0 k j x,G k a j),(c0 p j).mul (bP a),fun i => ⟨cG p a j i,((dP a i).mul (d0 k j i)).cg fun x => by simp only [G]; /-> ⊢ ↑(a i) * P (dn a i) x * R0 k j x + P a x * xn i x * R1 k j x = ↑(a i) * P (dn a i) x * R0 k j x + P a x * (R1 k j x * xn i x) -/ ring⟩⟩
def af (k : ℝ) (u v : V) (x : Space) := ∑ i, u.1.2 i x*v.1.2 i x+k^2*(u.1.1 x*v.1.1 x)
lemma ai (k u v) : Integrable (af k u v) := (integrable_finset_sum _ fun i _ => ((v.2.2 i).1.mul (u.2.2 i).1.bd).int).add ((v.2.1.mul u.2.1.bd).int.const_mul _)
def b (u v : V) := ∫ x, u.1.1 x*v.1.1 x/‖x‖
lemma bi (u v : V) : HI (fun x => u.1.1 x*v.1.1 x/xr x) (b u v) := .of (v.2.1.mul u.2.1.bd).intr
lemma tri (p : 0<k) (a j) (u : V) : ∫ x, af k u (M p a j) x = 2*k*(a 0+a 1+a 2+j+1)*b u (M p a j)-j*(j+1+2*(a 0+a 1+a 2))*b u (M p a (j-1))-∑ i, (a i*dn a i i:ℝ)*b u (M p (dn (dn a i) i) (j+1)) := by
  let H := fun i x => a i*dn a i i*P (dn (dn a i) i) x*R0 k j x+P a x*xn i x^2*R2 k j x
  let L := fun i x => P a x*(2*a i+1-xn i x^2)*R1 k j x
  have z : ∀ i, HI (fun x => u.1.2 i x*G k a j i x+u.1.1 x*H i x+u.1.1 x*L i x/xr x) 0 := fun i => by
    --> i : Fin 3  ⊢ HI (fun x => (↑u).2 i x * G k a j i x + (↑u).1 x * H i x + (↑u).1 x * L i x / xr x) 0
    have h : Dec (H i) := ((c0 p j).mul (by fun_prop)).add ((c2 p j).mul (by fun_prop))
    have l : Dec (L i) := (c1 p j).mul (by fun_prop)
    refine AD.zero (i:=i) ?_ ((cG p a j i).mul u.2.1.bd).int ((((cG p a j i).mul (u.2.2 i).1.bd).add (h.mul u.2.1.bd)).int.add (l.mul u.2.1.bd).intr)
    --> ⊢ AD i (fun x => (↑u).1 x * G k a j i x) fun x => …
    refine ((u.2.2 i).2.mul ((((AD.const (a i)).mul (dP (dn a i) i)).mul (d0 k j i)).add (((dP a i).mul (dxn i)).mul (d1 k j i)))).cg fun x => ?_
    --> x : Space
    --> ⊢ … = (↑u).2 i x * (↑(a i) * P (dn a i) x * R0 k j x + P a x * xn i x * R1 k j x) + (↑u).1 x * ((0 * P (dn a i) x + ↑(a i) * (↑(dn a i i) * P (dn (dn a i) i) x)) * R0 k j x + ↑(a i) * P (dn a i) x * (R1 k j x * xn i x) + ((↑(a i) * P (dn a i) x * xn i x + P a x * ((1 - xn i x ^ 2) / xr x)) * R1 k j x + P a x * xn i x * (R2 k j x * xn i x)))
    simp only [G,H,L,xn]
    linear_combination -2*u.1.1 x*R1 k j x/xr x*eu a i x
  have := ((((bi u (M p a j)).mul (2*k*(a 0+a 1+a 2+j+1))).sub ((bi u (M p a (j-1))).mul (j*(j+1+2*(a 0+a 1+a 2))))).sub (HI.sum univ fun i _ => (bi u (M p (dn (dn a i) i) (j+1))).mul (a i*dn a i i))).add (HI.sum univ fun i _ => z i)
  refine (integral_congr_ae (ae0.mono fun x n => ?_)).trans (this.2.trans (by simp))
  --> x : Space;  n : x ≠ 0
  --> ⊢ af k u (M p a j) x = … * ((↑u).1 x * (↑(M p a j)).1 x / xr x) - … * ((↑u).1 x * (↑(M p a (j - 1))).1 x / xr x) - ∑ i, ↑(a i) * ↑(dn a i i) * ((↑u).1 x * (↑(M p (dn (dn a i) i) (j + 1))).1 x / xr x) + ∑ i, ((↑u).2 i x * G k a j i x + (↑u).1 x * H i x + (↑u).1 x * L i x / xr x)
  have r : xr x≠0 := by simpa [xr]
  have q : xn 0 x^2=1-xn 1 x^2-xn 2 x^2 := by unfold xn; field_simp; /-> ⊢ xc 0 x ^ 2 = xr x ^ 2 - xc 1 x ^ 2 - xc 2 x ^ 2 -/ linarith [xr2 x]
  simp only [af,M,Fin.sum_univ_three,H,L,q,R2,R1,R0]
  rcases j with _|_|j <;> simp only [Nat.add_sub_cancel,Nat.zero_sub] <;> push_cast <;> field_simp <;> ring
end Hy
end

end
section
open MeasureTheory Numerics Real Finset
noncomputable section
set_option maxHeartbeats 1000000
namespace Hy
variable {k : ℝ}
lemma ml {f : Space → ℝ} (h : Dec f) : MemLp (fun x => f x/√‖x‖) 2 volume := by
  refine (memLp_two_iff_integrable_sq (h.me.div (by fun_prop)).aestronglyMeasurable).2 ((h.mul h.bd).intr.congr (.of_forall fun x => ?_))
  --> x : Space  ⊢ (fun x => f x * f x / ‖x‖) x = (fun x => (f / fun x => √‖x‖) x ^ 2) x
  simp [div_pow,←sq]
def J : V →ₗ[ℝ] Lp ℝ 2 (volume : Measure Space) where
  toFun u := (ml u.2.1).toLp _
  map_add' u v := by rw [←MemLp.toLp_add]; exact MemLp.toLp_congr _ _ (.of_forall fun x => by simp [add_div])
  map_smul' c u := by rw [←MemLp.toLp_const_smul]; exact MemLp.toLp_congr _ _ (.of_forall fun x => by simp [mul_div_assoc])
lemma Je (u : V) : J u =ᵐ[volume] fun x => u.1.1 x/√‖x‖ := (ml u.2.1).coeFn_toLp
lemma Jb (u v) : b u v=inner ℝ (J u) (J v) := by
  rw [L2.inner_def]; apply integral_congr_ae
  --> ⊢ (fun a => (↑u).1 a * (↑v).1 a / ‖a‖) =ᵐ[volume] fun a => inner ℝ (↑↑(J u) a) (↑↑(J v) a)
  filter_upwards [Je u,Je v] with x a b
  --> x : Space;  a : ↑↑(J u) x = (↑u).1 x / √‖x‖;  b : ↑↑(J v) x = (↑v).1 x / √‖x‖
  --> ⊢ (↑u).1 x * (↑v).1 x / ‖x‖ = inner ℝ (↑↑(J u) x) (↑↑(J v) x)
  simp [a,b,div_mul_div_comm,mul_comm]
lemma dens (p : 0<k) (h) (o : ∀ a, inner ℝ h (J (M p a 0))=0) : h=0 := by
  let f := fun x => h x*(rexp (-k*‖x‖)/√‖x‖)
  have m := (Lp.stronglyMeasurable h).measurable
  --> m : Measurable ↑↑h
  have I : ∀ g, Dec g → Integrable fun x => h x*(g x/√‖x‖) := fun g d => (Lp.memLp h).integrable_mul (ml d)
  have A : ∀ t (n : ℕ) a, HI (fun x => f x*inner ℝ x t^n*P a x) 0 := fun t n => by
    --> t : Space;  n : ℕ  ⊢ ∀ (a : Fin 3 → ℕ), HI (fun x => f x * inner ℝ x t ^ n * P a x) 0
    induction n with
    | zero =>
      --> ⊢ ∀ (a : Fin 3 → ℕ), HI (fun x => f x * inner ℝ x t ^ 0 * P a x) 0
      refine fun a => (HI.of (I _ (M p a 0).2.1)).cg (fun x => by simp only [f,M,R0,xr]; ring) ?_
      --> a : Fin 3 → ℕ  ⊢ 0 = ∫ (x : Space), ↑↑h x * ((↑(M p a 0)).1 x / √‖x‖)
      refine (o a).symm.trans ?_
      --> ⊢ inner ℝ h (J (M p a 0)) = ∫ (x : Space), ↑↑h x * ((↑(M p a 0)).1 x / √‖x‖)
      rw [L2.inner_def]; /-> ⊢ ∫ (a_1 : Space), inner ℝ (↑↑h a_1) (↑↑(J (M p a 0)) a_1) = ∫ (x : Space), ↑↑h x * ((↑(M p a 0)).1 x / √‖x‖) -/ exact integral_congr_ae ((Je (M p a 0)).mono fun x e => by simp [e,mul_comm])
    | succ n ih =>
      --> ih : ∀ (a : Fin 3 → ℕ), HI (fun x => f x * inner ℝ x t ^ n * P a x) 0
      --> ⊢ ∀ (a : Fin 3 → ℕ), HI (fun x => f x * inner ℝ x t ^ (n + 1) * P a x) 0
      refine fun a => (HI.sum univ fun i _ => (ih fun j => if j=i then a j+1 else a j).mul (t i)).cg (fun x => ?_) (by simp)
      --> a : Fin 3 → ℕ;  x : Space
      --> ⊢ f x * inner ℝ x t ^ (n + 1) * P a x = ∑ i, t.ofLp i * (f x * inner ℝ x t ^ n * P (fun j => if j = i then a j + 1 else a j) x)
      rw [pow_succ]; generalize inner ℝ x t^n=y
      --> y : ℝ
      --> ⊢ f x * (y * inner ℝ x t) * P a x = ∑ i, t.ofLp i * (f x * y * P (fun j => if j = i then a j + 1 else a j) x)
      simp [PiLp.inner_apply,Fin.sum_univ_three,P,xc]; /-> ⊢ f x * (y * (t.ofLp 0 * x.ofLp 0 + t.ofLp 1 * x.ofLp 1 + t.ofLp 2 * x.ofLp 2)) * (x.ofLp 0 ^ a 0 * x.ofLp 1 ^ a 1 * x.ofLp 2 ^ a 2) = t.ofLp 0 * (f x * y * (x.ofLp 0 ^ (a 0 + 1) * x.ofLp 1 ^ a 1 * x.ofLp 2 ^ a 2)) + t.ofLp 1 * (f x * y * (x.ofLp 0 ^ a 0 * x.ofLp 1 ^ (a 1 + 1) * x.ofLp 2 ^ a 2)) + t.ofLp 2 * (f x * y * (x.ofLp 0 ^ a 0 * x.ofLp 1 ^ a 1 * x.ofLp 2 ^ (a 2 + 1))) -/ ring
  have := momZ f (by fun_prop) (half_pos p) ((I _ (c0 (half_pos p) 0)).congr (.of_forall fun x => by
    --> x : Space  ⊢ (fun x => ↑↑h x * (R0 (k / 2) 0 x / √‖x‖)) x = (fun x => f x * rexp (k / 2 * ‖x‖)) x
    simp only [f,R0,xr]; rw [show -(k/2)*‖x‖= -k*‖x‖+k/2*‖x‖ by ring,exp_add]; ring)) fun t n => by simpa [P,HI] using A t n 0
  --> this : ∀ᵐ (x : EuclideanSpace ℝ (Fin 3)), f x = 0
  rw [Lp.eq_zero_iff_ae_eq_zero]
  --> ⊢ ↑↑h =ᵐ[volume] 0
  filter_upwards [this,ae0] with x a b
  --> x : Space;  a : f x = 0;  b : x ≠ 0  ⊢ ↑↑h x = 0 x
  simpa [f,b] using a
def A (k : ℝ) : V →ₗ[ℝ] V →ₗ[ℝ] ℝ := LinearMap.mk₂ ℝ (fun u v => ∫ x, af k u v x)
  (fun _ _ _ => by rw [←integral_add (ai ..) (ai ..)]; congr 1; ext x; simp [af,Fin.sum_univ_three]; /-> x : Space  ⊢ (long) -/ ring)
  (fun _ _ _ => by rw [←integral_smul]; congr 1; ext x; simp [af,Fin.sum_univ_three]; /-> x : Space  ⊢ x✝² * (↑x✝¹).2 0 x * (↑x✝).2 0 x + x✝² * (↑x✝¹).2 1 x * (↑x✝).2 1 x + x✝² * (↑x✝¹).2 2 x * (↑x✝).2 2 x + k ^ 2 * (x✝² * (↑x✝¹).1 x * (↑x✝).1 x) = x✝² * ((↑x✝¹).2 0 x * (↑x✝).2 0 x + (↑x✝¹).2 1 x * (↑x✝).2 1 x + (↑x✝¹).2 2 x * (↑x✝).2 2 x + k ^ 2 * ((↑x✝¹).1 x * (↑x✝).1 x)) -/ ring)
  (fun _ _ _ => by rw [←integral_add (ai ..) (ai ..)]; congr 1; ext x; simp [af,Fin.sum_univ_three]; ring)
  (fun _ _ _ => by rw [←integral_smul]; congr 1; ext x; simp [af,Fin.sum_univ_three]; /-> x : Space  ⊢ (↑x✝¹).2 0 x * (x✝² * (↑x✝).2 0 x) + (↑x✝¹).2 1 x * (x✝² * (↑x✝).2 1 x) + (↑x✝¹).2 2 x * (x✝² * (↑x✝).2 2 x) + k ^ 2 * ((↑x✝¹).1 x * (x✝² * (↑x✝).1 x)) = x✝² * ((↑x✝¹).2 0 x * (↑x✝).2 0 x + (↑x✝¹).2 1 x * (↑x✝).2 1 x + (↑x✝¹).2 2 x * (↑x✝).2 2 x + k ^ 2 * ((↑x✝¹).1 x * (↑x✝).1 x)) -/ ring)
lemma hyd (p : 0<k) (N : ℕ) (u : V) (o : ∀ a j, a 0+a 1+a 2+j<N → b u (M p a j)=0) : 2*k*(N+1)*b u u ≤ ∫ x, af k u u x := by
  let S := fun n => Submodule.span ℝ ((fun q : (Fin 3 → ℕ) × ℕ => M p q.1 q.2) '' {q | q.1 0+q.1 1+q.1 2+q.2<n})
  have me : ∀ n a j, a 0+a 1+a 2+j<n → M p a j ∈ S n := fun n a j h => Submodule.subset_span ⟨(a,j),h,rfl⟩
  have sm : ∀ n a j (c : ℝ), (n≤a 0+a 1+a 2+j → c=0) → c•M p a j ∈ S n := fun n a j c h => by
    --> n : ℕ;  a : Fin 3 → ℕ;  j : ℕ;  c : ℝ;  h : n ≤ a 0 + a 1 + a 2 + j → c = 0  ⊢ c • M p a j ∈ S n
    by_cases q : n≤a 0+a 1+a 2+j
    --> q : n ≤ a 0 + a 1 + a 2 + j
    · simp [h q]
    --> q : ¬n ≤ a 0 + a 1 + a 2 + j
    · exact Submodule.smul_mem _ _ (me _ _ _ (by omega))
  rw [Jb,real_inner_self_eq_norm_sq]
  --> ⊢ 2 * k * (↑N + 1) * ‖J u‖ ^ 2 ≤ ∫ (x : Space), af k u u x
  refine sturm J (A k) (fun u v => by simp [A,af,mul_comm]) (fun u => integral_nonneg fun x => by simp only [af,←sq,Pi.zero_apply]; positivity) S
    (fun a b h => Submodule.span_mono (Set.image_mono fun q r => lt_of_lt_of_le r h)) (fun n => ?_) (fun n => 2*k*(n+1)) (fun n => by positivity) (fun n => by push_cast; linarith) (fun n f h => ?_)
    (fun h o => dens p h fun a => o _ _ (me _ a 0 (Nat.lt_succ_self _))) N u fun f h => ?_
  --> n : ℕ  ⊢ FiniteDimensional ℝ ↥(S n)
  · refine FiniteDimensional.span_of_finite _ ((((Set.finite_Iic (fun _ : Fin 3 => n)).prod (Set.finite_Iic n)).subset fun q (h : _<n) => ⟨fun i => ?_,?_⟩).image _)
    --> q : (Fin 3 → ℕ) × ℕ;  h : q.1 0 + q.1 1 + q.1 2 + q.2 < n;  i : Fin 3  ⊢ q.1 i ≤ (fun x => n) i
    · fin_cases i <;> simp <;> omega
    --> q : (Fin 3 → ℕ) × ℕ;  h : q.1 0 + q.1 1 + q.1 2 + q.2 < n  ⊢ q.2 ∈ Set.Iic n
    · simp only [Set.mem_Iic]; /-> ⊢ q.2 ≤ n -/ omega
  --> n : ℕ;  f : ↥V;  h : f ∈ S (n + 1)
  --> ⊢ ∃ g ∈ S n, ∀ (u : ↥V), ((A k) u) f = 2 * k * (↑n + 1) * inner ℝ (J u) (J f) + inner ℝ (J u) (J g)
  · induction h using Submodule.span_induction with
    --> ⊢ ∃ g ∈ S n, ∀ (u : ↥V), ((A k) u) 0 = 2 * k * (↑n + 1) * inner ℝ (J u) (J 0) + inner ℝ (J u) (J g)
    | zero => exact ⟨0,zero_mem _,by simp⟩
    --> x y : ↥V
    --> hx✝ : x ∈ Submodule.span ℝ ((fun q => M p q.1 q.2) '' {q | q.1 0 + q.1 1 + q.1 2 + q.2 < n + 1})
    --> hy✝ : y ∈ Submodule.span ℝ ((fun q => M p q.1 q.2) '' {q | q.1 0 + q.1 1 + q.1 2 + q.2 < n + 1})
    --> a : ∃ g ∈ S n, ∀ (u : ↥V), ((A k) u) x = 2 * k * (↑n + 1) * inner ℝ (J u) (J x) + inner ℝ (J u) (J g)
    --> b : ∃ g ∈ S n, ∀ (u : ↥V), ((A k) u) y = 2 * k * (↑n + 1) * inner ℝ (J u) (J y) + inner ℝ (J u) (J g)
    --> ⊢ ∃ g ∈ S n, ∀ (u : ↥V), ((A k) u) (x + y) = 2 * k * (↑n + 1) * inner ℝ (J u) (J (x + y)) + inner ℝ (J u) (J g)
    | add x y _ _ a b => obtain ⟨g,a,c⟩ := a; obtain ⟨h,b,d⟩ := b; /-> g : ↥V;  a : g ∈ S n;  c : ∀ (u : ↥V), ((A k) u) x = 2 * k * (↑n + 1) * inner ℝ (J u) (J x) + inner ℝ (J u) (J g);  h : ↥V;  b : h ∈ S n;  d : ∀ (u : ↥V), ((A k) u) y = 2 * k * (↑n + 1) * inner ℝ (J u) (J y) + inner ℝ (J u) (J h) -/ exact ⟨g+h,add_mem a b,fun u => by simp only [map_add,inner_add_right,c,d]; /-> o : ∀ (a : Fin 3 → ℕ) (j : ℕ), a 0 + a 1 + a 2 + j < N → b u✝ (M p a j) = 0  ⊢ 2 * k * (↑n + 1) * inner ℝ (J u) (J x) + inner ℝ (J u) (J g) + (2 * k * (↑n + 1) * inner ℝ (J u) (J y) + inner ℝ (J u) (J h)) = 2 * k * (↑n + 1) * (inner ℝ (J u) (J x) + inner ℝ (J u) (J y)) + (inner ℝ (J u) (J g) + inner ℝ (J u) (J h)) -/ ring⟩
    --> r : ℝ;  x : ↥V
    --> hx✝ : x ∈ Submodule.span ℝ ((fun q => M p q.1 q.2) '' {q | q.1 0 + q.1 1 + q.1 2 + q.2 < n + 1})
    --> a : ∃ g ∈ S n, ∀ (u : ↥V), ((A k) u) x = 2 * k * (↑n + 1) * inner ℝ (J u) (J x) + inner ℝ (J u) (J g)
    --> ⊢ ∃ g ∈ S n, ∀ (u : ↥V), ((A k) u) (r • x) = 2 * k * (↑n + 1) * inner ℝ (J u) (J (r • x)) + inner ℝ (J u) (J g)
    | smul r x _ a => obtain ⟨g,a,c⟩ := a; /-> g : ↥V;  a : g ∈ S n;  c : ∀ (u : ↥V), ((A k) u) x = 2 * k * (↑n + 1) * inner ℝ (J u) (J x) + inner ℝ (J u) (J g) -/ exact ⟨r•g,Submodule.smul_mem _ _ a,fun u => by simp only [map_smul,inner_smul_right,c,smul_eq_mul]; /-> o : ∀ (a : Fin 3 → ℕ) (j : ℕ), a 0 + a 1 + a 2 + j < N → b u✝ (M p a j) = 0  ⊢ r * (2 * k * (↑n + 1) * inner ℝ (J u) (J x) + inner ℝ (J u) (J g)) = 2 * k * (↑n + 1) * (r * inner ℝ (J u) (J x)) + r * inner ℝ (J u) (J g) -/ ring⟩
    | mem x h =>
      --> x : ↥V;  h : x ∈ (fun q => M p q.1 q.2) '' {q | q.1 0 + q.1 1 + q.1 2 + q.2 < n + 1}
      --> ⊢ ∃ g ∈ S n, ∀ (u : ↥V), ((A k) u) x = 2 * k * (↑n + 1) * inner ℝ (J u) (J x) + inner ℝ (J u) (J g)
      obtain ⟨⟨a,j⟩,(h : a 0+a 1+a 2+j<n+1),rfl⟩ := h
      --> a : Fin 3 → ℕ;  j : ℕ;  h : a 0 + a 1 + a 2 + j < n + 1
      --> ⊢ ∃ g ∈ S n, ∀ (u : ↥V), ((A k) u) ((fun q => M p q.1 q.2) (a, j)) = 2 * k * (↑n + 1) * inner ℝ (J u) (J ((fun q => M p q.1 q.2) (a, j))) + inner ℝ (J u) (J g)
      refine ⟨(2*k*(a 0+a 1+a 2+j-n))•M p a j-(j*(j+1+2*(a 0+a 1+a 2)):ℝ)•M p a (j-1)-∑ i, (a i*dn a i i:ℝ)•M p (dn (dn a i) i) (j+1),sub_mem (sub_mem (sm _ _ _ _ fun q => ?_) (sm _ _ _ _ fun q => ?_)) (sum_mem fun i _ => sm _ _ _ _ fun q => ?_),fun u => (tri p a j u).trans ?_⟩
      --> q : n ≤ a 0 + a 1 + a 2 + j  ⊢ 2 * k * (↑(a 0) + ↑(a 1) + ↑(a 2) + ↑j - ↑n) = 0
      · simp [show n=a 0+a 1+a 2+j by omega]
      --> q : n ≤ a 0 + a 1 + a 2 + (j - 1)  ⊢ ↑j * (↑j + 1 + 2 * (↑(a 0) + ↑(a 1) + ↑(a 2))) = 0
      · simp [show j=0 by omega]
      --> i : Fin 3;  x✝ : i ∈ univ;  q : n ≤ dn (dn a i) i 0 + dn (dn a i) i 1 + dn (dn a i) i 2 + (j + 1)
      --> ⊢ ↑(a i) * ↑(dn a i i) = 0
      · rw [←Nat.cast_mul,Nat.cast_eq_zero]; /-> ⊢ a i * dn a i i = 0 -/ fin_cases i <;> simp [dn] at q ⊢ <;> omega
      --> o : ∀ (a : Fin 3 → ℕ) (j : ℕ), a 0 + a 1 + a 2 + j < N → b u✝ (M p a j) = 0
      --> ⊢ 2 * k * (↑(a 0) + ↑(a 1) + ↑(a 2) + ↑j + 1) * b u (M p a j) - ↑j * (↑j + 1 + 2 * (↑(a 0) + ↑(a 1) + ↑(a 2))) * b u (M p a (j - 1)) - ∑ i, ↑(a i) * ↑(dn a i i) * b u (M p (dn (dn a i) i) (j + 1)) = … + inner ℝ (J u) (J ((2 * k * (↑(a 0) + ↑(a 1) + ↑(a 2) + ↑j - ↑n)) • M p a j - (↑j * (↑j + 1 + 2 * (↑(a 0) + ↑(a 1) + ↑(a 2)))) • M p a (j - 1) - ∑ i, (↑(a i) * ↑(dn a i i)) • M p (dn (dn a i) i) (j + 1)))
      · simp only [Jb,map_sub,map_sum,map_smul,inner_sub_right,inner_sum,inner_smul_right]; /-> ⊢ … * inner ℝ (J u) (J (M p a j)) - … * inner ℝ (J u) (J (M p a (j - 1))) - ∑ x, ↑(a x) * ↑(dn a x x) * inner ℝ (J u) (J (M p (dn (dn a x) x) (j + 1))) = 2 * k * (↑n + 1) * inner ℝ (J u) (J (M p a j)) + (2 * k * … * inner ℝ (J u) (J (M p a j)) - ↑j * … * inner ℝ (J u) (J (M p a (j - 1))) - ∑ x, ↑(a x) * ↑(dn a x x) * inner ℝ (J u) (J (M p (dn (dn a x) x) (j + 1)))) -/ ring
  --> f : ↥V;  h : f ∈ S N  ⊢ inner ℝ (J u) (J f) = 0
  · induction h using Submodule.span_induction with
    --> ⊢ inner ℝ (J u) (J 0) = 0
    | zero => simp
    --> x y : ↥V
    --> hx✝ : x ∈ Submodule.span ℝ ((fun q => M p q.1 q.2) '' {q | q.1 0 + q.1 1 + q.1 2 + q.2 < N})
    --> hy✝ : y ∈ Submodule.span ℝ ((fun q => M p q.1 q.2) '' {q | q.1 0 + q.1 1 + q.1 2 + q.2 < N})
    --> a : inner ℝ (J u) (J x) = 0;  b : inner ℝ (J u) (J y) = 0  ⊢ inner ℝ (J u) (J (x + y)) = 0
    | add x y _ _ a b => simp only [map_add,inner_add_right,a,b,add_zero]
    --> r : ℝ;  x : ↥V
    --> hx✝ : x ∈ Submodule.span ℝ ((fun q => M p q.1 q.2) '' {q | q.1 0 + q.1 1 + q.1 2 + q.2 < N})
    --> a : inner ℝ (J u) (J x) = 0  ⊢ inner ℝ (J u) (J (r • x)) = 0
    | smul r x _ a => simp only [map_smul,inner_smul_right,a,mul_zero]
    --> x : ↥V;  h : x ∈ (fun q => M p q.1 q.2) '' {q | q.1 0 + q.1 1 + q.1 2 + q.2 < N}
    --> ⊢ inner ℝ (J u) (J x) = 0
    | mem x h => obtain ⟨q,h,rfl⟩ := h; rw [←Jb]; /-> q : (Fin 3 → ℕ) × ℕ;  h : q ∈ {q | q.1 0 + q.1 1 + q.1 2 + q.2 < N}  ⊢ b u ((fun q => M p q.1 q.2) q) = 0 -/ exact o _ _ h
lemma cnt (w : Wok) (c : ℕ) : ∃ g : Fin (if c=0 then 14 else 1) → V, ∀ u : V, (∀ i, b u (g i)=0) →
    0≤∫ x, (th c/2*∑ i, u.1.2 i x^2+(ep c-ch c*WW (‖x‖^2))*u.1.1 x^2) := by
  have K : ∀ (u : V) (k t e z : ℝ), 0≤z → t*k^2+z*4e-6≤e → z*b u u≤t*(∫ x, af k u u x) → 0≤∫ x, (t*∑ i, u.1.2 i x^2+(e-z*WW (‖x‖^2))*u.1.1 x^2) := fun u k t e z p q r => by
    --> u : ↥V;  k t e z : ℝ;  p : 0 ≤ z;  q : t * k ^ 2 + z * 4e-6 ≤ e
    --> r : z * b u u ≤ t * ∫ (x : Space), af k u u x
    --> ⊢ 0 ≤ ∫ (x : Space), t * ∑ i, (↑u).2 i x ^ 2 + (e - z * WW (‖x‖ ^ 2)) * (↑u).1 x ^ 2
    by_contra n
    --> n : ¬0 ≤ ∫ (x : Space), t * ∑ i, (↑u).2 i x ^ 2 + (e - z * WW (‖x‖ ^ 2)) * (↑u).1 x ^ 2  ⊢ False
    have := (((HI.of (ai k u u)).mul t).sub ((bi u u).mul z)).le (.of (Integrable.of_integral_ne_zero (not_le.1 n).ne)) (ae0.mono fun x h => by
      --> x : Space;  h : x ≠ 0
      --> ⊢ t * af k u u x - z * ((↑u).1 x * (↑u).1 x / xr x) ≤ t * ∑ i, (↑u).2 i x ^ 2 + (e - z * WW (‖x‖ ^ 2)) * (↑u).1 x ^ 2
      have := (WWb w (norm_pos_iff.2 h)).1
      --> this : WW (‖x‖ ^ 2) ≤ 1 / ‖x‖ + 4e-6
      simp only [af,xr,←sq]
      --> ⊢ t * (∑ x_1, (↑u).2 x_1 x ^ 2 + k ^ 2 * (↑u).1 x ^ 2) - z * ((↑u).1 x ^ 2 / ‖x‖) ≤ t * ∑ x_1, (↑u).2 x_1 x ^ 2 + …
      linear_combination u.1.1 x^2*q+(z*u.1.1 x^2)*this)
    --> this : (t * ∫ (x : Space), af k u u x) - z * b u u ≤ ∫ (x : Space), t * ∑ i, (↑u).2 i x ^ 2 + (e - z * WW (‖x‖ ^ 2)) * (↑u).1 x ^ 2
    exact n (by linarith)
  have b0 : ∀ u, 0≤b u u := fun u => by rw [Jb]; /-> u : ↥V  ⊢ 0 ≤ inner ℝ (J u) (J u) -/ exact real_inner_self_nonneg
  by_cases h : c=0
  --> h : c = 0
  · rw [if_pos h]
    --> ⊢ ∃ g, ∀ (u : ↥V), (∀ (i : Fin 14), b u (g i) = 0) → …
    have p : (0:ℝ)<2.2523 := by norm_num
    let L : Fin 14 → (Fin 3 → ℕ) × ℕ := ![(![0,0,0],0),(![1,0,0],0),(![0,1,0],0),(![0,0,1],0),(![0,0,0],1),(![1,0,0],1),(![0,1,0],1),(![0,0,1],1),(![2,0,0],0),(![0,2,0],0),(![0,0,2],0),(![1,1,0],0),(![1,0,1],0),(![0,1,1],0)]
    have hL : ∀ a<3, ∀ b<3, ∀ c<3, ∀ j : Fin 3, a+b+c+j.1≥3 ∨ j.1=2 ∨ ∃ i, L i=(![a,b,c],j.1) := by
      intro a _ b _; /-> a : ℕ;  a✝¹ : a < 3;  b : ℕ;  a✝ : b < 3 -/ interval_cases a <;> interval_cases b <;> decide
    refine ⟨fun i => M p (L i).1 (L i).2,fun u o => K u 2.2523 _ _ _ (by norm_num [ch,h]) (by norm_num [th,ch,ep,h]) ?_⟩
    --> u : ↥V;  o : ∀ (i : Fin 14), b u ((fun i => M p (L i).1 (L i).2) i) = 0
    --> ⊢ ch c * b u u ≤ th c / 2 * ∫ (x : Space), af 2.2523 u u x
    have := hyd p 3 u fun a j l => by
      --> a : Fin 3 → ℕ;  j : ℕ;  l : a 0 + a 1 + a 2 + j < 3  ⊢ b u (M p a j) = 0
      rcases hL (a 0) (by omega) (a 1) (by omega) (a 2) (by omega) ⟨j,by omega⟩ with q|q|⟨i,q⟩ <;> dsimp only at q
      --> q : a 0 + a 1 + a 2 + j ≥ 3
      · omega
      --> q : j = 2
      · have B := fun i => bi u (M p (L i).1 (L i).2)
        --> B : ∀ (i : Fin 14), HI (fun x => (↑u).1 x * (↑(M p (L i).1 (L i).2)).1 x / xr x) (b u (M p (L i).1 (L i).2))
        simp only [o] at B
        --> B : ∀ (i : Fin 14), HI (fun x => (↑u).1 x * (↑(M p (L i).1 (L i).2)).1 x / xr x) 0
        refine ((((B 8).add (B 9)).add (B 10)).cg (fun x => ?_) (by simp)).2
        --> x : Space
        --> ⊢ (↑u).1 x * (↑(M p a j)).1 x / ‖x‖ = (↑u).1 x * (↑(M p (L 8).1 (L 8).2)).1 x / xr x + (↑u).1 x * (↑(M p (L 9).1 (L 9).2)).1 x / xr x + (↑u).1 x * (↑(M p (L 10).1 (L 10).2)).1 x / xr x
        simp [M,L,P,R0,q,show a 0=0 by omega,show a 1=0 by omega,show a 2=0 by omega,←xr2]; unfold xr; /-> ⊢ (↑u).1 x * ((xc 0 x ^ 2 + xc 1 x ^ 2 + xc 2 x ^ 2) * rexp (-(2.2523 * ‖x‖))) / ‖x‖ = (↑u).1 x * (xc 0 x ^ 2 * rexp (-(2.2523 * ‖x‖))) / ‖x‖ + (↑u).1 x * (xc 1 x ^ 2 * rexp (-(2.2523 * ‖x‖))) / ‖x‖ + (↑u).1 x * (xc 2 x ^ 2 * rexp (-(2.2523 * ‖x‖))) / ‖x‖ -/ ring
      --> i : Fin 14;  q : L i = (![a 0, a 1, a 2], j)
      · have := o i
        --> this : b u ((fun i => M p (L i).1 (L i).2) i) = 0
        simp only [q] at this; /-> this : b u (M p ![a 0, a 1, a 2] j) = 0 -/ exact this
    --> this : 2 * 2.2523 * (↑3 + 1) * b u u ≤ ∫ (x : Space), af 2.2523 u u x
    norm_num [th,ch,h] at this ⊢; /-> this : 22523 / 1250 * b u u ≤ ∫ (x : Space), af (22523 / 10000) u u x  ⊢ 7 * b u u ≤ 777 / 2000 * ∫ (x : Space), af (22523 / 10000) u u x -/ linarith [b0 u]
  --> h : ¬c = 0
  · rw [if_neg h]
    --> ⊢ ∃ g, ∀ (u : ↥V), (∀ (i : Fin 1), b u (g i) = 0) → …
    have p : (0:ℝ)<2.2423 := by norm_num
    refine ⟨fun i => M p 0 0,fun u o => K u 2.2423 _ _ _ (by norm_num [ch,h]) (by norm_num [th,ch,ep,h]) ?_⟩
    --> u : ↥V;  o : ∀ (i : Fin 1), b u ((fun i => M p 0 0) i) = 0
    --> ⊢ ch c * b u u ≤ th c / 2 * ∫ (x : Space), af 2.2423 u u x
    have := hyd p 1 u fun a j l => by
      --> a : Fin 3 → ℕ;  j : ℕ;  l : a 0 + a 1 + a 2 + j < 1  ⊢ b u (M p a j) = 0
      rw [show j=0 by omega,show a=0 by ext i; fin_cases i <;> simp <;> omega]; /-> ⊢ b u (M p 0 0) = 0 -/ exact o 0
    --> this : 2 * 2.2423 * (↑1 + 1) * b u u ≤ ∫ (x : Space), af 2.2423 u u x
    norm_num [th,ch,h] at this ⊢; /-> this : 22423 / 2500 * b u u ≤ ∫ (x : Space), af (22423 / 10000) u u x  ⊢ b u u ≤ 111499 / 1000000 * ∫ (x : Space), af (22423 / 10000) u u x -/ linarith [b0 u]
end Hy
end

end
section
open MeasureTheory Numerics Real Finset
noncomputable section
set_option maxHeartbeats 1000000
open ComplexConjugate
lemma HI.mp {A B K : Type*} [MeasureSpace A] [MeasureSpace B] [RCLike K] {f : B → K} {a} (h : HI f a) {e : A → B} (m : MeasurePreserving e) : HI (fun x => f (e x)) a :=
  ⟨m.integrable_comp_of_integrable h.1,by rw [← integral_map m.aemeasurable (m.map_eq.symm ▸ h.1.1),m.map_eq,h.2]⟩
lemma HI.cx {A} [MeasureSpace A] {f : A → ℝ} {a} (h : HI f a) : HI (fun x => (f x:ℂ)) (a:ℂ) :=
  ⟨h.1.ofReal,by rw [integral_complex_ofReal,h.2]⟩
lemma HI.re {A} [MeasureSpace A] {f : A → ℂ} {a} (h : HI f a) : HI (fun x => (f x).re) a.re :=
  ⟨h.1.re,h.2 ▸ integral_re h.1⟩
namespace LB
def cG (p : ℝ) (w : ℂ) : ℂ := rexp (-p*‖w‖^2)
lemma cGa (p q w) : cG (p+q) w=cG p w*cG q w := by
  unfold cG; rw [← Complex.ofReal_mul,← exp_add]; congr 2; ring
@[simp] lemma cGc (p w) : conj (cG p w)=cG p w := Complex.conj_ofReal _
lemma cm {p : ℝ} (h : 0<p) (a b : ℕ) : HI (fun w : ℂ => w^a*conj w^b*cG p w) (if a=b then ((π*a.factorial*(1/p)^(a+1):ℝ):ℂ) else 0) := by
  have n : (0:ℝ)≤(a+b:ℕ) := by positivity
  have k := Complex.integral_rpow_mul_exp_neg_mul_rpow (p:=2) (q:=(a+b:ℕ)) (by norm_num) (by linarith) h
  --> k : ∫ (x : ℂ), ‖x‖ ^ ↑(a + b) * rexp (-p * ‖x‖ ^ 2) = 2 * π / 2 * p ^ (-(↑(a + b) + 2) / 2) * Gamma ((↑(a + b) + 2) / 2)
  simp only [rpow_natCast,rpow_two] at k
  --> k : ∫ (x : ℂ), ‖x‖ ^ (a + b) * rexp (-p * ‖x‖ ^ 2) = …
  have i := Integrable.of_integral_ne_zero (k.trans_ne (by positivity))
  --> i : Integrable (fun a_1 => ‖a_1‖ ^ (a + b) * rexp (-p * ‖a_1‖ ^ 2)) volume
  split_ifs with e
  --> e : a = b
  --> ⊢ HI (fun w => w ^ a * (starRingEnd ℂ) w ^ b * cG p w) ↑(π * ↑a.factorial * (1 / p) ^ (a + 1))
  · subst e
    --> n : 0 ≤ ↑(a + a)
    --> k : ∫ (x : ℂ), ‖x‖ ^ (a + a) * rexp (-p * ‖x‖ ^ 2) = 2 * π / 2 * p ^ (-(↑(a + a) + 2) / 2) * Gamma ((↑(a + a) + 2) / 2)
    --> i : Integrable (fun a_1 => ‖a_1‖ ^ (a + a) * rexp (-p * ‖a_1‖ ^ 2)) volume
    --> ⊢ HI (fun w => w ^ a * (starRingEnd ℂ) w ^ a * cG p w) ↑(π * ↑a.factorial * (1 / p) ^ (a + 1))
    refine (HI.cx ⟨i,k⟩).cg (fun w => ?_) ?_
    --> w : ℂ  ⊢ w ^ a * (starRingEnd ℂ) w ^ a * cG p w = ↑(‖w‖ ^ (a + a) * rexp (-p * ‖w‖ ^ 2))
    · rw [← mul_pow,Complex.mul_conj',cG]; push_cast; /-> ⊢ (↑‖w‖ ^ 2) ^ a * Complex.exp (-↑p * ↑‖w‖ ^ 2) = ↑‖w‖ ^ (a + a) * Complex.exp (-↑p * ↑‖w‖ ^ 2) -/ ring
    --> ⊢ … = ↑(2 * π / 2 * p ^ (-(↑(a + a) + 2) / 2) * Gamma ((↑(a + a) + 2) / 2))
    · congr 1
      --> ⊢ π * ↑a.factorial * (1 / p) ^ (a + 1) = 2 * π / 2 * p ^ (-(↑(a + a) + 2) / 2) * Gamma ((↑(a + a) + 2) / 2)
      rw [neg_div,show (((a+a:ℕ):ℝ)+2)/2=a+1 by push_cast; ring,Gamma_nat_eq_factorial,rpow_neg h.le,← Nat.cast_succ,rpow_natCast,Nat.succ_eq_add_one]; /-> ⊢ π * ↑a.factorial * (1 / p) ^ (a + 1) = 2 * π / 2 * (p ^ (a + 1))⁻¹ * ↑a.factorial -/ ring
  --> e : ¬a = b  ⊢ HI (fun w => w ^ a * (starRingEnd ℂ) w ^ b * cG p w) 0
  refine ⟨i.mono' (by unfold cG; fun_prop) (.of_forall fun w => ?_),?_⟩
  --> w : ℂ  ⊢ ‖w ^ a * (starRingEnd ℂ) w ^ b * cG p w‖ ≤ ‖w‖ ^ (a + b) * rexp (-p * ‖w‖ ^ 2)
  · simp only [cG,norm_mul,norm_pow,Complex.norm_conj,Complex.norm_real,norm_eq_abs,abs_exp,pow_add,le_rfl]
  --> ⊢ ∫ (x : ℂ), (fun w => w ^ a * (starRingEnd ℂ) w ^ b * cG p w) x = 0
  have d : (a:ℂ)-b≠0 := sub_ne_zero.2 (by exact_mod_cast e)
  obtain ⟨c,hc⟩ : ∃ c : Circle, (c:ℂ)^a*conj (c:ℂ)^b= -1 := by
    use Circle.exp (π/(a-b))
    --> ⊢ ↑(Circle.exp (π / (↑a - ↑b))) ^ a * (starRingEnd ℂ) ↑(Circle.exp (π / (↑a - ↑b))) ^ b = -1
    rw [Circle.coe_exp,← Complex.exp_conj,← Complex.exp_nat_mul,← Complex.exp_nat_mul,← Complex.exp_add,← Complex.exp_pi_mul_I,map_mul,Complex.conj_ofReal,Complex.conj_I]
    --> ⊢ Complex.exp (↑a * (↑(π / (↑a - ↑b)) * Complex.I) + ↑b * (↑(π / (↑a - ↑b)) * -Complex.I)) = Complex.exp (↑π * Complex.I)
    congr 1; push_cast; field_simp; /-> ⊢ ↑a + -↑b = ↑a - ↑b -/ ring
  have r := (rotation c).measurePreserving.integral_comp (rotation c).toHomeomorph.measurableEmbedding (fun w : ℂ => w^a*conj w^b*cG p w)
  --> r : ∫ (x : ℂ), (rotation c) x ^ a * (starRingEnd ℂ) ((rotation c) x) ^ b * cG p ((rotation c) x) ∂volume = ∫ (y : ℂ), y ^ a * (starRingEnd ℂ) y ^ b * cG p y ∂volume
  have q : ∀ w, rotation c w^a*conj (rotation c w)^b*cG p (rotation c w)= -(w^a*conj w^b*cG p w) := fun w => by
    --> w : ℂ
    --> ⊢ (rotation c) w ^ a * (starRingEnd ℂ) ((rotation c) w) ^ b * cG p ((rotation c) w) = -(w ^ a * (starRingEnd ℂ) w ^ b * cG p w)
    rw [cG,LinearIsometryEquiv.norm_map,← cG,rotation_apply,map_mul]; /-> ⊢ (↑c * w) ^ a * ((starRingEnd ℂ) ↑c * (starRingEnd ℂ) w) ^ b * cG p w = … -/ linear_combination (w^a*conj w^b*cG p w)*hc
  simp only [q,integral_neg] at r
  --> r : -∫ (a_1 : ℂ), a_1 ^ a * (starRingEnd ℂ) a_1 ^ b * cG p a_1 ∂volume = ∫ (a_1 : ℂ), a_1 ^ a * (starRingEnd ℂ) a_1 ^ b * cG p a_1 ∂volume
  linear_combination -r/2
def wp (M m : ℕ) (w : ℂ) := w^(m-M)*conj w^(M-m)
def Ra (M m : ℕ) (a x y : ℝ) (w : ℂ) := wp M m w*(x+y*(w*conj w))*cG a w
lemma rovI (M m n : ℕ) {a b : ℝ} (p : 0<a) (q : 0<b) (x y u v) : HI (fun w => conj (Ra M m a x y w)*Ra M n b u v w) (if m=n then (rov (m-M+(M-m)) a x y b u v:ℂ) else 0) := by
  have k := fun j => cm (add_pos p q) (n-M+(M-m)+j) (m-M+(M-n)+j)
  --> k : ∀ (j : ℕ), HI (fun w => w ^ (n - M + (M - m) + j) * (starRingEnd ℂ) w ^ (m - M + (M - n) + j) * cG (a + b) w) (if n - M + (M - m) + j = m - M + (M - n) + j then ↑(π * ↑(n - M + (M - m) + j).factorial * (1 / (a + b)) ^ (n - M + (M - m) + j + 1)) else 0)
  refine ((((k 0).mul (x*u)).add ((k 1).mul (x*v+y*u))).add ((k 2).mul (y*v))).cg (fun w => ?_) ?_
  --> w : ℂ
  --> ⊢ … = ↑x * ↑u * (w ^ (n - M + (M - m) + 0) * (starRingEnd ℂ) w ^ (m - M + (M - n) + 0) * cG (a + b) w) + (↑x * ↑v + ↑y * ↑u) * (w ^ (n - M + (M - m) + 1) * (starRingEnd ℂ) w ^ (m - M + (M - n) + 1) * cG (a + b) w) + ↑y * ↑v * (w ^ (n - M + (M - m) + 2) * (starRingEnd ℂ) w ^ (m - M + (M - n) + 2) * cG (a + b) w)
  · simp [Ra,wp,cGa]; /-> ⊢ (starRingEnd ℂ) w ^ (m - M) * w ^ (M - m) * (↑x + ↑y * ((starRingEnd ℂ) w * w)) * cG a w * (w ^ (n - M) * (starRingEnd ℂ) w ^ (M - n) * (↑u + ↑v * (w * (starRingEnd ℂ) w)) * cG b w) = ↑x * ↑u * (w ^ (n - M + (M - m)) * (starRingEnd ℂ) w ^ (m - M + (M - n)) * (cG a w * cG b w)) + (↑x * ↑v + ↑y * ↑u) * (… * (cG a w * cG b w)) + ↑y * ↑v * (… * (cG a w * cG b w)) -/ ring
  by_cases e : m=n
  --> e : m = n  ⊢ (long)
  · subst e; generalize m-M+(M-m)=j; unfold rov; generalize a+b=t; simp [Nat.factorial_succ]; ring
  --> e : ¬m = n  ⊢ (long)
  · have : n-M+(M-m)≠m-M+(M-n) := by omega
    simp [e,this]
lemma zmom {p : ℝ} (h : 0<p) : ∃ M : ℕ → ℝ, (∀ n, HI (fun x : ℝ => x^n*rexp (-p*x^2)) (M n)) ∧ M 0=√(π/p) ∧ ∀ n, M (n+1)=n*M (n-1)/(2*p) := by
  have i : ∀ n : ℕ, Integrable fun x : ℝ => x^n*rexp (-p*x^2) := fun n => by
    --> n : ℕ  ⊢ Integrable (fun x => x ^ n * rexp (-p * x ^ 2)) volume
    simpa using integrable_rpow_mul_exp_neg_mul_sq h (s:=n) (by linarith [n.cast_nonneg (α:=ℝ)])
  refine ⟨_,fun n => .of (i n),by simpa using integral_gaussian p,fun n => ?_⟩
  --> n : ℕ
  --> ⊢ ∫ (x : ℝ), x ^ (n + 1) * rexp (-p * x ^ 2) = (↑n * ∫ (x : ℝ), x ^ (n - 1) * rexp (-p * x ^ 2)) / (2 * p)
  have k := ((HI.of (i (n-1))).mul n).sub ((HI.of (i (n+1))).mul (2*p))
  --> k : HI (fun x => ↑n * (x ^ (n - 1) * rexp (-p * x ^ 2)) - 2 * p * (x ^ (n + 1) * rexp (-p * x ^ 2))) ((↑n * ∫ (x : ℝ), x ^ (n - 1) * rexp (-p * x ^ 2)) - 2 * p * ∫ (x : ℝ), x ^ (n + 1) * rexp (-p * x ^ 2))
  have z := integral_eq_zero_of_hasDerivAt_of_integrable (fun x => ((hasDerivAt_pow n x).fun_mul ((hasDerivAt_pow 2 x).const_mul (-p)).exp).congr_deriv (by simp; ring)) k.1 (i n)
  --> z : ∫ (x : ℝ), ↑n * (x ^ (n - 1) * rexp (-p * x ^ 2)) - 2 * p * (x ^ (n + 1) * rexp (-p * x ^ 2)) = 0
  rw [k.2] at z; rw [eq_div_iff (by positivity)]; /-> z : (↑n * ∫ (x : ℝ), x ^ (n - 1) * rexp (-p * x ^ 2)) - 2 * p * ∫ (x : ℝ), x ^ (n + 1) * rexp (-p * x ^ 2) = 0  ⊢ (∫ (x : ℝ), x ^ (n + 1) * rexp (-p * x ^ 2)) * (2 * p) = ↑n * ∫ (x : ℝ), x ^ (n - 1) * rexp (-p * x ^ 2) -/ linarith
def Za (a c x y z : ℝ) := (x+y*(z-c)^2)*rexp (-a*(z-c)^2)
lemma gpr {a b : ℝ} (h : 0<a+b) (c d z : ℝ) : rexp (-a*(z-c)^2)*rexp (-b*(z-d)^2)=rexp (-(a*b/(a+b)*(c-d)^2))*rexp (-(a+b)*(z-(a*c+b*d)/(a+b))^2) := by
  simp only [← exp_add]; congr 1; field_simp; ring
lemma zovI {a b : ℝ} (p : 0<a) (q : 0<b) (c x y d u v) : HI (fun z => Za a c x y z*Za b d u v z) (zov a c x y b d u v) := by
  have h := add_pos p q
  --> h : 0 < a + b
  obtain ⟨M,k,z,r⟩ := zmom h
  --> M : ℕ → ℝ;  k : ∀ (n : ℕ), HI (fun x => x ^ n * rexp (-(a + b) * x ^ 2)) (M n)
  --> z : M 0 = √(π / (a + b));  r : ∀ (n : ℕ), M (n + 1) = ↑n * M (n - 1) / (2 * (a + b))
  let P := (a*c+b*d)/(a+b)
  let A := x+y*(P-c)^2
  let B := u+v*(P-d)^2
  refine ((((((((k 0).mul (A*B)).add ((k 1).mul (2*A*v*(P-d)+2*B*y*(P-c)))).add ((k 2).mul (A*v+B*y+4*y*v*(P-c)*(P-d)))).add ((k 3).mul (2*y*v*(2*P-c-d)))).add ((k 4).mul (y*v))).mp (measurePreserving_sub_right volume P)).mul (rexp (-(a*b/(a+b)*(c-d)^2)))).cg (fun t => ?_) ?_
  --> t : ℝ  ⊢ (long)
  · rw [Za,Za,mul_mul_mul_comm,gpr h]; simp only [A,B,P]; generalize (a*c+b*d)/(a+b)=Q; /-> Q : ℝ  ⊢ (long) -/ ring
  --> ⊢ zov a c x y b d u v = rexp (-(a * b / (a + b) * (c - d) ^ 2)) * (A * B * M 0 + (2 * A * v * (P - d) + 2 * B * y * (P - c)) * M 1 + (A * v + B * y + 4 * y * v * (P - c) * (P - d)) * M 2 + 2 * y * v * (2 * P - c - d) * M 3 + y * v * M 4)
  · rw [zov,zo2,mul_one_div π,show a*b*(1/(a+b))*(d-c)*(d-c)=a*b/(a+b)*(c-d)^2 by ring,← z,zo1]
    --> ⊢ M 0 * … * ((x + y * (b * (1 / (a + b)) * (d - c) * (b * (1 / (a + b)) * (d - c)) + 1 / (a + b) / 2)) * (u + v * (-(a * (1 / (a + b)) * (d - c)) * -(a * (1 / (a + b)) * (d - c)) + 1 / (a + b) / 2)) + y * v * (1 / (a + b) / 2) * (2 * (1 / (a + b) / 2) + 4 * (b * (1 / (a + b)) * (d - c)) * -(a * (1 / (a + b)) * (d - c)))) = rexp (-(a * b / (a + b) * (c - d) ^ 2)) * …
    generalize rexp _=E
    --> E : ℝ  ⊢ M 0 * E * … = E * …
    simp [r,A,B,P]; field_simp; ring
lemma shear {A K} [RCLike K] [NormedAddCommGroup A] [MeasureSpace A] [BorelSpace A] [SecondCountableTopology A] [SFinite (volume : Measure A)] [(volume : Measure A).IsAddRightInvariant] {f : A × A → K} {a} (h : HI f a) (l : A → A) (c : Continuous l) : HI (fun x : A × A => f (x.1,x.2-l x.1)) a :=
  h.mp ((MeasurePreserving.id volume).skew_product (g:=fun x y => y-l x) (by fun_prop) (.of_forall fun x => (measurePreserving_sub_right volume (l x)).map_eq))
lemma z2I {p q t : ℝ} (a : 0<p) (b : 0<q) (h : 0≤t) (c d : ℝ) : HI (fun x : ℝ × ℝ => rexp (-p*(x.1-c)^2)*rexp (-q*(x.2-d)^2)*rexp (-t*(x.1-x.2)^2)) (z2 p q t (c-d)) := by
  have g : ∀ p>0, ∀ c, HI (fun x : ℝ => rexp (-p*(x-c)^2)) √(π/p) := fun p h c => HI.mp ⟨integrable_exp_neg_mul_sq h,integral_gaussian p⟩ (measurePreserving_sub_right volume c)
  refine ((shear ((g ((p*q+t*(p+q))/(q+t)) (by positivity) (c+t*q*(d-c)/(p*q+t*(p+q)))).prod (g (q+t) (by positivity) 0)) (fun x => (q*d+t*x)/(q+t)) (by fun_prop)).mul (rexp (-(p*q*t/(p*q+t*(p+q))*(c-d)^2)))).cg (fun x => ?_) ?_
  --> x : ℝ × ℝ
  --> ⊢ … = rexp (-(p * q * t / (p * q + t * (p + q)) * (c - d) ^ 2)) * (rexp (-((p * q + t * (p + q)) / (q + t)) * ((x.1, x.2 - (q * d + t * x.1) / (q + t)).1 - (c + t * q * (d - c) / (p * q + t * (p + q)))) ^ 2) * rexp (-(q + t) * ((x.1, x.2 - (q * d + t * x.1) / (q + t)).2 - 0) ^ 2))
  · simp only [← exp_add]; congr 1; field_simp; /-> ⊢ (-(p * (x.1 - c) ^ 2) + -(q * (x.2 - d) ^ 2) + -(t * (x.1 - x.2) ^ 2)) * (p * q + t * (p + q)) * (q + t) = -(p * q * t * (c - d) ^ 2 * (q + t)) + (-(x.1 * (p * q + t * (p + q)) - (c * (p * q + t * (p + q)) + q * t * (d - c))) ^ 2 + -((p * q + t * (p + q)) * (x.2 * (q + t) - (q * d + x.1 * t) - (q + t) * 0) ^ 2)) -/ ring
  --> ⊢ z2 p q t (c - d) = rexp (-(p * q * t / (p * q + t * (p + q)) * (c - d) ^ 2)) * (√(π / ((p * q + t * (p + q)) / (q + t))) * √(π / (q + t)))
  · rw [z2,mul_comm,← sqrt_mul (by positivity)]; congr 1
    --> ⊢ π / √(p * q + t * (p + q)) = √(π / ((p * q + t * (p + q)) / (q + t)) * (π / (q + t)))
    rw [show π/((p*q+t*(p+q))/(q+t))*(π/(q+t))=π^2/(p*q+t*(p+q)) by field_simp,sqrt_div (by positivity),sqrt_sq pi_pos.le]
lemma r2I {p q t : ℝ} (hp : 0<p) (hq : 0<q) (h : 0≤t) (a b c d : ℕ) : HI (fun x : ℂ × ℂ => x.1^a*conj x.1^b*(x.2^c*conj x.2^d)*(cG p x.1*cG q x.2*cG t (x.1-x.2))) (r2 a b c d p q t:ℂ) := by
  have P : 0<p+t*q/(q+t) := by positivity
  have Q : 0<q+t := by positivity
  have e : ∀ x y, cG p x*cG q y*cG t (x-y)=cG (p+t*q/(q+t)) x*cG (q+t) (y-(t/(q+t):ℝ)*x) := fun x y => by
    --> x y : ℂ
    --> ⊢ cG p x * cG q y * cG t (x - y) = cG (p + t * q / (q + t)) x * cG (q + t) (y - ↑(t / (q + t)) * x)
    simp only [cG,← Complex.ofReal_mul,← exp_add]; congr 2
    --> ⊢ -p * ‖x‖ ^ 2 + -q * ‖y‖ ^ 2 + -t * ‖x - y‖ ^ 2 = -(p + t * q / (q + t)) * ‖x‖ ^ 2 + -(q + t) * ‖y - ↑(t / (q + t)) * x‖ ^ 2
    simp only [Complex.sq_norm,Complex.normSq_apply,Complex.sub_re,Complex.sub_im,Complex.re_ofReal_mul,Complex.im_ofReal_mul]; field_simp; /-> ⊢ (-(p * (x.re ^ 2 + x.im ^ 2)) + -(q * (y.re ^ 2 + y.im ^ 2)) + -(t * ((x.re - y.re) ^ 2 + (x.im - y.im) ^ 2))) * (q + t) = -((x.re ^ 2 + x.im ^ 2) * (p * (q + t) + q * t)) + -((y.re * (q + t) - x.re * t) ^ 2 + (y.im * (q + t) - x.im * t) ^ 2) -/ ring
  unfold r2
  --> ⊢ HI … ↑(if a + c = b + d then r2b a c d (1 / (p + t * q / (q + t))) (1 / (q + t)) (t / (q + t)) else 0)
  generalize p+t*q/(q+t)=p' at *
  --> p' : ℝ;  P : 0 < p'
  --> e : ∀ (x y : ℂ), cG p x * cG q y * cG t (x - y) = cG p' x * cG (q + t) (y - ↑(t / (q + t)) * x)
  --> ⊢ HI … ↑(if a + c = b + d then r2b a c d (1 / p') (1 / (q + t)) (t / (q + t)) else 0)
  generalize t/(q+t)=l at *
  --> l : ℝ;  e : ∀ (x y : ℂ), cG p x * cG q y * cG t (x - y) = cG p' x * cG (q + t) (y - ↑l * x)
  --> ⊢ HI … ↑(if a + c = b + d then r2b a c d (1 / p') (1 / (q + t)) l else 0)
  generalize q+t=q' at *
  --> q' : ℝ;  Q : 0 < q';  e : ∀ (x y : ℂ), cG p x * cG q y * cG t (x - y) = cG p' x * cG q' (y - ↑l * x)
  --> ⊢ HI … ↑(if a + c = b + d then r2b a c d (1 / p') (1 / q') l else 0)
  refine (shear (HI.sum (range (c+1)) fun j _ => HI.sum (range (d+1)) fun k _ => ((cm P (a+(c-j)) (b+(d-k))).prod (cm Q j k)).mul (c.choose j*d.choose k*l^(c-j)*l^(d-k))) (fun x => l*x) (by fun_prop)).cg (fun ⟨x,y⟩ => ?_) ?_
  --> x✝ : ℂ × ℂ;  x y : ℂ  ⊢ (long)
  · obtain ⟨y,rfl⟩ : ∃ z, y=z+l*x := ⟨y-l*x,by ring⟩
    simp only [e,add_sub_cancel_right,map_add,map_mul,Complex.conj_ofReal,add_pow]
    rw [sum_mul_sum]; simp only [mul_sum,sum_mul]
    exact sum_congr rfl fun _ _ => sum_congr rfl fun _ _ => by ring
  --> ⊢ … = ∑ i ∈ range (c + 1), ∑ i_1 ∈ range (d + 1), ↑(c.choose i) * ↑(d.choose i_1) * ↑l ^ (c - i) * ↑l ^ (d - i_1) * ((if a + (c - i) = b + (d - i_1) then ↑(π * ↑(a + (c - i)).factorial * (1 / p') ^ (a + (c - i) + 1)) else 0) * if i = i_1 then ↑(π * ↑i.factorial * (1 / q') ^ (i + 1)) else 0)
  simp only [mul_ite,mul_zero,sum_ite_eq]
  --> ⊢ … = ∑ x ∈ range (c + 1), if x ∈ range (d + 1) then ↑(c.choose x) * ↑(d.choose x) * ↑l ^ (c - x) * ↑l ^ (d - x) * ((if a + (c - x) = b + (d - x) then ↑(π * ↑(a + (c - x)).factorial * (1 / p') ^ (a + (c - x) + 1)) else 0) * ↑(π * ↑x.factorial * (1 / q') ^ (x + 1))) else 0
  rw [sum_ite_mem,range_inter_range,Nat.add_min_add_right]
  --> ⊢ … = ∑ i ∈ range (min c d + 1), ↑(c.choose i) * ↑(d.choose i) * ↑l ^ (c - i) * ↑l ^ (d - i) * ((if a + (c - i) = b + (d - i) then ↑(π * ↑(a + (c - i)).factorial * (1 / p') ^ (a + (c - i) + 1)) else 0) * ↑(π * ↑i.factorial * (1 / q') ^ (i + 1)))
  split_ifs with E
  --> E : a + c = b + d  ⊢ ↑(r2b a c d (1 / p') (1 / q') l) = …
  · simp only [r2b,r2a,rco,sum_mul]; push_cast
    refine sum_congr rfl fun j m => ?_
    --> j : ℕ;  m : j ∈ range (min c d + 1)  ⊢ (long)
    rw [mem_range] at m
    --> m : j < min c d + 1  ⊢ (long)
    rw [if_pos (by omega),show a+c-j=a+(c-j) by omega]
    --> ⊢ ↑π * ↑π * ↑(c.choose j) * ↑(d.choose j) * ↑j.factorial * ↑(a + (c - j)).factorial * (↑l * ↑l * (1 / ↑p')) ^ (min c d - j) * (1 / ↑q') ^ j * ↑l ^ (c + d - 2 * min c d) * (1 / ↑p') ^ (a + c - min c d + 1) * (1 / ↑q') = ↑(c.choose j) * ↑(d.choose j) * ↑l ^ (c - j) * ↑l ^ (d - j) * (↑π * ↑(a + (c - j)).factorial * (1 / ↑p') ^ (a + (c - j) + 1) * (↑π * ↑j.factorial * (1 / ↑q') ^ (j + 1)))
    generalize (a+(c-j)).factorial=F
    --> F : ℕ
    --> ⊢ … * ↑F * … * (1 / ↑q') ^ j * ↑l ^ (c + d - 2 * min c d) * (1 / ↑p') ^ (a + c - min c d + 1) * (1 / ↑q') = … * (↑π * ↑F * (1 / ↑p') ^ (a + (c - j) + 1) * …)
    rw [show a+(c-j)=a+c-min c d+(min c d-j) by omega,mul_assoc _ ((l:ℂ)^(c-j)),← pow_add,show c-j+(d-j)=c+d-2*min c d+2*(min c d-j) by omega]; /-> ⊢ … = ↑(c.choose j) * ↑(d.choose j) * ↑l ^ (c + d - 2 * min c d + 2 * (min c d - j)) * (↑π * ↑F * (1 / ↑p') ^ (a + c - min c d + (min c d - j) + 1) * …) -/ ring
  --> E : ¬a + c = b + d
  --> ⊢ ↑0 = ∑ i ∈ range (min c d + 1), ↑(c.choose i) * ↑(d.choose i) * ↑l ^ (c - i) * ↑l ^ (d - i) * ((if a + (c - i) = b + (d - i) then ↑(π * ↑(a + (c - i)).factorial * (1 / p') ^ (a + (c - i) + 1)) else 0) * ↑(π * ↑i.factorial * (1 / q') ^ (i + 1)))
  · refine (sum_eq_zero fun j m => ?_).symm
    --> j : ℕ;  m : j ∈ range (min c d + 1)
    --> ⊢ ↑(c.choose j) * ↑(d.choose j) * ↑l ^ (c - j) * ↑l ^ (d - j) * ((if a + (c - j) = b + (d - j) then ↑(π * ↑(a + (c - j)).factorial * (1 / p') ^ (a + (c - j) + 1)) else 0) * ↑(π * ↑j.factorial * (1 / q') ^ (j + 1))) = 0
    rw [mem_range] at m
    --> m : j < min c d + 1
    rw [if_neg (by omega)]; /-> ⊢ ↑(c.choose j) * ↑(d.choose j) * ↑l ^ (c - j) * ↑l ^ (d - j) * (0 * ↑(π * ↑j.factorial * (1 / q') ^ (j + 1))) = 0 -/ simp
def cw (x : Space) : ℂ := ⟨x 0,x 1⟩
lemma cyl : MeasurePreserving fun x : Space => (cw x,x 2) := by
  have a := (volume_preserving_piFinSuccAbove (fun _ : Fin 3 => ℝ) 2).comp (PiLp.volume_preserving_ofLp (Fin 3))
  --> a : MeasurePreserving (⇑(MeasurableEquiv.piFinSuccAbove (fun x => ℝ) 2) ∘ WithLp.ofLp) volume volume
  have b := (Complex.volume_preserving_equiv_real_prod.symm _).comp (volume_preserving_finTwoArrow ℝ)
  --> b : MeasurePreserving (⇑Complex.measurableEquivRealProd.symm ∘ ⇑MeasurableEquiv.finTwoArrow) volume volume
  exact (b.prod (.id volume)).comp (Measure.measurePreserving_swap.comp a)
lemma cyl2 : MeasurePreserving fun x : Space × Space => ((cw x.1,cw x.2),(x.1 2,x.2 2)) := by
  let C : Measure ℂ := volume
  let R : Measure ℝ := volume
  have a := (measurePreserving_prodAssoc C R R).comp ((Measure.measurePreserving_swap.prod (.id R)).comp ((measurePreserving_prodAssoc R C R).symm _))
  exact ((measurePreserving_prodAssoc C C (R.prod R)).symm _).comp (((MeasurePreserving.id C).prod a).comp ((measurePreserving_prodAssoc C R (C.prod R)).comp (cyl.prod cyl)))
lemma cwn (x y : Space) : ‖x-y‖^2=‖cw x-cw y‖^2+(x 2-y 2)^2 := by
  rw [EuclideanSpace.norm_sq_eq,Complex.sq_norm]; simp [Fin.sum_univ_three,Complex.normSq_apply,cw]; /-> ⊢ (x.ofLp 0 - y.ofLp 0) ^ 2 + (x.ofLp 1 - y.ofLp 1) ^ 2 = (x.ofLp 0 - y.ofLp 0) * (x.ofLp 0 - y.ofLp 0) + (x.ofLp 1 - y.ofLp 1) * (x.ofLp 1 - y.ofLp 1) -/ ring
lemma raP (s m u) : 0<ra s m u := lt_max_of_lt_right (by norm_num)
lemma zbP (s u) : 0<zb s u := lt_max_of_lt_right (by norm_num)
def rg (s m u : ℕ) := Ra (Mx s) m (ra s (am s m) u) 1 0
def zg (s u : ℕ) := Za (zb s u) (zc s u) 1 0
def rho (s m i : ℕ) (w : ℂ) := ∑ u ∈ range (nu s (am s m)), cr s (am s m) i u*rg s m u w
def zet (s j : ℕ) (z : ℝ) := ∑ u ∈ range (NZP s), cz s j u*zg s u z
def orb (s m p : ℕ) (x : Space) : ℂ := ∑ i ∈ range (br s (am s m)), ∑ j ∈ range (Bz s), ph s (am s m) p i j*(rho s m i (cw x)*zet s j (x 2))
def Orb (s o : ℕ) := orb s (mu s o) (pp s o)
def ipc {A} [MeasureSpace A] (f g : A → ℂ) := ∫ x, conj (f x)*g x
lemma flat {K} [AddCommMonoid K] {N M : ℕ} {n a b : ℕ → ℕ} (h : N=∑ k ∈ range M, n k ∧ ∀ m<M, ∀ p<n m, a (∑ k ∈ range m, n k+p)=m ∧ b (∑ k ∈ range m, n k+p)=p) (f : ℕ → ℕ → ℕ → K) : ∑ o ∈ range N, f o (a o) (b o)=∑ m ∈ range M, ∑ p ∈ range (n m), f (∑ k ∈ range m, n k+p) m p := by
  obtain ⟨rfl,h⟩ := h
  --> h : ∀ m < M, ∀ p < n m, a (∑ k ∈ range m, n k + p) = m ∧ b (∑ k ∈ range m, n k + p) = p
  --> ⊢ ∑ o ∈ range (∑ k ∈ range M, n k), f o (a o) (b o) = …
  induction M with
  --> h : ∀ m < 0, ∀ p < n m, a (∑ k ∈ range m, n k + p) = m ∧ b (∑ k ∈ range m, n k + p) = p
  --> ⊢ ∑ o ∈ range (∑ k ∈ range 0, n k), f o (a o) (b o) = ∑ m ∈ range 0, …
  | zero => simp
  | succ M ih =>
    --> ih : (∀ m < M, ∀ p < n m, a (∑ k ∈ range m, n k + p) = m ∧ b (∑ k ∈ range m, n k + p) = p) → ∑ o ∈ range (∑ k ∈ range M, n k), f o (a o) (b o) = ∑ m ∈ range M, ∑ p ∈ range (n m), f (∑ k ∈ range m, n k + p) m p
    --> h : ∀ m < M + 1, ∀ p < n m, a (∑ k ∈ range m, n k + p) = m ∧ b (∑ k ∈ range m, n k + p) = p
    --> ⊢ ∑ o ∈ range (∑ k ∈ range (M + 1), n k), f o (a o) (b o) = ∑ m ∈ range (M + 1), …
    rw [sum_range_succ,sum_range_add,sum_range_succ,ih fun m l => h m (by omega)]
    --> ⊢ ∑ m ∈ range M, … + ∑ x ∈ range (n M), f (∑ x ∈ range M, n x + x) (a (∑ x ∈ range M, n x + x)) (b (∑ x ∈ range M, n x + x)) = ∑ x ∈ range M, ∑ p ∈ range (n x), f (∑ k ∈ range x, n k + p) x p + ∑ p ∈ range (n M), f (∑ k ∈ range M, n k + p) M p
    congr 1; refine sum_congr rfl fun p l => ?_
    --> p : ℕ;  l : p ∈ range (n M)
    --> ⊢ f (∑ x ∈ range M, n x + p) (a (∑ x ∈ range M, n x + p)) (b (∑ x ∈ range M, n x + p)) = f (∑ k ∈ range M, n k + p) M p
    have := h M (by omega) p (mem_range.1 l)
    --> this : a (∑ k ∈ range M, n k + p) = M ∧ b (∑ k ∈ range M, n k + p) = p
    rw [this.1,this.2]
def OneB (s : ℕ) := ∀ u : Space → ℝ, ContDiff ℝ 1 u → HasCompactSupport u → ∑ o ∈ range (NO s), (ee s o+3.8)*‖ipc (Orb s o) fun x => u x‖^2 ≤ ∫ x, (0.499999*∑ k, fderiv ℝ u x (e3 k)^2+(3.8-Wn x)*u x^2)
def GramB (s : ℕ) := ∀ c : ℕ → ℂ, (∑ p ∈ range (NO s), ∑ q ∈ range (NO s), conj (c p)*c q*ipc (Orb s p) (Orb s q)).re ≤ ∑ p ∈ range (NO s), ‖c p‖^2
def pf (s a : ℕ) (x : Space × Space) : ℂ := ∑ p ∈ range (NO s), ∑ q ∈ range (NO s), ff s a p q*(Orb s p x.1*Orb s q x.2)
def RepB (s : ℕ) := ∀ a<NF s, ∀ b<NF s, HI (fun x : Space × Space => kap s (‖x.1-x.2‖^2)*(conj (pf s a x)*pf s b x)) (MM s a b:ℂ)
end LB
end

end
section
open MeasureTheory Numerics Real Finset
noncomputable section
set_option maxHeartbeats 1000000
open ComplexConjugate
namespace LB

@[fun_prop] lemma bdR {f : Space → ℝ} (h : Bd f) : Bd fun x => (f x:ℂ) := fun e p => ⟨Complex.measurable_ofReal.comp (h e p).1,Complex.isBigO_ofReal_left.2 (h e p).2⟩
@[fun_prop] lemma bdC {f : Space → ℂ} (h : Bd f) : Bd fun x => star (f x) := fun e p => ⟨continuous_star.measurable.comp (h e p).1,.of_norm_left (by simpa using (h e p).2.norm_left)⟩
@[fun_prop] lemma bdW : Bd fun x => cw x := by
  rw [show cw=fun x => (xc 0 x:ℂ)+xc 1 x*Complex.I from funext fun x => Complex.mk_eq_add_mul_I _ _]; /-> ⊢ Bd fun x => (fun x => ↑(xc 0 x) + ↑(xc 1 x) * Complex.I) x -/ fun_prop
def CD (i : Fin 3) (f g : Space → ℂ) := ∀ x, HasDerivAt (fun t : ℝ => f (x+t•e3 i)) (g x) 0
section
variable {i : Fin 3} {f g f' g' : Space → ℂ}
lemma CD.const (c) : CD i (fun _ => c) (fun _ => 0) := fun _ => hasDerivAt_const _ _
lemma CD.add (h : CD i f f') (k : CD i g g') : CD i (fun x => f x+g x) (fun x => f' x+g' x) := fun x => (h x).add (k x)
lemma CD.mul (h : CD i f f') (k : CD i g g') : CD i (fun x => f x*g x) (fun x => f' x*g x+f x*g' x) := fun x => by simpa using (h x).fun_mul (k x)
lemma CD.cm (h : CD i f f') (c) : CD i (fun x => c*f x) (fun x => c*f' x) := fun x => (h x).const_mul c
lemma CD.pow (h : CD i f f') (n : ℕ) : CD i (fun x => f x^n) (fun x => n*f x^(n-1)*f' x) := fun x => by simpa using (h x).fun_pow n
lemma CD.st (h : CD i f f') : CD i (fun x => star (f x)) (fun x => star (f' x)) := fun x => (h x).star
lemma CD.cg (h : CD i f f') (e : ∀ x, g x=f' x) : CD i f g := fun x => e x ▸ h x
lemma CD.lin (c : ℂ) (h : ∀ x (t : ℝ), f (x+t•e3 i)=f x+t*c) : CD i f fun _ => c := fun x => by
  --> ⊢ HasDerivAt (fun t => f (x + t • e3 i)) ((fun x => c) x) 0
  simpa [h] using (((hasDerivAt_id (0:ℝ)).ofReal_comp).mul_const c).const_add (f x)
lemma dI (a : Dec f) (b : Dec g) : HI (fun x => conj (f x)*g x) (ipc f g) := .of (b.mul (bdC a.bd)).int
lemma CD.re (h : CD i f f') (l : ℂ →L[ℝ] ℝ) : HD (e3 i) (fun x => l (f x)) (fun x => l (f' x)) := fun x => l.hasFDerivAt.comp_hasDerivAt _ (h x)
end
def DD : Submodule ℝ (Space → ℂ) where
  carrier := {f | Dec f}
  zero_mem' := Dec.zero
  add_mem' := Dec.add
  smul_mem' c _ h := Dec.mul h (.const (c:ℂ))
lemma dd (f : DD) : Dec f.1 := f.2
lemma ipI0 (f g : DD) : HI (fun x => (f.1 x).re*(g.1 x).re+(f.1 x).im*(g.1 x).im) (ipc f.1 g.1).re := (dI (dd f) (dd g)).re.cg (by simp) rfl
def ip : DD →ₗ[ℝ] DD →ₗ[ℝ] ℝ := LinearMap.mk₂ ℝ (fun f g => (ipc f.1 g.1).re)
  (fun a b c => (ipI0 _ _).2.symm.trans (((ipI0 a c).add (ipI0 b c)).cg (fun x => by simp; ring) rfl).2)
  (fun a b c => (ipI0 _ _).2.symm.trans (((ipI0 b c).mul a).cg (fun x => by simp; ring) rfl).2)
  (fun a b c => (ipI0 _ _).2.symm.trans (((ipI0 a b).add (ipI0 a c)).cg (fun x => by simp; ring) rfl).2)
  (fun a b c => (ipI0 _ _).2.symm.trans (((ipI0 b c).mul a).cg (fun x => by simp; ring) rfl).2)
lemma ipI (f g : DD) : HI (fun x => (f.1 x).re*(g.1 x).re+(f.1 x).im*(g.1 x).im) (ip f g) := ipI0 f g
lemma ipS (f g) : ip f g=ip g f := (ipI f g).2.symm.trans ((ipI g f).cg (fun x => by ring) rfl).2
lemma ipP (f) : 0 ≤ ip f f := (ipI f f).2 ▸ integral_nonneg fun x => add_nonneg (mul_self_nonneg _) (mul_self_nonneg _)
def Sm : Submodule ℝ (DD × (Fin 3 → DD)) where
  carrier := {u | ∀ i, CD i u.1.1 (u.2 i).1}
  zero_mem' _ := .const 0
  add_mem' a b i := (a i).add (b i)
  smul_mem' c _ h i := (h i).cm c
def J : Sm →ₗ[ℝ] DD := ⟨⟨fun u => u.1.1,fun _ _ => rfl⟩,fun _ _ => rfl⟩
def Jd (i : Fin 3) : Sm →ₗ[ℝ] DD := ⟨⟨fun u => u.1.2 i,fun _ _ => rfl⟩,fun _ _ => rfl⟩
def pot (c : ℕ) (x : Space) := ep c-ch c*WW (‖x-nuc c‖^2)
variable (w : Wok)
include w in
lemma potB (c) : Bd (pot c) := by
  have := WWc
  --> this : Continuous WW
  refine (Bd.const _).sub ((Bd.const _).mul (.lin (by fun_prop) (WW 0) (WW0 w _) fun x => ?_))
  --> x : Space  ⊢ ‖WW (‖x - nuc c‖ ^ 2)‖ ≤ WW 0 + ‖x‖
  rw [norm_of_nonneg (WW0 w _)]; /-> ⊢ WW (‖x - nuc c‖ ^ 2) ≤ WW 0 + ‖x‖ -/ exact le_add_of_le_of_nonneg (WWa w (by positivity)) (norm_nonneg _)
def Po (c : ℕ) : DD →ₗ[ℝ] DD where
  toFun f := ⟨fun x => pot c x*f.1 x,(dd f).mul (bdR (potB w c))⟩
  map_add' _ _ := by ext; simp; /-> x✝ : Space  ⊢ ↑(pot c x✝) * (↑x✝² x✝ + ↑x✝¹ x✝) = ↑(pot c x✝) * ↑x✝² x✝ + ↑(pot c x✝) * ↑x✝¹ x✝ -/ ring
  map_smul' _ _ := by ext; simp; /-> x✝ : Space  ⊢ ↑(pot c x✝) * (↑x✝² * ↑x✝¹ x✝) = ↑x✝² * (↑(pot c x✝) * ↑x✝¹ x✝) -/ ring
lemma PoA (c f x) : (Po w c f).1 x=pot c x*f.1 x := rfl
def BB (c : ℕ) : Sm →ₗ[ℝ] Sm →ₗ[ℝ] ℝ := LinearMap.mk₂ ℝ (fun u v => th c/2*∑ i, ip (Jd i u) (Jd i v)+ip (J u) (Po w c (J v)))
  (by intros; simp [Fin.sum_univ_three]; ring) (by intros; simp [Fin.sum_univ_three]; ring) (by intros; simp [Fin.sum_univ_three]; ring) (by intros; simp [Fin.sum_univ_three]; /-> c✝ : ℝ;  m✝ n✝ : ↥Sm  ⊢ th c / 2 * (c✝ * (ip ((Jd 0) m✝)) ((Jd 0) n✝) + c✝ * (ip ((Jd 1) m✝)) ((Jd 1) n✝) + c✝ * (ip ((Jd 2) m✝)) ((Jd 2) n✝)) + c✝ * (ip (J m✝)) ((Po w c) (J n✝)) = c✝ * (th c / 2 * ((ip ((Jd 0) m✝)) ((Jd 0) n✝) + (ip ((Jd 1) m✝)) ((Jd 1) n✝) + (ip ((Jd 2) m✝)) ((Jd 2) n✝)) + (ip (J m✝)) ((Po w c) (J n✝))) -/ ring)
lemma BBa (c u v) : BB w c u v=th c/2*∑ i, ip (Jd i u) (Jd i v)+ip (J u) (Po w c (J v)) := rfl
def den (c : ℕ) (l : ℂ →L[ℝ] ℝ) (u v : Sm) (x : Space) := th c/2*∑ i, l ((Jd i u).1 x)*l ((Jd i v).1 x)+pot c x*(l ((J u).1 x)*l ((J v).1 x))
lemma BBI (c u v) : HI (fun x => den c Complex.reCLM u v x+den c Complex.imCLM u v x) (BB w c u v) :=
  (((HI.sum univ fun i _ => ipI (Jd i u) (Jd i v)).mul (th c/2)).add (ipI (J u) (Po w c (J v)))).cg (fun x => by simp [den,PoA,Fin.sum_univ_three]; ring) rfl
lemma BBS (c u v) : BB w c u v=BB w c v u := (BBI w c u v).2.symm.trans ((BBI w c v u).cg (fun x => by simp only [den,mul_comm]) rfl).2
lemma decT {f : Space → ℝ} (h : Dec f) (a) : Dec fun x => f (x+a) := by
  obtain ⟨e,n,m,o⟩ := h
  --> e : ℝ;  n : e < 0;  m : Measurable f;  o : f =O[⊤] fun x => rexp (e * ‖x‖)
  refine ⟨e,n,by fun_prop,(o.comp_tendsto (k:=fun x => x+a) Filter.tendsto_top).trans (.of_bound (rexp (-e*‖a‖)) (.of_forall fun x => ?_))⟩
  --> x : Space  ⊢ ‖((fun x => rexp (e * ‖x‖)) ∘ fun x => x + a) x‖ ≤ rexp (-e * ‖a‖) * ‖rexp (e * ‖x‖)‖
  simp [← exp_add]; /-> ⊢ e * ‖a‖ + e * ‖x + a‖ ≤ e * ‖x‖ -/ nlinarith [norm_le_add_norm_add x a]
def toV (c : ℕ) (l : ℂ →L[ℝ] ℝ) : Sm →ₗ[ℝ] Hy.V where
  toFun u := ⟨(fun x => l ((J u).1 (x+nuc c)),fun i x => l ((Jd i u).1 (x+nuc c))),decT ((dd _).map l) _,fun i => ⟨decT ((dd _).map l) _,fun x _ => by simp only [add_right_comm x _ (nuc c)]; /-> ⊢ HasDerivAt (fun t => l (↑(J u) (x + nuc c + t • e3 i))) (l (↑((Jd i) u) (x + nuc c))) 0 -/ exact CD.re (u.2 i) l (x+nuc c)⟩⟩
  map_add' _ _ := by ext <;> simp
  map_smul' _ _ := by ext <;> simp [-Complex.real_smul]
def bL (g : Hy.V) : Hy.V →ₗ[ℝ] ℝ where
  toFun u := Hy.b u g
  map_add' u v := (((HI.of (g.2.1.mul u.2.1.bd).intr).add (.of (g.2.1.mul v.2.1.bd).intr)).cg (fun x => by simp; ring) rfl).2
  map_smul' c u := (((HI.of (g.2.1.mul u.2.1.bd).intr).mul c).cg (fun x => by simp; ring) rfl).2
lemma cntC (c) : ∃ L : Sm →ₗ[ℝ] (Fin (if c=0 then 14 else 1) → ℝ × ℝ), ∀ u, L u=0 → 0≤BB w c u u := by
  obtain ⟨g,h⟩ := Hy.cnt w c
  --> g : Fin (if c = 0 then 14 else 1) → ↥Hy.V
  --> h : ∀ (u : ↥Hy.V), (∀ (i : Fin (if c = 0 then 14 else 1)), Hy.b u (g i) = 0) → 0 ≤ ∫ (x : Space), th c / 2 * ∑ i, (↑u).2 i x ^ 2 + (ep c - ch c * WW (‖x‖ ^ 2)) * (↑u).1 x ^ 2
  refine ⟨.pi fun i => (bL (g i) ∘ₗ toV c Complex.reCLM).prod (bL (g i) ∘ₗ toV c Complex.imCLM),fun u z => ?_⟩
  --> u : ↥Sm
  --> z : (LinearMap.pi fun i => (bL (g i) ∘ₗ toV c Complex.reCLM).prod (bL (g i) ∘ₗ toV c Complex.imCLM)) u = 0
  have d := fun (l : ℂ →L[ℝ] ℝ) f => ((dd f).map l).mul ((dd f).map l).bd
  --> d : ∀ (l : ℂ →L[ℝ] ℝ) (f : ↥DD), Dec fun x => l (↑f x) * l (↑f x)
  have i : ∀ l, Integrable (den c l u u) := fun l => (((HI.sum univ fun i _ => .of (d l (Jd i u)).int).mul _).add (.of ((d l _).mul (potB w c)).int)).1
  have k : ∀ l, (∀ i, Hy.b (toV c l u) (g i)=0) → 0≤∫ x, den c l u u x := fun l z => by
    --> l : ℂ →L[ℝ] ℝ;  z : ∀ (i : Fin (if c = 0 then 14 else 1)), Hy.b ((toV c l) u) (g i) = 0
    --> ⊢ 0 ≤ ∫ (x : Space), den c l u u x
    rw [← integral_add_right_eq_self _ (nuc c)]
    --> ⊢ 0 ≤ ∫ (x : Space), den c l u u (x + nuc c) ∂volume
    simpa [den,pot,toV,sq] using h _ z
  rw [← (BBI w c u u).2,integral_add (i _) (i _)]
  --> ⊢ 0 ≤ ∫ (a : Space), den c Complex.reCLM u u a ∂volume + ∫ (a : Space), den c Complex.imCLM u u a ∂volume
  exact add_nonneg (k _ fun i => congrArg Prod.fst (congrFun z i)) (k _ fun i => congrArg Prod.snd (congrFun z i))
def At (M m : ℕ) (e : ℂ) (a x y b c u v : ℝ) (r : Space) : ℂ := e*(Ra M m a x y (cw r)*Za b c u v (r 2))
def Ga (a b c : ℝ) (x : Space) : ℂ := rexp (-a*(x 0^2+x 1^2)-b*(x 2-c)^2)
lemma AtE (M m e a x y b c u v r) : At M m e a x y b c u v r=e*(cw r^(m-M)*star (cw r)^(M-m))*(x+y*(cw r*star (cw r)))*(u+v*(xc 2 r-c)^2)*Ga a b c r := by
  have : Ga a b c r=cG a (cw r)*rexp (-b*(r 2-c)^2) := by
    rw [Ga,cG,← Complex.ofReal_mul,← exp_add,Complex.sq_norm]; congr 2; simp [cw]; /-> ⊢ -(a * (r.ofLp 0 ^ 2 + r.ofLp 1 ^ 2)) - b * (r.ofLp 2 - c) ^ 2 = -(a * (r.ofLp 0 * r.ofLp 0 + r.ofLp 1 * r.ofLp 1)) + -(b * (r.ofLp 2 - c) ^ 2) -/ ring
  simp [this,At,Ra,Za,wp,xc]; /-> ⊢ e * (cw r ^ (m - M) * (starRingEnd ℂ) (cw r) ^ (M - m) * (↑x + ↑y * (cw r * (starRingEnd ℂ) (cw r))) * cG a (cw r) * ((↑u + ↑v * (↑(r.ofLp 2) - ↑c) ^ 2) * Complex.exp (-(↑b * (↑(r.ofLp 2) - ↑c) ^ 2)))) = e * (cw r ^ (m - M) * (starRingEnd ℂ) (cw r) ^ (M - m)) * (↑x + ↑y * (cw r * (starRingEnd ℂ) (cw r))) * (↑u + ↑v * (↑(r.ofLp 2) - ↑c) ^ 2) * (cG a (cw r) * Complex.exp (-(↑b * (↑(r.ofLp 2) - ↑c) ^ 2))) -/ ring
lemma GaD {a b : ℝ} (p : 0<a) (q : 0<b) (c) : Dec (Ga a b c) := by
  obtain ⟨k,k0,k1,k2⟩ : ∃ k>0, k≤a ∧ k≤b/2 := ⟨min a (b/2),by positivity,by simp,by simp⟩
  refine ⟨-k,by linarith,.of (by unfold Ga; fun_prop) (rexp (k+b*c^2)) fun x => ?_⟩
  --> x : Space  ⊢ ‖Ga a b c x‖ ≤ rexp (k + b * c ^ 2) * rexp (-k * ‖x‖)
  rw [Ga,Complex.norm_real,norm_eq_abs,abs_exp,← exp_add,exp_le_exp]
  --> ⊢ -a * (x.ofLp 0 ^ 2 + x.ofLp 1 ^ 2) - b * (x.ofLp 2 - c) ^ 2 ≤ k + b * c ^ 2 + -k * ‖x‖
  have n : ‖x‖^2=x 0^2+x 1^2+x 2^2 := by simp [EuclideanSpace.norm_sq_eq,Fin.sum_univ_three]
  have l : ‖x‖≤1+x 0^2+x 1^2+x 2^2 := by nlinarith [sq_nonneg (‖x‖-1/2)]
  linarith [mul_le_mul_of_nonneg_left l k0.le,mul_le_mul_of_nonneg_right k1 (show 0≤x 0^2+x 1^2 by positivity),mul_le_mul_of_nonneg_right k2 (sq_nonneg (x 2)),mul_nonneg q.le (sq_nonneg (x 2-2*c))]
def AtD (M m : ℕ) (e : ℂ) {a b : ℝ} (p : 0<a) (q : 0<b) (x y c u v : ℝ) : DD := ⟨At M m e a x y b c u v,Dec.cg ((GaD p q c).mul (by fun_prop)) (AtE M m e a x y b c u v)⟩
lemma prim (M m : ℕ) (e : ℂ) {a b : ℝ} (p : 0<a) (q : 0<b) (c) : ∃ (g : Sm) (L : DD), J g=AtD M m e p q 1 0 c 1 0 ∧ (∀ x, L.1 x=2*At M m e a (2*a*((m-M+(M-m)+1:ℕ))) (-2*a^2) b c 1 0 x+2*At M m e a 1 0 b c b (-2*b^2) x) ∧ ∀ u, ∑ i, ip (Jd i u) (Jd i g)=ip (J u) L := by
  let A : Fin 3 → ℝ := ![-2*a,-2*a,-2*b]
  let C : Fin 3 → ℝ := ![0,0,c]
  have dG : ∀ i, CD i (Ga a b c) fun x => A i*(xc i x-C i)*Ga a b c x := fun i x =>
    ((HD.quad (v:=e3 i) (f:=fun x : Space => -a*(x 0^2+x 1^2)-b*(x 2-c)^2) (g:=fun x => A i*(x i-C i)) (A i/2) (fun x t => by fin_cases i <;> simp [A,C,e3] <;> ring)).exp x).ofReal_comp.congr_deriv (by simp only [Ga,xc]; push_cast; /-> i : Fin 3;  x : Space  ⊢ Complex.exp (-↑a * (↑(x.ofLp 0) ^ 2 + ↑(x.ofLp 1) ^ 2) - ↑b * (↑(x.ofLp 2) - ↑c) ^ 2) * (↑(A i) * (↑(x.ofLp i) - ↑(C i))) = ↑(A i) * (↑(x.ofLp i) - ↑(C i)) * Complex.exp (-↑a * (↑(x.ofLp 0) ^ 2 + ↑(x.ofLp 1) ^ 2) - ↑b * (↑(x.ofLp 2) - ↑c) ^ 2) -/ ring)
  have dw : ∀ i, CD i cw fun _ => cw (e3 i) := fun i => .lin _ fun x t => by simp [cw,Complex.ext_iff]
  --> dw : ∀ (i : Fin 3), CD i cw fun x => cw (e3 i)
  have dl : ∀ i, CD i (fun x => A i*(xc i x-C i)) fun _ => A i := fun i => .lin _ fun x t => by simp [xc,e3]; /-> i : Fin 3;  x : Space;  t : ℝ  ⊢ ↑(A i) * (↑(x.ofLp i) + ↑t - ↑(C i)) = ↑(A i) * (↑(x.ofLp i) - ↑(C i)) + ↑t * ↑(A i) -/ ring
  --> dl : ∀ (i : Fin 3), CD i (fun x => ↑(A i) * (↑(xc i x) - ↑(C i))) fun x => ↑(A i)
  obtain ⟨W,v,bw,dW,eW,hv⟩ : ∃ (W : Space → ℂ) (v : Fin 3 → ℂ), Bd W ∧ (∀ i, CD i W fun _ => v i) ∧ (∀ x, cw x^(m-M)*star (cw x)^(M-m)=W x^(m-M+(M-m))) ∧ v 0=1 ∧ v 2=0 ∧ v 1^2= -1 ∧ ∀ x, W x=x 0+v 1*x 1 := by
    rcases le_total M m with l|l
    --> l : M ≤ m
    · exact ⟨cw,_,bdW,dw,by simp [l],by simp [cw,e3,Complex.ext_iff,sq]⟩
    --> l : m ≤ M
    · exact ⟨_,_,bdC bdW,fun i => (dw i).st,by simp [l],by simp [cw,e3,Complex.ext_iff,sq]⟩
  --> W : Space → ℂ;  v : Fin 3 → ℂ;  bw : Bd W;  dW : ∀ (i : Fin 3), CD i W fun x => v i
  --> eW : ∀ (x : Space), cw x ^ (m - M) * star (cw x) ^ (M - m) = W x ^ (m - M + (M - m))
  --> hv : v 0 = 1 ∧ v 2 = 0 ∧ v 1 ^ 2 = -1 ∧ ∀ (x : Space), W x = ↑(x.ofLp 0) + v 1 * ↑(x.ofLp 1)
  generalize m-M+(M-m)=n at *
  --> n : ℕ;  eW : ∀ (x : Space), cw x ^ (m - M) * star (cw x) ^ (M - m) = W x ^ n
  --> ⊢ ∃ g L, J g = AtD M m e p q 1 0 c 1 0 ∧ (∀ (x : Space), ↑L x = 2 * At M m e a (2 * a * ↑(n + 1)) (-2 * a ^ 2) b c 1 0 x + …) ∧ …
  have G := GaD p q c
  --> G : Dec (Ga a b c)
  let P := fun i x => (n*v i)*W x^(n-1)+W x^n*(A i*(xc i x-C i))
  let Q := fun i x => n*v i*((n-1:ℕ)*W x^(n-1-1)*v i)+n*W x^(n-1)*v i*(A i*(xc i x-C i))+W x^n*A i+P i x*(A i*(xc i x-C i))
  let g0 : DD := ⟨fun x => e*W x^n*Ga a b c x,G.mul (by fun_prop)⟩
  let g1 : Fin 3 → DD := fun i => ⟨fun x => e*P i x*Ga a b c x,G.mul (by simp only [P]; /-> i : Fin 3  ⊢ Bd fun x => e * (↑n * v i * W x ^ (n - 1) + W x ^ n * (↑(A i) * (↑(xc i x) - ↑(C i)))) -/ fun_prop)⟩
  let g2 : Fin 3 → DD := fun i => ⟨fun x => e*Q i x*Ga a b c x,G.mul (by simp only [P,Q]; /-> i : Fin 3  ⊢ Bd fun x => e * (↑n * v i * (↑(n - 1) * W x ^ (n - 1 - 1) * v i) + ↑n * W x ^ (n - 1) * v i * (↑(A i) * (↑(xc i x) - ↑(C i))) + W x ^ n * ↑(A i) + (↑n * v i * W x ^ (n - 1) + W x ^ n * (↑(A i) * (↑(xc i x) - ↑(C i)))) * (↑(A i) * (↑(xc i x) - ↑(C i)))) -/ fun_prop)⟩
  have d2 : ∀ i, CD i (g1 i).1 (g2 i).1 := fun i => ((((((dW i).pow (n-1)).cm (n*v i)).add (((dW i).pow n).mul (dl i))).cm e).mul (dG i)).cg fun x => by simp only [g2,P,Q]; /-> i : Fin 3;  x : Space  ⊢ (long) -/ ring
  refine ⟨⟨(g0,g1),fun i => ((((dW i).pow n).cm e).mul (dG i)).cg fun x => by simp only [g1,P]; ring⟩,-∑ i, g2 i,?_,fun x => ?_,fun u => ?_⟩
  --> ⊢ J ⟨(g0, g1), ⋯⟩ = AtD M m e p q 1 0 c 1 0
  · ext x; change e*_*_=At _ _ _ _ _ _ _ _ _ _ x; rw [AtE,eW]; /-> x : Space  ⊢ e * W x ^ n * Ga a b c x = e * W x ^ n * (↑1 + ↑0 * (cw x * star (cw x))) * (↑1 + ↑0 * (↑(xc 2 x) - ↑c) ^ 2) * Ga a b c x -/ simp
  --> x : Space  ⊢ ↑(-∑ i, g2 i) x = …
  · have k : n*W x^(n-1)*(x 0+v 1*x 1)=n*W x^n := by rw [← hv.2.2.2]; /-> ⊢ ↑n * W x ^ (n - 1) * W x = ↑n * W x ^ n -/ cases n <;> simp [pow_succ,mul_assoc]
    have z : cw x*star (cw x)=x 0^2+x 1^2 := by simp [cw,Complex.ext_iff,sq,mul_comm]
    simp only [AtE,eW,z]
    --> ⊢ ↑(-∑ i, g2 i) x = 2 * (e * W x ^ n * (↑(2 * a * ↑(n + 1)) + ↑(-2 * a ^ 2) * (↑(x.ofLp 0) ^ 2 + ↑(x.ofLp 1) ^ 2)) * (↑1 + ↑0 * (↑(xc 2 x) - ↑c) ^ 2) * Ga a b c x) + 2 * (e * W x ^ n * (↑1 + ↑0 * (↑(x.ofLp 0) ^ 2 + ↑(x.ofLp 1) ^ 2)) * (↑b + ↑(-2 * b ^ 2) * (↑(xc 2 x) - ↑c) ^ 2) * Ga a b c x)
    simp [Fin.sum_univ_three,g2,Q,P,A,C,hv.1,hv.2.1,xc]
    linear_combination e*Ga a b c x*(4*a*k-n*(n-1:ℕ)*W x^(n-1-1)*hv.2.2.1)
  --> u : ↥Sm  ⊢ ∑ i, (ip ((Jd i) u)) ((Jd i) ⟨(g0, g1), ⋯⟩) = (ip (J u)) (-∑ i, g2 i)
  rw [map_neg,map_sum,← sum_neg_distrib]
  --> ⊢ ∑ i, (ip ((Jd i) u)) ((Jd i) ⟨(g0, g1), ⋯⟩) = ∑ x, -(ip (J u)) (g2 x)
  refine sum_congr rfl fun i _ => eq_neg_of_add_eq_zero_left ?_
  --> i : Fin 3;  x✝ : i ∈ univ  ⊢ (ip ((Jd i) u)) ((Jd i) ⟨(g0, g1), ⋯⟩) + (ip (J u)) (g2 i) = 0
  have k := ((dI (dd (Jd i u)) (dd (g1 i))).add (dI (dd (J u)) (dd (g2 i)))).re
  --> k : HI (fun x => ((starRingEnd ℂ) (↑((Jd i) u) x) * ↑(g1 i) x + (starRingEnd ℂ) (↑(J u) x) * ↑(g2 i) x).re) (ipc ↑((Jd i) u) ↑(g1 i) + ipc ↑(J u) ↑(g2 i)).re
  exact k.2.symm.trans ((((CD.st (u.2 i)).mul (d2 i)).re Complex.reCLM).zero (dI (dd (J u)) (dd (g1 i))).re.1 k.1).2
lemma core {I : Type} [Fintype I] (n : Fintype.card I=30) (X : ℕ → (I → ℝ) →ₗ[ℝ] Sm) (h : ∀ b, 0≤∑ c ∈ range 2, BB w c (X c b) (X c b) → b=0) (u : ℕ → Sm) : ∃ b, 0≤∑ c ∈ range 2, BB w c (u c-X c b) (u c-X c b) := by
  choose L k using cntC w
  --> L : (c : ℕ) → ↥Sm →ₗ[ℝ] Fin (if c = 0 then 14 else 1) → ℝ × ℝ
  --> k : ∀ (c : ℕ) (u : ↥Sm), (L c) u = 0 → 0 ≤ ((BB w c) u) u
  let T := (L 0 ∘ₗ X 0).prod (L 1 ∘ₗ X 1)
  simp only [sum_range_succ,sum_range_zero,zero_add] at *
  --> h : ∀ (b : I → ℝ), 0 ≤ ((BB w 0) ((X 0) b)) ((X 0) b) + ((BB w 1) ((X 1) b)) ((X 1) b) → b = 0
  --> ⊢ ∃ b, 0 ≤ ((BB w 0) (u 0 - (X 0) b)) (u 0 - (X 0) b) + ((BB w 1) (u 1 - (X 1) b)) (u 1 - (X 1) b)
  have i : Function.Injective T := (injective_iff_map_eq_zero T).2 fun b z => h b (add_nonneg (k _ _ (congrArg Prod.fst z)) (k _ _ (congrArg Prod.snd z)))
  obtain ⟨b,z⟩ := (LinearMap.injective_iff_surjective_of_finrank_eq_finrank (by simp [n,Module.finrank_pi_fintype])).1 i (L 0 (u 0),L 1 (u 1))
  --> b : I → ℝ;  z : T b = ((L 0) (u 0), (L 1) (u 1))
  exact ⟨b,add_nonneg (k _ _ (by exact ((L 0).map_sub (u 0) (X 0 b)).trans (sub_eq_zero.2 (congrArg Prod.fst z.symm)))) (k _ _ (by exact ((L 1).map_sub (u 1) (X 1 b)).trans (sub_eq_zero.2 (congrArg Prod.snd z.symm))))⟩
end LB
end

end
section
open MeasureTheory Numerics Real Finset
noncomputable section
set_option maxHeartbeats 1000000
open ComplexConjugate
namespace LB.O
lemma ZHe {s i j k l} (h : j ≤ i) : ZH s i j k l=∑ c∈range 2,∑ d∈range 2,zov (zA s c k i) (zC s c k i) (zX s c k i) (zY s c k i) (zA s d l j) (zC s d l j) (zX s d l j) (zY s d l j) := by
  rw [ZH,if_pos h]
  --> ⊢ (if k < 2 ∨ l < 2 then … else √(π * (1 / (zA s 0 k i + zA s 0 l j))) * zf (-(zA s 0 k i * zA s 0 l j / (zA s 0 k i + zA s 0 l j))) (zC s 0 k i) (zC s 1 k i) (zC s 0 l j) (zC s 1 l j) (zX s 0 k i) (zX s 1 k i) (zX s 0 l j) (zX s 1 l j)) = ∑ c ∈ range 2, ∑ d ∈ range 2, zov (zA s c k i) (zC s c k i) (zX s c k i) (zY s c k i) (zA s d l j) (zC s d l j) (zX s d l j) (zY s d l j)
  split_ifs with q
  --> q : k < 2 ∨ l < 2
  --> ⊢ ∑ c ∈ range 2, ∑ d ∈ range 2, zov (zA s c k i) (zC s c k i) (zX s c k i) (zY s c k i) (zA s d l j) (zC s d l j) (zX s d l j) (zY s d l j) = ∑ c ∈ range 2, ∑ d ∈ range 2, zov (zA s c k i) (zC s c k i) (zX s c k i) (zY s c k i) (zA s d l j) (zC s d l j) (zX s d l j) (zY s d l j)
  · rfl
  --> q : ¬(k < 2 ∨ l < 2)
  --> ⊢ √(π * (1 / (zA s 0 k i + zA s 0 l j))) * zf (-(zA s 0 k i * zA s 0 l j / (zA s 0 k i + zA s 0 l j))) (zC s 0 k i) (zC s 1 k i) (zC s 0 l j) (zC s 1 l j) (zX s 0 k i) (zX s 1 k i) (zX s 0 l j) (zX s 1 l j) = ∑ c ∈ range 2, ∑ d ∈ range 2, zov (zA s c k i) (zC s c k i) (zX s c k i) (zY s c k i) (zA s d l j) (zC s d l j) (zX s d l j) (zY s d l j)
  have a : k≠1 := by omega
  have b : l≠1 := by omega
  have e (k i) : zA s 1 k i=zA s 0 k i := rfl
  have z (a c x b d u : ℝ) : zov a c x 0 b d u 0=√(π*(1/(a+b)))*x*u*rexp (-(a*b/(a+b))*(c-d)^2) := by
    rw [show -(a*b/(a+b))*(c-d)^2= -(a*b*(1/(a+b))*(d-c)*(d-c)) by ring]
    --> ⊢ zov a c x 0 b d u 0 = √(π * (1 / (a + b))) * x * u * rexp (-(a * b * (1 / (a + b)) * (d - c) * (d - c)))
    simp only [zov,zo2,zo1,zero_mul,add_zero]; /-> ⊢ √(π * (1 / (a + b))) * … * (x * u) = √(π * (1 / (a + b))) * x * u * rexp (-(a * b * (1 / (a + b)) * (d - c) * (d - c))) -/ ac_rfl
  simp only [sum_range_succ,sum_range_zero,zY,if_neg a,if_neg b,e,z,zf]; ring
lemma decS {f : Space → ℝ} (a : Continuous f) (b : HasCompactSupport f) : Dec f := by
  obtain ⟨C,h⟩ := (b.mul_right (f':=fun x => rexp ‖x‖)).exists_bound_of_continuous (a.mul (by fun_prop))
  --> C : ℝ;  h : ∀ (x : Space), ‖(f * fun x => rexp ‖x‖) x‖ ≤ C
  exact ⟨-1,by simp,.of a.measurable C fun x => by simpa [Real.exp_neg,le_mul_inv_iff₀ (exp_pos _)] using h x⟩
abbrev K := ℕ × Fin 2
def E (i : Fin 2) : ℂ := if i=0 then 1 else Complex.I
lemma atI (M : ℕ) (k l : K) {a b a' b' : ℝ} (p : 0<a) (q : 0<b) (p' : 0<a') (q' : 0<b') (x y c u v x' y' c' u' v') :
    ip (AtD M k.1 (E k.2) p q x y c u v) (AtD M l.1 (E l.2) p' q' x' y' c' u' v')=if k=l then rov (k.1-M+(M-k.1)) a x y a' x' y'*zov b c u v b' c' u' v' else 0 := by
  have h := ((((rovI M k.1 l.1 p p' x y x' y').prod (HI.cx (zovI q q' c u v c' u' v'))).mp cyl).mul (conj (E k.2)*E l.2)).cg (g:=fun r => conj (At M k.1 (E k.2) a x y b c u v r)*At M l.1 (E l.2) a' x' y' b' c' u' v' r) (fun r => by simp [At]; ring) rfl
  --> h : HI (fun r => (starRingEnd ℂ) (At M k.1 (E k.2) a x y b c u v r) * At M l.1 (E l.2) a' x' y' b' c' u' v' r) ((starRingEnd ℂ) (E k.2) * E l.2 * ((if k.1 = l.1 then ↑(rov (k.1 - M + (M - k.1)) a x y a' x' y') else 0) * ↑(zov b c u v b' c' u' v')))
  refine (congrArg Complex.re h.2).trans ?_
  --> ⊢ ((starRingEnd ℂ) (E k.2) * E l.2 * ((if k.1 = l.1 then ↑(rov (k.1 - M + (M - k.1)) a x y a' x' y') else 0) * ↑(zov b c u v b' c' u' v'))).re = …
  clear h
  obtain ⟨m,i⟩ := k; obtain ⟨n,j⟩ := l
  --> m : ℕ;  i : Fin 2;  n : ℕ;  j : Fin 2
  --> ⊢ ((starRingEnd ℂ) (E (m, i).2) * E (n, j).2 * ((if (m, i).1 = (n, j).1 then ↑(rov ((m, i).1 - M + (M - (m, i).1)) a x y a' x' y') else 0) * ↑(zov b c u v b' c' u' v'))).re = if (m, i) = (n, j) then rov ((m, i).1 - M + (M - (m, i).1)) a x y a' x' y' * zov b c u v b' c' u' v' else 0
  by_cases h : m=n <;> fin_cases i <;> fin_cases j <;> simp [h,E]
def Sp (s : ℕ) (k : K) : Submodule ℝ DD := .span ℝ {f | ∃ (a b : ℝ) (p : 0<a) (q : 0<b) (x y c u v : ℝ), f=AtD (Mx s) k.1 (E k.2) p q x y c u v}
lemma orth {s k l f g} (h : k≠l) (a : f∈Sp s k) (b : g∈Sp s l) : ip f g=0 := by
  refine (Submodule.span_le (p:=LinearMap.ker (ip f))).2 ?_ b
  --> ⊢ {f | ∃ a b, ∃ (p : 0 < a) (q : 0 < b), ∃ x y c u v, f = AtD (Mx s) l.1 (E l.2) p q x y c u v} ⊆ ↑(ip f).ker
  rintro g ⟨_,_,_,_,_,_,_,_,_,e⟩
  --> b : g✝ ∈ Sp s l;  w✝⁸ w✝⁷ : ℝ;  w✝⁶ : 0 < w✝⁸;  w✝⁵ : 0 < w✝⁷;  w✝⁴ w✝³ w✝² w✝¹ w✝ : ℝ
  --> e : g = AtD (Mx s) l.1 (E l.2) w✝⁶ w✝⁵ w✝⁴ w✝³ w✝² w✝¹ w✝  ⊢ g ∈ ↑(ip f).ker
  refine (ipS f g).trans ((Submodule.span_le (p:=LinearMap.ker (ip g))).2 ?_ a)
  --> ⊢ {f | ∃ a b, ∃ (p : 0 < a) (q : 0 < b), ∃ x y c u v, f = AtD (Mx s) k.1 (E k.2) p q x y c u v} ⊆ ↑(ip g).ker
  rintro f ⟨_,_,_,_,_,_,_,_,_,e'⟩
  --> a : f✝ ∈ Sp s k;  w✝¹⁵ : 0 < w✝¹⁷;  w✝¹⁴ : 0 < w✝¹⁶
  --> e : g = AtD (Mx s) l.1 (E l.2) w✝¹⁵ w✝¹⁴ w✝¹³ w✝¹² w✝¹¹ w✝¹⁰ w✝⁹
  --> e' : f = AtD (Mx s) k.1 (E k.2) w✝⁶ w✝⁵ w✝⁴ w✝³ w✝² w✝¹ w✝  ⊢ f ∈ ↑(ip g).ker
  show ip g f=0
  rw [e,e',atI,if_neg h.symm]
lemma il {ι} (S : Finset ι) (f : ι → DD) (g) : ip (∑ i ∈ S,f i) g=∑ i ∈ S,ip (f i) g := by rw [map_sum,LinearMap.sum_apply]
lemma ir {ι} (S : Finset ι) (f : ι → DD) (g) : ip g (∑ i ∈ S,f i)=∑ i ∈ S,ip g (f i) := map_sum _ _ _
lemma ml (c : ℝ) (f g) : ip (c•f) g=c*ip f g := by simp
lemma mr (c : ℝ) (f g) : ip f (c•g)=c*ip f g := by simp
macro "sc" x:ident h:ident : tactic => `(tactic| refine Finset.sum_congr rfl fun $x $h => ?_)
variable (w : Wok) (s : ℕ) (k : K)
local notation "m" => am s (Prod.fst k)
include w in
lemma rAP (n i) (l : Fin (KW+2)) : 0<rA s n l i := by
  unfold rA; split_ifs; exact raP ..; /-> h✝ : ¬↑l < 2  ⊢ 0 < ra s n i + wa (↑l - 2) -/ exact add_pos (raP ..) (w.1 _ (by omega)).1
include w in
lemma zAP (c j) (l : Fin (KW+2)) : 0<zA s c l j := by
  unfold zA; split_ifs; exact zbP ..; /-> h✝ : ¬↑l < 2  ⊢ 0 < zb s j + wa (↑l - 2) -/ exact add_pos (zbP ..) (w.1 _ (by omega)).1
def a0 (i j : ℕ) := AtD (Mx s) k.1 (E k.2) (raP s m i) (zbP s j) 1 0 (zc s j) 1 0
def a1 (c : ℕ) (l : Fin (KW+2)) (i j : ℕ) := AtD (Mx s) k.1 (E k.2) (rAP w s m i l) (zAP w s c j l) (rX s m l i) (rY s m l i) (zC s c l j) (zX s c l j) (zY s c l j)
lemma m0 (i j) : a0 s k i j∈Sp s k := Submodule.subset_span ⟨_,_,_,_,_,_,_,_,_,rfl⟩
lemma m1 (c l i j) : a1 w s k c l i j∈Sp s k := Submodule.subset_span ⟨_,_,_,_,_,_,_,_,_,rfl⟩
lemma exg (i j) : ∃ g : Sm, J g=a0 s k i j ∧ ∀ c u, fl s c j*BB w c u g=∑ l,ip (J u) (a1 w s k c l i j) := by
  obtain ⟨g,L,a,b,d⟩ := prim (Mx s) k.1 (E k.2) (raP s m i) (zbP s j) (zc s j)
  --> g : ↥Sm;  L : ↥DD;  a : J g = AtD (Mx s) k.1 (E k.2) ⋯ ⋯ 1 0 (zc s j) 1 0
  --> b : ∀ (x : Space), ↑L x = 2 * At (Mx s) k.1 (E k.2) (ra s (am s k.1) i) (2 * ra s (am s k.1) i * ↑(k.1 - Mx s + (Mx s - k.1) + 1)) (-2 * ra s (am s k.1) i ^ 2) (zb s j) (zc s j) 1 0 x + 2 * At (Mx s) k.1 (E k.2) (ra s (am s k.1) i) 1 0 (zb s j) (zc s j) (zb s j) (-2 * zb s j ^ 2) x
  --> d : ∀ (u : ↥Sm), ∑ i, (ip ((Jd i) u)) ((Jd i) g) = (ip (J u)) L
  refine ⟨g,a,fun c u => ?_⟩
  --> c : ℕ;  u : ↥Sm
  have : ∑ l,a1 w s k c l i j=fl s c j•((th c/2)•L+Po w c (J g)) := by
    ext x
    --> x : Space  ⊢ ↑(∑ l, a1 w s k c l i j) x = ↑(fl s c j • ((th c / 2) • L + (Po w c) (J g))) x
    let F (l : ℕ) := At (Mx s) k.1 (E k.2) (rA s m l i) (rX s m l i) (rY s m l i) (zA s c l j) (zC s c l j) (zX s c l j) (zY s c l j) x
    have j0 : (J g).1 x=At (Mx s) k.1 (E k.2) (ra s m i) 1 0 (zb s j) (zc s j) 1 0 x := by rw [a]; /-> ⊢ ↑(AtD (Mx s) k.1 (E k.2) ⋯ ⋯ 1 0 (zc s j) 1 0) x = … -/ rfl
    have e : ∀ l ∈ range KW, F (l+1+1)=-(fl s c j*ch c*(J g).1 x)*(ww l*rexp (-wa l*‖x-nuc c‖^2):ℝ) := by
      intro l hl
      --> l : ℕ;  hl : l ∈ range KW
      have p := gpr (add_pos (zbP s j) (w.1 l (mem_range.1 hl)).1) (zc s j) (ps c) (x 2)
      --> p : rexp (-zb s j * (x.ofLp 2 - zc s j) ^ 2) * rexp (-wa l * (x.ofLp 2 - ps c) ^ 2) = rexp (-(zb s j * wa l / (zb s j + wa l) * (zc s j - ps c) ^ 2)) * rexp (-(zb s j + wa l) * (x.ofLp 2 - (zb s j * zc s j + wa l * ps c) / (zb s j + wa l)) ^ 2)
      have n : ‖x-nuc c‖^2=‖cw x‖^2+(x 2-ps c)^2 := by rw [cwn,show cw (nuc c)=0 from rfl,sub_zero]; /-> ⊢ ‖cw x‖ ^ 2 + (x.ofLp 2 - (nuc c).ofLp 2) ^ 2 = ‖cw x‖ ^ 2 + (x.ofLp 2 - ps c) ^ 2 -/ rfl
      rw [n,mul_add,Real.exp_add,j0]
      --> ⊢ F (l + 1 + 1) = -(↑(fl s c j) * ↑(ch c) * At (Mx s) k.1 (E k.2) (ra s (am s k.1) i) 1 0 (zb s j) (zc s j) 1 0 x) * ↑(ww l * (rexp (-wa l * ‖cw x‖ ^ 2) * rexp (-wa l * (x.ofLp 2 - ps c) ^ 2)))
      simp only [F,rA,rX,rY,zA,zC,zX,zY,show ¬l+1+1<2 by omega,show ¬l+1+1=0 by omega,show ¬l+1+1=1 by omega,show l+1+1-2=l by omega,if_false,At,Ra,Za,cGa]
      rw [show cG (wa l) (cw x)=rexp (-wa l*‖cw x‖^2) from rfl]
      have p := congrArg Complex.ofReal p
      --> p : ↑(rexp (-zb s j * (x.ofLp 2 - zc s j) ^ 2) * rexp (-wa l * (x.ofLp 2 - ps c) ^ 2)) = ↑(rexp (-(zb s j * wa l / (zb s j + wa l) * (zc s j - ps c) ^ 2)) * rexp (-(zb s j + wa l) * (x.ofLp 2 - (zb s j * zc s j + wa l * ps c) / (zb s j + wa l)) ^ 2))
      --> ⊢ (long)
      generalize rexp (-wa l*‖cw x‖^2)=z
      --> z : ℝ  ⊢ (long)
      push_cast at p ⊢
      --> p : Complex.exp (-↑(zb s j) * (↑(x.ofLp 2) - ↑(zc s j)) ^ 2) * Complex.exp (-↑(wa l) * (↑(x.ofLp 2) - ↑(ps c)) ^ 2) = Complex.exp (-(↑(zb s j) * ↑(wa l) / (↑(zb s j) + ↑(wa l)) * (↑(zc s j) - ↑(ps c)) ^ 2)) * Complex.exp (-(↑(zb s j) + ↑(wa l)) * (↑(x.ofLp 2) - (↑(zb s j) * ↑(zc s j) + ↑(wa l) * ↑(ps c)) / (↑(zb s j) + ↑(wa l))) ^ 2)
      --> ⊢ (long)
      linear_combination (E k.2*wp (Mx s) k.1 (cw x)*cG (ra s m i) (cw x)*z*fl s c j*ch c*ww l)*p
    simp only [Submodule.coe_sum,Finset.sum_apply]
    --> ⊢ ∑ c_1, ↑(a1 w s k c c_1 i j) x = ↑(fl s c j • ((th c / 2) • L + (Po w c) (J g))) x
    change ∑ l : Fin (KW+2),F l=(fl s c j:ℂ)*((th c/2:ℝ)*L.1 x+pot c x*(J g).1 x)
    rw [← Finset.sum_range,sum_range_succ',sum_range_succ',sum_congr rfl e,← mul_sum,← Complex.ofReal_sum,b,j0,pot,WW]
    generalize (∑ l ∈ range KW, ww l*rexp (-wa l*‖x-nuc c‖^2))=z
    --> z : ℝ  ⊢ (long)
    rw [show k.1-Mx s+(Mx s-k.1)=m from rfl]
    simp [F,rA,rX,rY,zA,zC,zX,zY,At,Ra,Za]; ring
  rw [← ir,this,mr,map_add,mr,BBa,d]
def g (t : ℕ) := (exg w s k (tr s m t) (tz s m t)).choose
lemma gJ (t) : J (g w s k t)=a0 s k (tr s m t) (tz s m t) := (exg ..).choose_spec.1
lemma gB (t c u) : fl s c (tz s m t)*BB w c u (g w s k t)=∑ l,ip (J u) (a1 w s k c l (tr s m t) (tz s m t)) := (exg ..).choose_spec.2 c u
def Bg (t : ℕ) := ∑ l,∑ c ∈ range 2,a1 w s k c l (tr s m t) (tz s m t)
def P (i j : ℕ) := ∑ v ∈ range (NZP s),∑ u ∈ range (nu s m),(cr s m i u*cz s j v)•a0 s k u v
def ph' (p : ℕ) := ∑ i ∈ range (br s m),∑ j ∈ range (Bz s),ph s m p i j•P s k i j
lemma i00 (i j u v) : ip (a0 s k i j) (a0 s k u v)=RH s m i u 1 1*zov (zb s j) (zc s j) 1 0 (zb s v) (zc s v) 1 0 := by
  rw [a0,a0,atI]; /-> ⊢ (if k = k then rov (k.1 - Mx s + (Mx s - k.1)) (ra s (am s k.1) i) 1 0 (ra s (am s k.1) u) 1 0 * … else 0) = RH s (am s k.1) i u 1 1 * zov (zb s j) (zc s j) 1 0 (zb s v) (zc s v) 1 0 -/ simp [RH,rA,rX,rY,am]
lemma i01 (i j c l u v) : ip (a0 s k i j) (a1 w s k c l u v)=RH s m i u 1 l*zov (zb s j) (zc s j) 1 0 (zA s c l v) (zC s c l v) (zX s c l v) (zY s c l v) := by
  rw [a0,a1,atI,if_pos rfl]; /-> ⊢ rov (k.1 - Mx s + (Mx s - k.1)) (ra s (am s k.1) i) 1 0 (rA s (am s k.1) (↑l) u) (rX s (am s k.1) (↑l) u) (rY s (am s k.1) (↑l) u) * … = RH s (am s k.1) i u 1 ↑l * zov (zb s j) (zc s j) 1 0 (zA s c (↑l) v) (zC s c (↑l) v) (zX s c (↑l) v) (zY s c (↑l) v) -/ rfl
lemma i11 (d n i j c l u v) : ip (a1 w s k d n i j) (a1 w s k c l u v)=RH s m i u n l*zov (zA s d n j) (zC s d n j) (zX s d n j) (zY s d n j) (zA s c l v) (zC s c l v) (zX s c l v) (zY s c l v) := by
  rw [a1,a1,atI,if_pos rfl]; /-> ⊢ rov (k.1 - Mx s + (Mx s - k.1)) (rA s (am s k.1) (↑n) i) (rX s (am s k.1) (↑n) i) (rY s (am s k.1) (↑n) i) (rA s (am s k.1) (↑l) u) (rX s (am s k.1) (↑l) u) (rY s (am s k.1) (↑l) u) * … = RH s (am s k.1) i u ↑n ↑l * zov (zA s d (↑n) j) (zC s d (↑n) j) (zX s d (↑n) j) (zY s d (↑n) j) (zA s c (↑l) v) (zC s c (↑l) v) (zX s c (↑l) v) (zY s c (↑l) v) -/ rfl
lemma sms {ι κ} (S : Finset ι) (T : Finset κ) (f : ι → ℝ) (g : κ → ℝ) : (∑ i ∈ S,f i)*(∑ j ∈ T,g j)=∑ j ∈ T,∑ i ∈ S,f i*g j := by rw [sum_mul_sum,sum_comm]
lemma iPP (i j a b) : ip (P s k i j) (P s k a b)=RS s m i a*ZS s j b := by
  have : RS s m i a=∑ u ∈ range (nu s m),cr s m i u*∑ v ∈ range (nu s m),cr s m a v*RH s m u v 1 1 := by
    simp only [RS,R0,mul_sum]; rw [sum_comm]; sc u h; sc v h; /-> u : ℕ;  h✝ : u ∈ range (nu s (am s k.1));  v : ℕ;  h : v ∈ range (nu s (am s k.1))  ⊢ cr s (am s k.1) a v * (cr s (am s k.1) i u * RH s (am s k.1) u v 1 1) = cr s (am s k.1) i u * (cr s (am s k.1) a v * RH s (am s k.1) u v 1 1) -/ ring
  rw [this,ZS,sms,P,il]; sc v h; rw [il]; sc u h
  --> v : ℕ;  h✝ : v ∈ range (NZP s);  u : ℕ;  h : u ∈ range (nu s (am s k.1))
  --> ⊢ (ip ((cr s (am s k.1) i u * cz s j v) • a0 s k u v)) (P s k a b) = (cr s (am s k.1) i u * ∑ v ∈ range (nu s (am s k.1)), cr s (am s k.1) a v * RH s (am s k.1) u v 1 1) * (cz s j v * ∑ v_1 ∈ range (NZP s), cz s b v_1 * zov (zb s v) (zc s v) 1 0 (zb s v_1) (zc s v_1) 1 0)
  rw [ml,mul_mul_mul_comm,sms,P]; congr 1
  --> ⊢ (ip (a0 s k u v)) (∑ v ∈ range (NZP s), ∑ u ∈ range (nu s (am s k.1)), (cr s (am s k.1) a u * cz s b v) • a0 s k u v) = ∑ j ∈ range (NZP s), ∑ i ∈ range (nu s (am s k.1)), cr s (am s k.1) a i * RH s (am s k.1) u i 1 1 * (cz s b j * zov (zb s v) (zc s v) 1 0 (zb s j) (zc s j) 1 0)
  simp only [ir,mr,i00]; sc x h; sc y h; /-> x : ℕ;  h✝ : x ∈ range (NZP s);  y : ℕ;  h : y ∈ range (nu s (am s k.1))  ⊢ cr s (am s k.1) a y * cz s b x * (RH s (am s k.1) u y 1 1 * zov (zb s v) (zc s v) 1 0 (zb s x) (zc s x) 1 0) = cr s (am s k.1) a y * RH s (am s k.1) u y 1 1 * (cz s b x * zov (zb s v) (zc s v) 1 0 (zb s x) (zc s x) 1 0) -/ ring
lemma iSS (p q) : ip (ph' s k p) (ph' s k q)=SS s m p q := by
  rw [ph']; simp only [il,ml]; /-> ⊢ ∑ x ∈ range (br s (am s k.1)), ∑ x_1 ∈ range (Bz s), ph s (am s k.1) p x x_1 * (ip (P s k x x_1)) (ph' s k q) = SS s (am s k.1) p q -/ simp only [ph',ir,mr,iPP,SS,S0]
lemma iB1 (p t) : ip (ph' s k p) (Bg w s k t)=B1 s m p t := by
  simp only [ph',il,ml,B1]; sc i h; sc j h; congr 1
  --> i : ℕ;  h✝ : i ∈ range (br s (am s k.1));  j : ℕ;  h : j ∈ range (Bz s)
  --> ⊢ (ip (P s k i j)) (Bg w s k t) = B0 s (am s k.1) t i j
  rw [Bg,ir,B0,Finset.sum_range]; sc l h
  --> l : Fin (KW + 2);  h : l ∈ univ
  --> ⊢ (ip (P s k i j)) (∑ c ∈ range 2, a1 w s k c l (tr s (am s k.1) t) (tz s (am s k.1) t)) = R0 s (am s k.1) i (tr s (am s k.1) t) ↑l * Z0 s j (tz s (am s k.1) t) ↑l
  rw [R0,Z0,sms,P]; simp only [il,ml]; sc u h; sc v h
  --> u : ℕ;  h✝ : u ∈ range (NZP s);  v : ℕ;  h : v ∈ range (nu s (am s k.1))
  --> ⊢ cr s (am s k.1) i v * cz s j u * (ip (a0 s k v u)) … = cr s (am s k.1) i v * RH s (am s k.1) v (tr s (am s k.1) t) 1 ↑l * (cz s j u * ∑ c ∈ range 2, zov (zb s u) (zc s u) 1 0 (zA s c (↑l) (tz s (am s k.1) t)) (zC s c (↑l) (tz s (am s k.1) t)) (zX s c (↑l) (tz s (am s k.1) t)) (zY s c (↑l) (tz s (am s k.1) t)))
  simp only [ir,i01,← mul_sum]; ring
lemma iHH (t u) : HH s m t u=ip (Bg w s k t) (Bg w s k u)+1.268*B2 s m t u := by
  have e (t u) (h : tz s m u≤tz s m t) : HL s m t u=ip (Bg w s k t) (Bg w s k u) := by
    rw [HL,if_pos h,Finset.sum_range,Bg,il]; sc a z
    --> a : Fin (KW + 2);  z : a ∈ univ
    --> ⊢ ∑ l ∈ range (KW + 2), RH s (am s k.1) (tr s (am s k.1) t) (tr s (am s k.1) u) (↑a) l * ZH s (tz s (am s k.1) t) (tz s (am s k.1) u) (↑a) l = (ip (∑ c ∈ range 2, a1 w s k c a (tr s (am s k.1) t) (tz s (am s k.1) t))) (Bg w s k u)
    rw [Finset.sum_range,Bg,ir]; sc b z
    --> b : Fin (KW + 2);  z : b ∈ univ
    --> ⊢ RH s (am s k.1) (tr s (am s k.1) t) (tr s (am s k.1) u) ↑a ↑b * ZH s (tz s (am s k.1) t) (tz s (am s k.1) u) ↑a ↑b = … (∑ c ∈ range 2, a1 w s k c b (tr s (am s k.1) u) (tz s (am s k.1) u))
    rw [ZHe h,il]; /-> ⊢ … * ∑ c ∈ range 2, ∑ d ∈ range 2, zov (zA s c (↑a) (tz s (am s k.1) t)) (zC s c (↑a) (tz s (am s k.1) t)) (zX s c (↑a) (tz s (am s k.1) t)) (zY s c (↑a) (tz s (am s k.1) t)) (zA s d (↑b) (tz s (am s k.1) u)) (zC s d (↑b) (tz s (am s k.1) u)) (zX s d (↑b) (tz s (am s k.1) u)) (zY s d (↑b) (tz s (am s k.1) u)) = ∑ i ∈ range 2, (ip (a1 w s k i a (tr s (am s k.1) t) (tz s (am s k.1) t))) … -/ simp only [ir,i11,mul_sum]
  rw [HH,B2]; congr 1; split_ifs with h
  --> h : tz s (am s k.1) u ≤ tz s (am s k.1) t  ⊢ HL s (am s k.1) t u = (ip (Bg w s k t)) (Bg w s k u)
  exact e _ _ h
  --> h : ¬tz s (am s k.1) u ≤ tz s (am s k.1) t  ⊢ HL s (am s k.1) u t = (ip (Bg w s k t)) (Bg w s k u)
  rw [ipS]; /-> ⊢ HL s (am s k.1) u t = (ip (Bg w s k u)) (Bg w s k t) -/ exact e _ _ (by omega)
def gc (c t : ℕ) := fl s c (tz s m t)•g w s k t
lemma gcB (t c u) : BB w c u (gc w s k c t)=∑ l,ip (J u) (a1 w s k c l (tr s m t) (tz s m t)) := by rw [gc,map_smul,smul_eq_mul,gB]
lemma iB2 (t u) : B2 s m t u=∑ c ∈ range 2,BB w c (gc w s k c t) (gc w s k c u) := by
  simp only [gcB]; rw [sum_comm,B2,Finset.sum_range]; sc l h
  --> l : Fin (KW + 2);  h : l ∈ univ
  --> ⊢ RH s (am s k.1) (tr s (am s k.1) t) (tr s (am s k.1) u) 1 ↑l * Z1 s (tz s (am s k.1) t) (tz s (am s k.1) u) ↑l = ∑ x ∈ range 2, (ip (J (gc w s k x t))) (a1 w s k x l (tr s (am s k.1) u) (tz s (am s k.1) u))
  rw [Z1,mul_sum]; sc c h
  --> c : ℕ;  h : c ∈ range 2
  --> ⊢ … * zov (zb s (tz s (am s k.1) t)) (zc s (tz s (am s k.1) t)) (fl s c (tz s (am s k.1) t)) 0 (zA s c (↑l) (tz s (am s k.1) u)) (zC s c (↑l) (tz s (am s k.1) u)) (zX s c (↑l) (tz s (am s k.1) u)) (zY s c (↑l) (tz s (am s k.1) u)) = (ip (J (gc w s k c t))) (a1 w s k c l (tr s (am s k.1) u) (tz s (am s k.1) u))
  rw [gc,J.map_smul,ml,gJ,i01]; simp only [zov,zo2,zo1]; ring
def chi (c : ℕ) (x : ℕ → ℝ) := ∑ t ∈ range (nt s m),x t•gc w s k c t
def G (x : ℕ → ℝ) := ∑ t ∈ range (nt s m),x t•Bg w s k t
def A (x : ℕ → ℝ) := ∑ t ∈ range (no s m),x t•ph' s k t
lemma mA (x) : A s k x∈Sp s k := sum_mem fun _ _ => Submodule.smul_mem _ _ <| sum_mem fun _ _ => sum_mem fun _ _ => Submodule.smul_mem _ _ <| sum_mem fun _ _ => sum_mem fun _ _ => Submodule.smul_mem _ _ (m0 s k _ _)
lemma mG (x) : G w s k x∈Sp s k := sum_mem fun _ _ => Submodule.smul_mem _ _ <| sum_mem fun _ _ => sum_mem fun _ _ => m1 w s k _ _ _ _
lemma bil {V} [AddCommGroup V] [Module ℝ V] (B : V →ₗ[ℝ] V →ₗ[ℝ] ℝ) (S T : Finset ℕ) (x y : ℕ → ℝ) (f g : ℕ → V) : B (∑ i ∈ S,x i•f i) (∑ j ∈ T,y j•g j)=∑ i ∈ S,∑ j ∈ T,x i*B (f i) (g j)*y j := by
  rw [map_sum B,LinearMap.sum_apply]; sc i h; rw [map_sum]; sc j h; simp; /-> i : ℕ;  h✝ : i ∈ S;  j : ℕ;  h : j ∈ T  ⊢ y j * (x i * (B (f i)) (g j)) = x i * (B (f i)) (g j) * y j -/ ring
lemma dia {V} [AddCommGroup V] [Module ℝ V] (B : V →ₗ[ℝ] V →ₗ[ℝ] ℝ) (S : Finset K) (f : K → V) (o : ∀ k l,k≠l → B (f k) (f l)=0) : B (∑ i ∈ S,f i) (∑ j ∈ S,f j)=∑ i ∈ S,B (f i) (f i) := by
  rw [map_sum B,LinearMap.sum_apply]; sc i h; rw [map_sum]; /-> i : K;  h : i ∈ S  ⊢ ∑ x ∈ S, (B (f i)) (f x) = (B (f i)) (f i) -/ exact sum_eq_single_of_mem i h fun j _ n => o _ _ n.symm
def Bq (x : ℕ → ℝ) := ∑ t ∈ range (nt s m),∑ u ∈ range (nt s m),x t*B2 s m t u*x u
lemma chiB (S : Finset K) (x : K → ℕ → ℝ) : ∑ c ∈ range 2,BB w c (∑ k ∈ S,chi w s k c (x k)) (∑ k ∈ S,chi w s k c (x k))=∑ k ∈ S,Bq s k (x k) := by
  rw [sum_congr rfl (g:=fun c => ∑ k ∈ S,BB w c (chi w s k c (x k)) (chi w s k c (x k))) fun c _ => dia (V:=Sm) (BB w c) S (fun k => chi w s k c (x k)) fun k l h => ?_,sum_comm]
  --> ⊢ ∑ y ∈ S, ∑ x_1 ∈ range 2, ((BB w x_1) (chi w s y x_1 (x y))) (chi w s y x_1 (x y)) = ∑ k ∈ S, Bq s k (x k)
  · sc k h; simp only [chi,fun c => bil (V:=Sm) (BB w c),Bq,iB2 w,mul_sum,sum_mul]; rw [sum_comm]; sc t h; /-> k : K;  h✝ : k ∈ S;  t : ℕ;  h : t ∈ range (nt s (am s k.1))  ⊢ ∑ x_1 ∈ range 2, ∑ j ∈ range (nt s (am s k.1)), x k t * ((BB w x_1) (gc w s k x_1 t)) (gc w s k x_1 j) * x k j = ∑ x_1 ∈ range (nt s (am s k.1)), ∑ i ∈ range 2, x k t * ((BB w i) (gc w s k i t)) (gc w s k i x_1) * x k x_1 -/ rw [sum_comm]
  --> c : ℕ;  x✝ : c ∈ range 2;  k l : K;  h : k ≠ l
  --> ⊢ ((BB w c) (chi w s k c (x k))) (chi w s l c (x l)) = 0
  rw [chi,chi,bil (V:=Sm) (BB w c)]; refine sum_eq_zero fun t _ => sum_eq_zero fun u _ => ?_
  --> t : ℕ;  x✝¹ : t ∈ range (nt s (am s k.1));  u : ℕ;  x✝ : u ∈ range (nt s (am s l.1))
  --> ⊢ x k t * ((BB w c) (gc w s k c t)) (gc w s l c u) * x l u = 0
  rw [gcB,sum_eq_zero fun n _ => ?_]; /-> ⊢ x k t * 0 * x l u = 0 -/ ring
  --> n : Fin (KW + 2);  x✝ : n ∈ univ
  --> ⊢ (ip (J (gc w s k c t))) (a1 w s l c n (tr s (am s l.1) u) (tz s (am s l.1) u)) = 0
  rw [gc,J.map_smul,ml,gJ,orth h (m0 s k _ _) (m1 w s l _ _ _ _),mul_zero]
lemma chiG (u x) : ∑ c ∈ range 2,BB w c u (chi w s k c x)=ip (J u) (G w s k x) := by
  simp only [chi,G,Bg,map_sum,map_smul,gcB]; rw [sum_comm]; sc t h; /-> t : ℕ;  h : t ∈ range (nt s (am s k.1))  ⊢ ∑ x_1 ∈ range 2, x t • ∑ l, (ip (J u)) (a1 w s k x_1 l (tr s (am s k.1) t) (tz s (am s k.1) t)) = x t • ∑ x, ∑ x_1 ∈ range 2, (ip (J u)) (a1 w s k x_1 x (tr s (am s k.1) t) (tz s (am s k.1) t)) -/ rw [← smul_sum,sum_comm]
lemma qf (S T V : Finset ℕ) (X Y H : ℕ → ℕ → ℝ) (v : ℕ → ℝ) : ∑ t ∈ S,∑ u ∈ T,(∑ a ∈ V,X t a*v a)*H t u*(∑ a ∈ V,Y u a*v a)=∑ a ∈ V,∑ b ∈ V,v a*(∑ t ∈ S,X t a*∑ u ∈ T,Y u b*H t u)*v b := by
  simp only [sum_mul]; simp only [mul_sum,sum_mul]
  --> ⊢ ∑ x ∈ S, ∑ x_1 ∈ T, ∑ x_2 ∈ V, ∑ i ∈ V, X x x_2 * v x_2 * H x x_1 * (Y x_1 i * v i) = ∑ x ∈ V, ∑ x_1 ∈ V, ∑ x_2 ∈ S, ∑ i ∈ T, v x * (X x_2 x * (Y i x_1 * H x_2 i)) * v x_1
  rw [sum_comm_cycle]; sc a h; rw [sum_comm_cycle]; sc b h; sc t h; sc u h; /-> a : ℕ;  h✝² : a ∈ V;  b : ℕ;  h✝¹ : b ∈ V;  t : ℕ;  h✝ : t ∈ S;  u : ℕ;  h : u ∈ T  ⊢ X t a * v a * H t u * (Y u b * v b) = v a * (X t a * (Y u b * H t u)) * v b -/ ring
def xv (v : ℕ → ℝ) (t : ℕ) := ∑ a ∈ range (no s m+nb s m),XX s m t a*v a
def av (v : ℕ → ℝ) (t : ℕ) := ∑ a ∈ range (no s m+nb s m),AA s m t a*v a
def Rs (v : ℕ → ℝ) := A s k (av s k v)-G w s k (xv s k v)
lemma blk (H : BlkP s m) (v : ℕ → ℝ) : ∑ p ∈ range (no s m),lam s m p*v p^2 ≤ 2*∑ p ∈ range (no s m),av s k v p*v p-Bq s k (xv s k v)-ip (Rs w s k v) (Rs w s k v)/1.268 := by
  have h := H.2.1 v
  set V := range (no s m+nb s m) with hV
  have a : ip (G w s k (xv s k v)) (G w s k (xv s k v))+1.268*Bq s k (xv s k v)=∑ a ∈ V,∑ b ∈ V,v a*(∑ t ∈ range (nt s m),XX s m t a*HX s m b t)*v b := by
    simp only [HX]; rw [← qf,G,bil,Bq,mul_sum,← sum_add_distrib]; sc t h
    --> t : ℕ;  h : t ∈ range (nt s (am s k.1))
    --> ⊢ ∑ j ∈ range (nt s (am s k.1)), xv s k v t * (ip (Bg w s k t)) (Bg w s k j) * xv s k v j + 1.268 * ∑ u ∈ range (nt s (am s k.1)), xv s k v t * B2 s (am s k.1) t u * xv s k v u = ∑ u ∈ range (nt s (am s k.1)), (∑ a ∈ V, XX s (am s k.1) t a * v a) * HH s (am s k.1) t u * ∑ a ∈ V, XX s (am s k.1) u a * v a
    rw [mul_sum,← sum_add_distrib]; sc u h; rw [iHH w]; simp only [xv,hV]; /-> u : ℕ;  h : u ∈ range (nt s (am s k.1))  ⊢ (long) -/ ring
  have b : ip (A s k (av s k v)) (A s k (av s k v))=∑ a ∈ V,∑ b ∈ V,v a*(∑ t ∈ range (no s m),AA s m t a*SA s m t b)*v b := by
    rw [A,bil]; simp only [iSS,av,SA]; /-> ⊢ ∑ x ∈ range (no s (am s k.1)), ∑ j ∈ range (no s (am s k.1)), (∑ a ∈ range (no s (am s k.1) + nb s (am s k.1)), AA s (am s k.1) x a * v a) * SS s (am s k.1) x j * ∑ a ∈ range (no s (am s k.1) + nb s (am s k.1)), AA s (am s k.1) j a * v a = ∑ a ∈ V, ∑ b ∈ V, (v a * ∑ t ∈ range (no s (am s k.1)), AA s (am s k.1) t a * ∑ q ∈ range (no s (am s k.1)), AA s (am s k.1) q b * SS s (am s k.1) t q) * v b -/ exact qf ..
  have c : ip (A s k (av s k v)) (G w s k (xv s k v))=∑ a ∈ V,∑ b ∈ V,v a*(∑ t ∈ range (no s m),AA s m t a*BX s m t b)*v b := by
    rw [A,G,bil]; simp only [iB1,av,xv,BX]; /-> ⊢ ∑ x ∈ range (no s (am s k.1)), ∑ j ∈ range (nt s (am s k.1)), (∑ a ∈ range (no s (am s k.1) + nb s (am s k.1)), AA s (am s k.1) x a * v a) * B1 s (am s k.1) x j * ∑ a ∈ range (no s (am s k.1) + nb s (am s k.1)), XX s (am s k.1) j a * v a = ∑ a ∈ V, ∑ b ∈ V, (v a * ∑ t ∈ range (no s (am s k.1)), AA s (am s k.1) t a * ∑ t_1 ∈ range (nt s (am s k.1)), XX s (am s k.1) t_1 b * B1 s (am s k.1) t t_1) * v b -/ exact qf ..
  have d : ∑ a ∈ V,∑ b ∈ V,v a*(if a<no s m then 2*AA s m a b-(if a=b then lam s m a else 0) else 0)*v b=2*∑ p ∈ range (no s m),av s k v p*v p-∑ p ∈ range (no s m),lam s m p*v p^2 := by
    have sb : range (no s m)⊆V := range_mono (by omega)
    rw [← sum_subset sb (fun a _ n => by simp [mt mem_range.2 n]),mul_sum,← sum_sub_distrib]; sc p hp
    --> p : ℕ;  hp : p ∈ range (no s (am s k.1))
    --> ⊢ ∑ b ∈ V, (v p * if p < no s (am s k.1) then 2 * AA s (am s k.1) p b - if p = b then lam s (am s k.1) p else 0 else 0) * v b = 2 * (av s k v p * v p) - lam s (am s k.1) p * v p ^ 2
    simp only [mem_range.1 hp,if_true,mul_sub,sub_mul,sum_sub_distrib]; congr 1
    --> ⊢ ∑ x ∈ V, v p * (2 * AA s (am s k.1) p x) * v x = 2 * (av s k v p * v p)
    · simp only [av,sum_mul,mul_sum]; sc q h; /-> q : ℕ;  h : q ∈ range (no s (am s k.1) + nb s (am s k.1))  ⊢ v p * (2 * AA s (am s k.1) p q) * v q = 2 * (AA s (am s k.1) p q * v q * v p) -/ ring
    --> ⊢ ∑ x ∈ V, (v p * if p = x then lam s (am s k.1) p else 0) * v x = lam s (am s k.1) p * v p ^ 2
    · simp [sb hp]; /-> ⊢ v p * lam s (am s k.1) p * v p = lam s (am s k.1) p * v p ^ 2 -/ ring
  have e : ∑ a ∈ V,∑ b ∈ V,v a*QQ s m a b*v b=(2*∑ p ∈ range (no s m),av s k v p*v p-∑ p ∈ range (no s m),lam s m p*v p^2)-((ip (G w s k (xv s k v)) (G w s k (xv s k v))+1.268*Bq s k (xv s k v))+ip (A s k (av s k v)) (A s k (av s k v))-ip (A s k (av s k v)) (G w s k (xv s k v))-ip (A s k (av s k v)) (G w s k (xv s k v)))/1.268 := by
    rw [a,b,c,← d]; simp only [← sum_add_distrib,← sum_sub_distrib,sum_div]; sc p h; sc q h
    --> p : ℕ;  h✝ : p ∈ V;  q : ℕ;  h : q ∈ V  ⊢ (long)
    simp only [QQ,two_mul,mul_sub,mul_add,sum_sub_distrib,sum_add_distrib]; ring
  simp only [Rs,map_sub,LinearMap.sub_apply,ipS (G ..) (A ..)]
  --> ⊢ … ≤ … - ((ip (A s k (av s k v))) (A s k (av s k v)) - (ip (A s k (av s k v))) (G w s k (xv s k v)) - ((ip (A s k (av s k v))) (G w s k (xv s k v)) - (ip (G w s k (xv s k v))) (G w s k (xv s k v)))) / 1.268
  linear_combination h+e
def KS : Finset K := range (2*Mx s+1)×ˢuniv
lemma aml (h : k∈KS s) : m≤Mx s := by simp [KS] at h; unfold am; /-> h : k.1 ≤ 2 * Mx s  ⊢ k.1 - Mx s + (Mx s - k.1) ≤ Mx s -/ omega
lemma tot (H : ∀ n≤Mx s,BlkP s n) (C : ∑ n ∈ range (2*Mx s+1),nb s (am s n)=15) (u : Sm) : ∑ k ∈ KS s,∑ p ∈ range (no s (am s k.1)),lam s (am s k.1) p*ip (ph' s k p) (J u)^2 ≤ ∑ c ∈ range 2,BB w c u u+1.268*ip (J u) (J u) := by
  let S : Finset (Σ _ : K,ℕ) := (KS s).sigma fun k => range (nb s (am s k.1))
  let e (k : K) (n : ℕ) : (S → ℝ) →ₗ[ℝ] ℝ := if h : ⟨k,n⟩∈S then LinearMap.proj (⟨_,h⟩:S) else 0
  let xb (b : S → ℝ) (k : K) (t : ℕ) := ∑ n ∈ range (nb s (am s k.1)),XX s (am s k.1) t (no s (am s k.1)+n)*e k n b
  let X (c : ℕ) : (S → ℝ) →ₗ[ℝ] Sm := ∑ k ∈ KS s,∑ t ∈ range (nt s (am s k.1)),(∑ n ∈ range (nb s (am s k.1)),XX s (am s k.1) t (no s (am s k.1)+n)•e k n).smulRight (gc w s k c t)
  have hX (c b) : X c b=∑ k ∈ KS s,chi w s k c (xb b k) := by simp only [X,chi,xb,LinearMap.sum_apply,LinearMap.smulRight_apply,LinearMap.smul_apply,smul_eq_mul]
  let xy (k : K) (t : ℕ) := ∑ n ∈ range (no s (am s k.1)),XX s (am s k.1) t n*ip (ph' s k n) (J u)
  obtain ⟨b,hb⟩ := core w (I:=S) (by rw [Fintype.card_coe,card_sigma]; simp [KS,sum_product,← mul_sum,C]) X (fun b h => by
    --> b : ↥S → ℝ;  h : 0 ≤ ∑ c ∈ range 2, ((BB w c) ((X c) b)) ((X c) b)  ⊢ b = 0
    simp only [hX] at h; rw [chiB] at h
    --> h : 0 ≤ ∑ k ∈ KS s, Bq s k (xb b k)
    have l : ∀ k ∈ KS s,Bq s k (xb b k) ≤ -0.001*∑ n ∈ range (nb s (am s k.1)),e k n b^2 := fun k hk => by
      --> k : K;  hk : k ∈ KS s  ⊢ Bq s k (xb b k) ≤ -1e-3 * ∑ n ∈ range (nb s (am s k.1)), (e k n) b ^ 2
      have := (H _ (aml s k hk)).2.2.1 (e k · b)
      --> this : 0 ≤ ∑ i ∈ range (nb s (am s k.1)), ∑ j ∈ range (nb s (am s k.1)), (e k i) b * (fun a b => -NG s (am s k.1) a b - 1e-3 * dl a b) i j * (e k j) b
      simp only [Bq,xb]; rw [qf]
      --> ⊢ ∑ a ∈ range (nb s (am s k.1)), ∑ b_1 ∈ range (nb s (am s k.1)), ((e k a) b * ∑ t ∈ range (nt s (am s k.1)), XX s (am s k.1) t (no s (am s k.1) + a) * ∑ u ∈ range (nt s (am s k.1)), XX s (am s k.1) u (no s (am s k.1) + b_1) * B2 s (am s k.1) t u) * (e k b_1) b ≤ …
      simp only [mul_sub,sub_mul,sum_sub_distrib,mul_neg,neg_mul,sum_neg_distrib,NG] at this
      --> this : 0 ≤ -∑ x ∈ range (nb s (am s k.1)), ∑ x_1 ∈ range (nb s (am s k.1)), ((e k x) b * ∑ t ∈ range (nt s (am s k.1)), XX s (am s k.1) t (no s (am s k.1) + x) * ∑ u ∈ range (nt s (am s k.1)), XX s (am s k.1) u (no s (am s k.1) + x_1) * B2 s (am s k.1) t u) * (e k x_1) b - ∑ x ∈ range (nb s (am s k.1)), ∑ x_1 ∈ range (nb s (am s k.1)), (e k x) b * (1e-3 * dl x x_1) * (e k x_1) b
      have z : ∑ i ∈ range (nb s (am s k.1)),∑ j ∈ range (nb s (am s k.1)),e k i b*(0.001*dl i j)*e k j b=0.001*∑ n ∈ range (nb s (am s k.1)),e k n b^2 := by
        rw [mul_sum]; sc i hi; simp [dl,mem_range.1 hi]; /-> i : ℕ;  hi : i ∈ range (nb s (am s k.1))  ⊢ (e k i) b * 1e-3 * (e k i) b = 1e-3 * (e k i) b ^ 2 -/ ring
      linarith
    have l := sum_le_sum l; rw [← mul_sum] at l
    --> l : ∑ i ∈ KS s, Bq s i (xb b i) ≤ -1e-3 * ∑ i ∈ KS s, ∑ n ∈ range (nb s (am s i.1)), (e i n) b ^ 2
    have z : ∑ i ∈ S,e i.1 i.2 b^2=0 := le_antisymm (by rw [sum_sigma]; dsimp only; linarith) (by positivity)
    funext ⟨⟨k,n⟩,hi⟩
    --> k : K;  n : ℕ;  hi : ⟨k, n⟩ ∈ S  ⊢ b ⟨⟨k, n⟩, hi⟩ = 0 ⟨⟨k, n⟩, hi⟩
    have := (sum_eq_zero_iff_of_nonneg fun _ _ => sq_nonneg _).1 z _ hi
    --> this : (e ⟨k, n⟩.fst ⟨k, n⟩.snd) b ^ 2 = 0
    simpa [e,hi] using this) (fun c => u-∑ k ∈ KS s,chi w s k c (xy k))
  --> b : ↥S → ℝ
  --> hb : 0 ≤ ∑ c ∈ range 2, ((BB w c) (u - ∑ k ∈ KS s, chi w s k c (xy k) - (X c) b)) (u - ∑ k ∈ KS s, chi w s k c (xy k) - (X c) b)
  let v (k : K) (n : ℕ) := if n<no s (am s k.1) then ip (ph' s k n) (J u) else e k (n-no s (am s k.1)) b
  have hv (k : K) (n) (h : n∈range (no s (am s k.1))) : v k n=ip (ph' s k n) (J u) := if_pos (mem_range.1 h)
  have x1 (k t) : xv s k (v k) t=xy k t+xb b k t := by
    rw [xv,sum_range_add]; congr 1
    --> ⊢ ∑ x ∈ range (no s (am s k.1)), XX s (am s k.1) t x * v k x = xy k t
    · sc n h; /-> n : ℕ;  h : n ∈ range (no s (am s k.1))  ⊢ XX s (am s k.1) t n * v k n = XX s (am s k.1) t n * (ip (ph' s k n)) (J u) -/ rw [hv k n h]
    --> ⊢ ∑ x ∈ range (nb s (am s k.1)), XX s (am s k.1) t (no s (am s k.1) + x) * v k (no s (am s k.1) + x) = xb b k t
    · sc n h; /-> n : ℕ;  h : n ∈ range (nb s (am s k.1))  ⊢ XX s (am s k.1) t (no s (am s k.1) + n) * v k (no s (am s k.1) + n) = XX s (am s k.1) t (no s (am s k.1) + n) * (e k n) b -/ simp [v]
  have x2 (c) : u-∑ k ∈ KS s,chi w s k c (xy k)-X c b=u-∑ k ∈ KS s,chi w s k c (xv s k (v k)) := by
    simp only [hX,chi,x1,add_smul,sum_add_distrib]; /-> ⊢ u - ∑ k ∈ KS s, ∑ t ∈ range (nt s (am s k.1)), xy k t • gc w s k c t - ∑ k ∈ KS s, ∑ t ∈ range (nt s (am s k.1)), xb b k t • gc w s k c t = u - (∑ x ∈ KS s, ∑ x_1 ∈ range (nt s (am s x.1)), xy x x_1 • gc w s x c x_1 + ∑ x ∈ KS s, ∑ x_1 ∈ range (nt s (am s x.1)), xb b x x_1 • gc w s x c x_1) -/ exact sub_sub (α:=Sm) u _ _
  have x3 (c x) : BB w c (u-x) (u-x)=BB w c u u-2*BB w c u x+BB w c x x := by
    have q (y) : BB w c y (u-x)=BB w c y u-BB w c y x := (BB w c y).map_sub u x
    rw [q,BBS w c (u-x) u,BBS w c (u-x) x,q,q,BBS w c x u]; /-> ⊢ ((BB w c) u) u - ((BB w c) u) x - (((BB w c) u) x - ((BB w c) x) x) = … -/ ring
  simp only [x2] at hb; simp only [x3] at hb
  --> hb : 0 ≤ ∑ x ∈ range 2, (((BB w x) u) u - 2 * ((BB w x) u) (∑ k ∈ KS s, chi w s k x (xv s k (v k))) + ((BB w x) (∑ k ∈ KS s, chi w s k x (xv s k (v k)))) (∑ k ∈ KS s, chi w s k x (xv s k (v k))))
  rw [sum_add_distrib,chiB,sum_sub_distrib,← mul_sum] at hb
  --> hb : 0 ≤ ∑ x ∈ range 2, ((BB w x) u) u - 2 * ∑ i ∈ range 2, ((BB w i) u) (∑ k ∈ KS s, chi w s k i (xv s k (v k))) + ∑ k ∈ KS s, Bq s k (xv s k (v k))
  simp only [map_sum] at hb; rw [sum_comm] at hb; simp only [chiG] at hb
  --> hb : 0 ≤ ∑ x ∈ range 2, ((BB w x) u) u - 2 * ∑ x ∈ KS s, (ip (J u)) (G w s x (xv s x (v x))) + ∑ k ∈ KS s, Bq s k (xv s k (v k))
  have d := dia ip (KS s) (fun k => Rs w s k (v k)) fun k l h => orth (s:=s) h ((Sp s k).sub_mem (mA s k _) (mG w s k _)) ((Sp s l).sub_mem (mA s l _) (mG w s l _))
  --> d : (ip (∑ i ∈ KS s, Rs w s i (v i))) (∑ j ∈ KS s, Rs w s j (v j)) = ∑ i ∈ KS s, (ip (Rs w s i (v i))) (Rs w s i (v i))
  have r : ip (∑ k ∈ KS s,Rs w s k (v k)) (J u)=∑ k ∈ KS s,∑ p ∈ range (no s (am s k.1)),av s k (v k) p*v k p-∑ k ∈ KS s,ip (J u) (G w s k (xv s k (v k))) := by
    rw [il,← sum_sub_distrib]; sc k h
    --> k : K;  h : k ∈ KS s  ⊢ (ip (Rs w s k (v k))) (J u) = … - (ip (J u)) (G w s k (xv s k (v k)))
    rw [Rs,map_sub,LinearMap.sub_apply,ipS (G ..),A,il]; congr 1; sc p h; /-> p : ℕ;  h : p ∈ range (no s (am s k.1))  ⊢ (ip (av s k (v k) p • ph' s k p)) (J u) = av s k (v k) p * v k p -/ rw [ml,hv k p h]
  generalize ∑ k ∈ KS s,Rs w s k (v k)=R at d r
  --> R : ↥DD;  d : (ip R) R = ∑ i ∈ KS s, (ip (Rs w s i (v i))) (Rs w s i (v i));  r : (ip R) (J u) = …
  have p := ipP ((1.268:ℝ)•J u-R)
  --> p : 0 ≤ (ip (1.268 • J u - R)) (1.268 • J u - R)
  simp only [map_sub,LinearMap.sub_apply,ml,mr,ipS (J u) R] at p
  --> p : 0 ≤ 1.268 * (1.268 * (ip (J u)) (J u)) - 1.268 * (ip R) (J u) - (1.268 * (ip R) (J u) - (ip R) R)
  have l := sum_le_sum fun k hk => blk w s k (H _ (aml s k hk)) (v k)
  --> l : ∑ i ∈ KS s, ∑ p ∈ range (no s (am s i.1)), lam s (am s i.1) p * v i p ^ 2 ≤ ∑ i ∈ KS s, (2 * ∑ p ∈ range (no s (am s i.1)), av s i (v i) p * v i p - Bq s i (xv s i (v i)) - (ip (Rs w s i (v i))) (Rs w s i (v i)) / 1.268)
  rw [sum_sub_distrib,sum_sub_distrib,← sum_div,← mul_sum,← d] at l
  --> l : … ≤ 2 * ∑ i ∈ KS s, … - ∑ x ∈ KS s, Bq s x (xv s x (v x)) - (ip R) R / 1.268
  refine le_trans (le_of_eq ?_) (l.trans ?_)
  --> ⊢ … = ∑ i ∈ KS s, ∑ p ∈ range (no s (am s i.1)), lam s (am s i.1) p * v i p ^ 2
  · sc k h; sc p h; /-> k : K;  h✝ : k ∈ KS s;  p : ℕ;  h : p ∈ range (no s (am s k.1))  ⊢ lam s (am s k.1) p * (ip (ph' s k p)) (J u) ^ 2 = lam s (am s k.1) p * v k p ^ 2 -/ rw [hv k p h]
  --> ⊢ 2 * ∑ i ∈ KS s, ∑ p ∈ range (no s (am s i.1)), av s i (v i) p * v i p - ∑ x ∈ KS s, Bq s x (xv s x (v x)) - (ip R) R / 1.268 ≤ …
  linear_combination hb+(1/1.268)*p-2*r
lemma phE (p x) : (ph' s k p).1 x=E k.2*orb s k.1 p x := by
  simp only [ph',P,Submodule.coe_sum,Finset.sum_apply,Submodule.coe_smul,Pi.smul_apply,orb,rho,zet,Complex.ofReal_sum,Complex.real_smul,mul_sum,sum_mul]
  sc i h; sc j h; sc u h; sc v h; simp only [a0,AtD,At,rg,zg]; push_cast; ring
lemma orbD (o) : Dec (Orb s o) := (dd (ph' s (mu s o,0) (pp s o))).cg fun x => by rw [phE]; /-> ⊢ Orb s o x = E (mu s o, 0).2 * orb s (mu s o, 0).1 (pp s o) x -/ simp [E,Orb]
lemma gramB (H : ∀ n≤Mx s,BlkP s n) (F : Flat s) : GramB s := by
  intro c
  --> c : ℕ → ℂ
  --> ⊢ (∑ p ∈ range (NO s), ∑ q ∈ range (NO s), (starRingEnd ℂ) (c p) * c q * ipc (Orb s p) (Orb s q)).re ≤ ∑ p ∈ range (NO s), ‖c p‖ ^ 2
  let v (k : K) (p : ℕ) := if k.2=0 then (c (oo s k.1+p)).re else (c (oo s k.1+p)).im
  have d := dia ip (KS s) (fun k => A s k (v k)) fun k l h => orth (s:=s) h (mA s _ _) (mA s _ _)
  --> d : (ip (∑ i ∈ KS s, A s i (v i))) (∑ j ∈ KS s, A s j (v j)) = ∑ i ∈ KS s, (ip (A s i (v i))) (A s i (v i))
  have e (x) : (∑ k ∈ KS s,A s k (v k)).1 x=∑ o ∈ range (NO s),c o*Orb s o x := by
    refine Eq.trans ?_ (flat (n:=fun n => no s (am s n)) F.1 fun o n p => c o*orb s n p x).symm
    --> ⊢ ↑(∑ k ∈ KS s, A s k (v k)) x = ∑ «m» ∈ range (2 * Mx s + 1), ∑ p ∈ range (no s (am s «m»)), c (∑ k ∈ range «m», no s (am s k) + p) * orb s «m» p x
    simp only [A,Submodule.coe_sum,Finset.sum_apply,Submodule.coe_smul,Pi.smul_apply,phE,KS,sum_product]
    --> ⊢ ∑ x_1 ∈ range (2 * Mx s + 1), ∑ x_2, ∑ x_3 ∈ range (no s (am s x_1)), v (x_1, x_2) x_3 • (E x_2 * orb s x_1 x_3 x) = …
    sc n h; rw [sum_comm]; sc p h
    --> n : ℕ;  h✝ : n ∈ range (2 * Mx s + 1);  p : ℕ;  h : p ∈ range (no s (am s n))
    --> ⊢ ∑ x_1, v (n, x_1) p • (E x_1 * orb s n p x) = c (∑ k ∈ range n, no s (am s k) + p) * orb s n p x
    simp [v,E,oo,← mul_assoc,← add_mul]
  have i := (HI.sum (range (NO s)) fun p _ => HI.sum (range (NO s)) fun q _ => (dI (orbD s p) (orbD s q)).mul (conj (c p)*c q)).cg (g:=fun x => conj ((∑ k ∈ KS s,A s k (v k)).1 x)*(∑ k ∈ KS s,A s k (v k)).1 x) (fun x => by rw [e,map_sum,sum_mul_sum]; sc p h; sc q h; rw [map_mul]; ring) rfl
  --> i : HI (fun x => (starRingEnd ℂ) (↑(∑ k ∈ KS s, A s k (v k)) x) * ↑(∑ k ∈ KS s, A s k (v k)) x) (∑ i ∈ range (NO s), ∑ i_1 ∈ range (NO s), (starRingEnd ℂ) (c i) * c i_1 * ipc (Orb s i) (Orb s i_1))
  rw [← i.2]; refine d.le.trans ?_
  --> ⊢ ∑ i ∈ KS s, (ip (A s i (v i))) (A s i (v i)) ≤ ∑ p ∈ range (NO s), ‖c p‖ ^ 2
  refine (sum_le_sum (g:=fun k => ∑ p ∈ range (no s (am s k.1)),v k p^2) fun k hk => ?_).trans_eq ?_
  --> k : K;  hk : k ∈ KS s  ⊢ (ip (A s k (v k))) (A s k (v k)) ≤ ∑ p ∈ range (no s (am s k.1)), v k p ^ 2
  · have := (H _ (aml s k hk)).1 (v k)
    simp only [mul_sub,sub_mul,sum_sub_distrib,sub_nonneg] at this
    --> this : ∑ x ∈ range (no s (am s k.1)), ∑ x_1 ∈ range (no s (am s k.1)), v k x * SS s (am s k.1) x x_1 * v k x_1 ≤ ∑ x ∈ range (no s (am s k.1)), ∑ x_1 ∈ range (no s (am s k.1)), v k x * dl x x_1 * v k x_1
    rw [A,bil]; simp only [iSS]; refine this.trans_eq ?_
    --> ⊢ ∑ x ∈ range (no s (am s k.1)), ∑ x_1 ∈ range (no s (am s k.1)), v k x * dl x x_1 * v k x_1 = …
    sc p h; /-> p : ℕ;  h : p ∈ range (no s (am s k.1))  ⊢ ∑ x ∈ range (no s (am s k.1)), v k p * dl p x * v k x = v k p ^ 2 -/ simp [dl,mem_range.1 h,sq]
  --> ⊢ ∑ i ∈ KS s, ∑ p ∈ range (no s (am s i.1)), v i p ^ 2 = ∑ p ∈ range (NO s), ‖c p‖ ^ 2
  refine Eq.trans ?_ (flat (n:=fun n => no s (am s n)) F.1 fun o _ _ => ‖c o‖^2).symm
  --> ⊢ … = ∑ «m» ∈ range (2 * Mx s + 1), ∑ p ∈ range (no s (am s «m»)), ‖c (∑ k ∈ range «m», no s (am s k) + p)‖ ^ 2
  simp only [KS,sum_product]; sc n h; rw [sum_comm]; sc p h
  --> n : ℕ;  h✝ : n ∈ range (2 * Mx s + 1);  p : ℕ;  h : p ∈ range (no s (am s n))
  --> ⊢ ∑ x, v (n, x) p ^ 2 = ‖c (∑ k ∈ range n, no s (am s k) + p)‖ ^ 2
  rw [Complex.sq_norm]; /-> ⊢ ∑ x, v (n, x) p ^ 2 = Complex.normSq (c (∑ k ∈ range n, no s (am s k) + p)) -/ simp [v,oo,Complex.normSq_apply,sq]
include w in
lemma oneB (H : ∀ n≤Mx s,BlkP s n) (F : Flat s) (C : ∑ n ∈ range (2*Mx s+1),nb s (am s n)=15) : OneB s := by
  intro u d c
  --> u : Space → ℝ;  d : ContDiff ℝ 1 u;  c : HasCompactSupport u
  --> ⊢ ∑ o ∈ range (NO s), (ee s o + 3.8) * ‖ipc (Orb s o) fun x => ↑(u x)‖ ^ 2 ≤ ∫ (x : Space), 0.499999 * ∑ k, (fderiv ℝ u x) (e3 k) ^ 2 + (3.8 - Wn x) * u x ^ 2
  have dc (f : Space → ℝ) (a : Continuous f) (b : HasCompactSupport f) : Dec fun x => (f x:ℂ) := (decS a b).map Complex.ofRealCLM
  let U : Sm := ⟨(⟨_,dc u d.continuous c⟩,fun i => ⟨_,dc (fun x => fderiv ℝ u x (e3 i)) ((d.continuous_fderiv (by simp)).clm_apply continuous_const) (c.fderiv_apply ℝ _)⟩),fun i x => (HD.of (d.differentiable (by simp)) (e3 i) x).ofReal_comp⟩
  have j (x) : (J U).1 x=u x := rfl
  have jd (i x) : (Jd i U).1 x=fderiv ℝ u x (e3 i) := rfl
  refine le_trans (le_of_eq ?_) ((tot w s H C U).trans_eq ?_)
  --> ⊢ … = ∑ k ∈ KS s, ∑ p ∈ range (no s (am s k.1)), lam s (am s k.1) p * (ip (ph' s k p)) (J U) ^ 2
  · refine (flat (n:=fun n => no s (am s n)) F.1 fun _ n p => (lam s (am s n) p-3.8+3.8)*‖ipc (orb s n p) fun x => u x‖^2).trans ?_
    --> ⊢ ∑ «m» ∈ range (2 * Mx s + 1), ∑ p ∈ range (no s (am s «m»)), (lam s (am s «m») p - 3.8 + 3.8) * ‖ipc (orb s «m» p) fun x => ↑(u x)‖ ^ 2 = …
    simp only [KS,sum_product]; sc n h; rw [sum_comm]; sc p h
    --> n : ℕ;  h✝ : n ∈ range (2 * Mx s + 1);  p : ℕ;  h : p ∈ range (no s (am s n))
    --> ⊢ (lam s (am s n) p - 3.8 + 3.8) * ‖ipc (orb s n p) fun x => ↑(u x)‖ ^ 2 = ∑ x, lam s (am s n) p * (ip (ph' s (n, x) p)) (J U) ^ 2
    have this (i) : ip (ph' s (n,i) p) (J U)=(conj (E i)*ipc (orb s n p) fun x => u x).re := by
      show (ipc _ _).re=_
      --> ⊢ (ipc ↑(ph' s (n, i) p) ↑(J U)).re = ((starRingEnd ℂ) (E i) * ipc (orb s n p) fun x => ↑(u x)).re
      simp only [ipc,phE,j,map_mul,mul_assoc,integral_const_mul]
    rw [Complex.sq_norm]; simp [this,E,Complex.normSq_apply]; /-> ⊢ lam s (am s n) p * ((ipc (orb s n p) fun x => ↑(u x)).re * (ipc (orb s n p) fun x => ↑(u x)).re + (ipc (orb s n p) fun x => ↑(u x)).im * (ipc (orb s n p) fun x => ↑(u x)).im) = lam s (am s n) p * (ipc (orb s n p) fun x => ↑(u x)).re ^ 2 + lam s (am s n) p * (ipc (orb s n p) fun x => ↑(u x)).im ^ 2 -/ ring
  --> ⊢ ∑ c ∈ range 2, ((BB w c) U) U + 1.268 * (ip (J U)) (J U) = …
  refine (((HI.sum (range 2) fun c _ => BBI w c U U).add ((ipI (J U) (J U)).mul 1.268)).cg (fun x => ?_) rfl).2.symm
  --> x : Space
  --> ⊢ … = ∑ i ∈ range 2, (den i Complex.reCLM U U x + den i Complex.imCLM U U x) + 1.268 * ((↑(J U) x).re * (↑(J U) x).re + (↑(J U) x).im * (↑(J U) x).im)
  simp [den,j,jd,sum_range_succ,Fin.sum_univ_three,pot,th,ep,ch,Wn]; ring
end LB.O
end

end
section
open MeasureTheory Numerics Real Finset
noncomputable section
set_option maxHeartbeats 1000000
open ComplexConjugate
namespace LB.R
macro "sr" x:ident h:ident : tactic => `(tactic| refine Finset.sum_congr rfl fun $x $h => ?_)
section
variable {A : Type} [MeasureSpace A] {W f g : A → ℂ} {r : ℝ} {F : ℕ → A → ℂ} {R : ℕ → ℝ} {S : Finset ℕ}
def BI (W f g : A → ℂ) (r : ℝ) := HI (fun x => W x*(conj (f x)*g x)) (r:ℂ)
lemma BI.l (h : ∀ i ∈ S,BI W (F i) g (R i)) : BI W (fun x => ∑ i ∈ S,F i x) g (∑ i ∈ S,R i) := (HI.sum S h).cg (fun x => by simp [sum_mul,mul_sum]) (by simp)
lemma BI.rr (h : ∀ i ∈ S,BI W g (F i) (R i)) : BI W g (fun x => ∑ i ∈ S,F i x) (∑ i ∈ S,R i) := (HI.sum S h).cg (fun x => by simp [sum_mul,mul_sum]) (by simp)
lemma BI.ml {c : ℝ} (h : BI W f g r) : BI W (fun x => c*f x) g (c*r) := (HI.mul h c).cg (fun x => by simp; ring) (by simp)
lemma BI.mr {c : ℝ} (h : BI W f g r) : BI W f (fun x => c*g x) (c*r) := (HI.mul h c).cg (fun x => by ring) (by simp)
end
variable (s : ℕ)
def ZZ (u v : ℕ) (x : ℝ × ℝ) : ℂ := ∑ a ∈ range (NZP s),cz s u a*∑ b ∈ range (NZP s),(cz s v b:ℂ)*(zg s a x.1*zg s b x.2:ℝ)
lemma ZE (u v x) : ZZ s u v x=zet s u x.1*zet s v x.2 := by
  simp only [ZZ,zet]; push_cast; rw [sum_mul]; simp only [mul_sum]; sr a h; sr b h; /-> a : ℕ;  h✝ : a ∈ range (NZP s);  b : ℕ;  h : b ∈ range (NZP s)  ⊢ ↑(cz s u a) * (↑(cz s v b) * (↑(zg s a x.1) * ↑(zg s b x.2))) = ↑(cz s u a) * ↑(zg s a x.1) * (↑(cz s v b) * ↑(zg s b x.2)) -/ ring
lemma ZI (k u v w x) (h : 0≤kt s k) : BI (fun z : ℝ × ℝ => (rexp (-kt s k*(z.1-z.2)^2):ℝ)) (ZZ s u v) (ZZ s w x) (Y4 s k w x u v) := by
  unfold ZZ Y4 Y3 Y2 Y1
  --> ⊢ BI … (fun x => ∑ a ∈ range (NZP s), ↑(cz s u a) * ∑ b ∈ range (NZP s), ↑(cz s v b) * ↑(zg s a x.1 * zg s b x.2)) (fun x_1 => ∑ a ∈ range (NZP s), ↑(cz s w a) * ∑ b ∈ range (NZP s), ↑(cz s x b) * ↑(zg s a x_1.1 * zg s b x_1.2)) (∑ y ∈ range (NZP s), cz s u y * ∑ y_1 ∈ range (NZP s), cz s v y_1 * ∑ y_2 ∈ range (NZP s), cz s w y_2 * ∑ y_3 ∈ range (NZP s), cz s x y_3 * Y0 s k y y_1 y_2 y_3)
  refine BI.l fun a _ => BI.ml <| BI.l fun b _ => BI.ml <| BI.rr fun c _ => BI.mr <| BI.rr fun d _ => BI.mr ?_
  --> a : ℕ;  x✝³ : a ∈ range (NZP s);  b : ℕ;  x✝² : b ∈ range (NZP s);  c : ℕ;  x✝¹ : c ∈ range (NZP s)
  --> d : ℕ;  x✝ : d ∈ range (NZP s)
  --> ⊢ BI … (fun x => ↑(zg s a x.1 * zg s b x.2)) (fun x => ↑(zg s c x.1 * zg s d x.2)) (Y0 s k a b c d)
  have p (a c) := add_pos (zbP s a) (zbP s c)
  --> p : ∀ (a c : ℕ), 0 < zb s a + zb s c
  have e (a c z) : zg s a z*zg s c z=zK s a c*rexp (-(zb s a+zb s c)*(z-zP s a c)^2) := by
    simp only [zg,Za,zero_mul,add_zero,one_mul]; /-> ⊢ rexp (-zb s a * (z - zc s a) ^ 2) * rexp (-zb s c * (z - zc s c) ^ 2) = … -/ exact gpr (p a c) ..
  refine ((z2I (p a c) (p b d) h (zP s a c) (zP s b d)).mul (zK s a c*zK s b d)).cx.cg (fun z => ?_) rfl
  --> z : ℝ × ℝ
  --> ⊢ … z * ((starRingEnd ℂ) (… z) * … z) = ↑(zK s a c * zK s b d * (rexp (-(zb s a + zb s c) * (z.1 - zP s a c) ^ 2) * rexp (-(zb s b + zb s d) * (z.2 - zP s b d) ^ 2) * rexp (-kt s k * (z.1 - z.2) ^ 2)))
  simp only [Complex.conj_ofReal,← Complex.ofReal_mul]; congr 1
  --> ⊢ rexp (-kt s k * (z.1 - z.2) ^ 2) * (zg s a z.1 * zg s b z.2 * (zg s c z.1 * zg s d z.2)) = zK s a c * zK s b d * …
  rw [mul_mul_mul_comm (zg ..),e,e]; /-> ⊢ rexp (-kt s k * (z.1 - z.2) ^ 2) * (zK s a c * … * (zK s b d * …)) = zK s a c * zK s b d * (rexp (-(zb s a + zb s c) * (z.1 - zP s a c) ^ 2) * rexp (-(zb s b + zb s d) * (z.2 - zP s b d) ^ 2) * rexp (-kt s k * (z.1 - z.2) ^ 2)) -/ ring
def Rg (u : ℕ) := rg s (um s u) (ui s u)
def Rho (r : ℕ) := rho s (rm s r) (ri s r)
lemma fl1 {N M : ℕ} {n a b : ℕ → ℕ} (h : N=∑ k ∈ range M, n k ∧ ∀ m<M, ∀ p<n m, a (∑ k ∈ range m, n k+p)=m ∧ b (∑ k ∈ range m, n k+p)=p) {o} (l : o<N) : a o<M := by
  have := (flat h fun _ m _ => if m<M then 0 else 1).trans (sum_eq_zero fun m k => by simp [mem_range.1 k])
  --> this : (∑ o ∈ range N, if a o < M then 0 else 1) = 0
  simpa using sum_eq_zero_iff.1 this o (mem_range.2 l)
lemma fl2 {N M : ℕ} {n a b : ℕ → ℕ} (h : N=∑ k ∈ range M, n k ∧ ∀ m<M, ∀ p<n m, a (∑ k ∈ range m, n k+p)=m ∧ b (∑ k ∈ range m, n k+p)=p) {m} (l : m<M) (f : ℕ → ℂ) : ∑ p ∈ range (n m),f p=∑ o ∈ range N,if a o=m then f (b o) else 0 := by
  rw [flat h fun _ k p => if k=m then f p else 0]; /-> ⊢ ∑ p ∈ range (n m), f p = ∑ m_1 ∈ range M, ∑ p ∈ range (n m_1), if m_1 = m then f p else 0 -/ simp [l]
lemma RhoE (F : Flat s) {r} (h : r<NR s) (w) : Rho s r w=∑ u ∈ range (NU s),cu s r u*Rg s u w := by
  refine (fl2 (n:=fun m => nu s (am s m)) F.2.2 (fl1 (n:=fun m => br s (am s m)) F.2.1 h) _).trans ?_
  --> ⊢ (∑ o ∈ range (NU s), if um s o = rm s r then ↑(cr s (am s (rm s r)) (ri s r) (ui s o)) * rg s (rm s r) (ui s o) w else 0) = …
  sr u h; unfold cu Rg; /-> u : ℕ;  h : u ∈ range (NU s)  ⊢ (if um s u = rm s r then ↑(cr s (am s (rm s r)) (ri s r) (ui s u)) * rg s (rm s r) (ui s u) w else 0) = ↑(if um s u = rm s r then cr s (am s (rm s r)) (ri s r) (ui s u) else 0) * rg s (um s u) (ui s u) w -/ split_ifs with e <;> simp [e]
lemma lst {N n : ℕ} {a b w : ℕ → ℕ} {P : ℕ → ℕ → Prop} [∀ p q,Decidable (P p q)] (h : ∀ p<N,∀ q<N,∑ i ∈ range n,(if a i=p ∧ b i=q then w i else 0)=if P p q then 1 else 0) (l : ∀ i<n,a i<N ∧ b i<N) (H : ℕ → ℕ → ℂ) (z : ∀ p q,¬P p q → H p q=0) : ∑ p ∈ range N,∑ q ∈ range N,H p q=∑ i ∈ range n,w i*H (a i) (b i) := by
  trans ∑ p ∈ range N,∑ q ∈ range N,(∑ i ∈ range n,(if a i=p ∧ b i=q then w i else 0):ℕ)*H p q
  --> ⊢ ∑ p ∈ range N, ∑ q ∈ range N, H p q = ∑ p ∈ range N, ∑ q ∈ range N, ↑(∑ i ∈ range n, if a i = p ∧ b i = q then w i else 0) * H p q
  · sr p hp; sr q hq; rw [h p (mem_range.1 hp) q (mem_range.1 hq)]; split_ifs with e; simp; /-> p : ℕ;  hp : p ∈ range N;  q : ℕ;  hq : q ∈ range N;  e : ¬P p q  ⊢ H p q = ↑0 * H p q -/ simp [z p q e]
  --> ⊢ ∑ p ∈ range N, ∑ q ∈ range N, ↑(∑ i ∈ range n, if a i = p ∧ b i = q then w i else 0) * H p q = …
  simp only [Nat.cast_sum,sum_mul]; rw [sum_comm_cycle]; sr i hi
  --> i : ℕ;  hi : i ∈ range n
  --> ⊢ ∑ x ∈ range N, ∑ y ∈ range N, ↑(if a i = x ∧ b i = y then w i else 0) * H x y = ↑(w i) * H (a i) (b i)
  simp [ite_and,l i (mem_range.1 hi)]
def RR (c i : ℕ) (x : ℂ × ℂ) : ℂ := ∑ p ∈ range (NP s),CI s c i p*(Rg s (p1 s c p) x.1*Rg s (p2 s c p) x.2)
lemma RE (F : Flat s) (L : ListsP s) {c i} (hc : c<NC s) (hi : i<NI s) (x) : Rho s (i1 s c i) x.1*Rho s (i2 s c i) x.2=RR s c i x := by
  obtain ⟨a,b,e⟩ := L.2.2.2.2.1 c hc i hi
  --> a : i1 s c i < NR s;  b : i2 s c i < NR s;  e : rm s (i1 s c i) + rm s (i2 s c i) + ms s c = 3 * Mx s
  rw [RhoE s F a,RhoE s F b,sum_mul_sum,lst (L.2.2.2.1 c hc) (L.2.2.2.2.2 c hc)]
  --> ⊢ ∑ i_1 ∈ range (NP s), ↑(pw s c i_1) * (↑(cu s (i1 s c i) (p1 s c i_1)) * Rg s (p1 s c i_1) x.1 * (↑(cu s (i2 s c i) (p2 s c i_1)) * Rg s (p2 s c i_1) x.2)) = RR s c i x
  · sr p h; simp only [CI]; push_cast; /-> p : ℕ;  h : p ∈ range (NP s)  ⊢ ↑(pw s c p) * (↑(cu s (i1 s c i) (p1 s c p)) * Rg s (p1 s c p) x.1 * (↑(cu s (i2 s c i) (p2 s c p)) * Rg s (p2 s c p) x.2)) = ↑(pw s c p) * (↑(cu s (i1 s c i) (p1 s c p)) * ↑(cu s (i2 s c i) (p2 s c p))) * (Rg s (p1 s c p) x.1 * Rg s (p2 s c p) x.2) -/ ring
  --> ⊢ ∀ (p q : ℕ), ¬um s p + um s q + ms s c = 3 * Mx s → ↑(cu s (i1 s c i) p) * Rg s p x.1 * (↑(cu s (i2 s c i) q) * Rg s q x.2) = 0
  intro p q n; unfold cu; /-> p q : ℕ;  n : ¬um s p + um s q + ms s c = 3 * Mx s  ⊢ ↑(if um s p = rm s (i1 s c i) then cr s (am s (rm s (i1 s c i))) (ri s (i1 s c i)) (ui s p) else 0) * Rg s p x.1 * (↑(if um s q = rm s (i2 s c i) then cr s (am s (rm s (i2 s c i))) (ri s (i2 s c i)) (ui s q) else 0) * Rg s q x.2) = 0 -/ split_ifs <;> first | omega | simp
lemma CIz {c i p} (h : CI s c i p≠0) : um s (p1 s c p)=rm s (i1 s c i) ∧ um s (p2 s c p)=rm s (i2 s c i) := by
  constructor <;> by_contra n <;> simp [CI,cu,n] at h
lemma RI (L : ListsP s) {c d i j k} (hc : c<NC s) (hd : d<NC s) (hi : i<NI s) (hj : j<NI s) (h : 0≤kt s k) : BI (fun x : ℂ × ℂ => cG (kt s k) (x.1-x.2)) (RR s c i) (RR s d j) (if c=d then T2 s c k i j else 0) := by
  have : (if c=d then T2 s c k i j else 0)=∑ p ∈ range (NP s),CI s c i p*∑ q ∈ range (NP s),CI s d j q*r4 s (kt s k) (p1 s c p) (p2 s c p) (p1 s d q) (p2 s d q) := by
    split_ifs with e
    --> e : c = d  ⊢ T2 s c k i j = …
    · subst e
      --> hd : c < NC s
      --> ⊢ T2 s c k i j = ∑ p ∈ range (NP s), CI s c i p * ∑ q ∈ range (NP s), CI s c j q * r4 s (kt s k) (p1 s c p) (p2 s c p) (p1 s c q) (p2 s c q)
      have (i p) (x : ℝ) : (if gP s c p=gI s c i then CI s c i p*x else 0)=CI s c i p*x := by
        by_cases z : CI s c i p=0; simp [z]; /-> z : ¬CI s c i p = 0 -/ exact if_pos (CIz s z).1
      simp only [T2,T1,T0,this]
    --> e : ¬c = d
    --> ⊢ 0 = ∑ p ∈ range (NP s), CI s c i p * ∑ q ∈ range (NP s), CI s d j q * r4 s (kt s k) (p1 s c p) (p2 s c p) (p1 s d q) (p2 s d q)
    refine (sum_eq_zero fun p _ => ?_).symm
    --> p : ℕ;  x✝ : p ∈ range (NP s)
    --> ⊢ CI s c i p * ∑ q ∈ range (NP s), CI s d j q * r4 s (kt s k) (p1 s c p) (p2 s c p) (p1 s d q) (p2 s d q) = 0
    by_cases a : CI s c i p=0; /-> a : CI s c i p = 0 -/ simp [a]
    --> a : ¬CI s c i p = 0
    refine mul_eq_zero_of_right _ (sum_eq_zero fun q _ => ?_)
    --> q : ℕ;  x✝ : q ∈ range (NP s)
    by_cases b : CI s d j q=0; /-> b : CI s d j q = 0 -/ simp [b]
    --> b : ¬CI s d j q = 0
    have := CIz s a; have := CIz s b; have := L.2.1 c hc d hd
    --> this✝¹ : um s (p1 s c p) = rm s (i1 s c i) ∧ um s (p2 s c p) = rm s (i2 s c i)
    --> this✝ : um s (p1 s d q) = rm s (i1 s d j) ∧ um s (p2 s d q) = rm s (i2 s d j)
    --> this : c = d ∨ ms s c ≠ ms s d
    have := (L.2.2.2.2.1 c hc i hi).2.2; have := (L.2.2.2.2.1 d hd j hj).2.2
    --> this✝ : rm s (i1 s c i) + rm s (i2 s c i) + ms s c = 3 * Mx s
    --> this : rm s (i1 s d j) + rm s (i2 s d j) + ms s d = 3 * Mx s
    rw [r4,r2,if_neg (by unfold ex; omega),mul_zero]
  rw [this]; unfold RR
  --> ⊢ BI (fun x => cG (kt s k) (x.1 - x.2)) (fun x => ∑ p ∈ range (NP s), ↑(CI s c i p) * (Rg s (p1 s c p) x.1 * Rg s (p2 s c p) x.2)) (fun x => ∑ p ∈ range (NP s), ↑(CI s d j p) * (Rg s (p1 s d p) x.1 * Rg s (p2 s d p) x.2)) (∑ p ∈ range (NP s), CI s c i p * ∑ q ∈ range (NP s), CI s d j q * r4 s (kt s k) (p1 s c p) (p2 s c p) (p1 s d q) (p2 s d q))
  refine BI.l fun p _ => BI.ml <| BI.rr fun q _ => BI.mr ?_
  --> p : ℕ;  x✝¹ : p ∈ range (NP s);  q : ℕ;  x✝ : q ∈ range (NP s)
  --> ⊢ BI (fun x => cG (kt s k) (x.1 - x.2)) (fun x => Rg s (p1 s c p) x.1 * Rg s (p2 s c p) x.2) (fun x => Rg s (p1 s d q) x.1 * Rg s (p2 s d q) x.2) (r4 s (kt s k) (p1 s c p) (p2 s c p) (p1 s d q) (p2 s d q))
  have P (a b) : 0<ue s a+ue s b := add_pos (raP ..) (raP ..)
  unfold r4
  --> ⊢ BI (fun x => cG (kt s k) (x.1 - x.2)) … … (r2 (ex s (p1 s c p) (p1 s d q)) (ex s (p1 s d q) (p1 s c p)) (ex s (p2 s c p) (p2 s d q)) (ex s (p2 s d q) (p2 s c p)) (ue s (p1 s c p) + ue s (p1 s d q)) (ue s (p2 s c p) + ue s (p2 s d q)) (kt s k))
  refine (r2I (P _ _) (P _ _) h _ _ _ _).cg (fun x => ?_) rfl
  --> x : ℂ × ℂ
  --> ⊢ (fun x => cG (kt s k) (x.1 - x.2)) x * ((starRingEnd ℂ) (… x) * … x) = x.1 ^ ex s (p1 s c p) (p1 s d q) * (starRingEnd ℂ) x.1 ^ ex s (p1 s d q) (p1 s c p) * (x.2 ^ ex s (p2 s c p) (p2 s d q) * (starRingEnd ℂ) x.2 ^ ex s (p2 s d q) (p2 s c p)) * (cG (ue s (p1 s c p) + ue s (p1 s d q)) x.1 * cG (ue s (p2 s c p) + ue s (p2 s d q)) x.2 * cG (kt s k) (x.1 - x.2))
  simp only [Rg,rg,Ra,wp,ex,ue,cGa,pow_add,Complex.ofReal_zero,Complex.ofReal_one,zero_mul,add_zero,mul_one,map_mul,map_pow,cGc,Complex.conj_conj]; ring
lemma s4 (A B C D : Finset ℕ) (f : ℕ → ℕ → ℕ → ℕ → ℂ) : ∑ a ∈ A,∑ b ∈ B,∑ c ∈ C,∑ d ∈ D,f a b c d=∑ c ∈ C,∑ d ∈ D,∑ a ∈ A,∑ b ∈ B,f a b c d := by
  rw [sum_comm_cycle]; sr c h; /-> c : ℕ;  h : c ∈ C  ⊢ ∑ x ∈ A, ∑ y ∈ B, ∑ d ∈ D, f x y c d = ∑ d ∈ D, ∑ a ∈ A, ∑ b ∈ B, f a b c d -/ rw [sum_comm_cycle]
lemma pfE (F : Flat s) (L : ListsP s) {a} (ha : a<NF s) (x) : pf s a x=∑ i ∈ range (NI s),∑ u ∈ range (Bz s),∑ v ∈ range (Bz s),F2 s a i u v*(RR s (cl s a) i (cw x.1,cw x.2)*ZZ s u v (x.1 2,x.2 2)) := by
  have hc := L.1 a ha
  --> hc : cl s a < NC s
  let O (o r : ℕ) (x : Space) : ℂ := ∑ j ∈ range (Bz s),if rm s r=mu s o then co s o r j*(Rho s r (cw x)*zet s j (x 2)) else 0
  have e (o) (h : o∈range (NO s)) (x) : Orb s o x=∑ r ∈ range (NR s),O o r x := by
    refine (fl2 (n:=fun m => br s (am s m)) F.2.1 (fl1 (n:=fun m => no s (am s m)) F.1 (mem_range.1 h)) _).trans ?_
    --> ⊢ (∑ o_1 ∈ range (NR s), if rm s o_1 = mu s o then ∑ j ∈ range (Bz s), ↑(ph s (am s (mu s o)) (pp s o) (ri s o_1) j) * (rho s (mu s o) (ri s o_1) (cw x) * ↑(zet s j (x.ofLp 2))) else 0) = ∑ r ∈ range (NR s), O o r x
    sr r h; /-> r : ℕ;  h : r ∈ range (NR s)  ⊢ (if rm s r = mu s o then ∑ j ∈ range (Bz s), ↑(ph s (am s (mu s o)) (pp s o) (ri s r) j) * (rho s (mu s o) (ri s r) (cw x) * ↑(zet s j (x.ofLp 2))) else 0) = O o r x -/ by_cases e : rm s r=mu s o <;> simp [O,e,co,Rho]
  trans ∑ r ∈ range (NR s),∑ t ∈ range (NR s),∑ p ∈ range (NO s),∑ q ∈ range (NO s),ff s a p q*(O p r x.1*O q t x.2)
  --> ⊢ pf s a x = ∑ r ∈ range (NR s), ∑ t ∈ range (NR s), ∑ p ∈ range (NO s), ∑ q ∈ range (NO s), ↑(ff s a p q) * (O p r x.1 * O q t x.2)
  · rw [s4]; sr p hp; sr q hq; rw [e p hp,e q hq,sum_mul_sum]; /-> p : ℕ;  hp : p ∈ range (NO s);  q : ℕ;  hq : q ∈ range (NO s)  ⊢ ↑(ff s a p q) * ∑ i ∈ range (NR s), ∑ j ∈ range (NR s), O p i x.1 * O q j x.2 = ∑ a_1 ∈ range (NR s), ∑ b ∈ range (NR s), ↑(ff s a p q) * (O p a_1 x.1 * O q b x.2) -/ simp only [mul_sum]
  --> ⊢ ∑ r ∈ range (NR s), ∑ t ∈ range (NR s), ∑ p ∈ range (NO s), ∑ q ∈ range (NO s), ↑(ff s a p q) * (O p r x.1 * O q t x.2) = …
  rw [lst (L.2.2.1 _ hc) (fun i h => (L.2.2.2.2.1 _ hc i h).imp_right And.left)]
  --> ⊢ ∑ i ∈ range (NI s), ↑(iw s (cl s a) i) * ∑ p ∈ range (NO s), ∑ q ∈ range (NO s), ↑(ff s a p q) * (O p (i1 s (cl s a) i) x.1 * O q (i2 s (cl s a) i) x.2) = …
  · sr i hi
    --> i : ℕ;  hi : i ∈ range (NI s)
    --> ⊢ ↑(iw s (cl s a) i) * ∑ p ∈ range (NO s), ∑ q ∈ range (NO s), ↑(ff s a p q) * (O p (i1 s (cl s a) i) x.1 * O q (i2 s (cl s a) i) x.2) = ∑ u ∈ range (Bz s), ∑ v ∈ range (Bz s), ↑(F2 s a i u v) * (RR s (cl s a) i (cw x.1, cw x.2) * ZZ s u v (x.1.ofLp 2, x.2.ofLp 2))
    simp only [← RE s F L hc (mem_range.1 hi),ZE,O,sum_mul_sum]; simp only [mul_sum]
    rw [s4]; sr u h; sr v h
    --> u : ℕ;  h✝ : u ∈ range (Bz s);  v : ℕ;  h : v ∈ range (Bz s)  ⊢ (long)
    have f1 (r j p) : F1 s a r j p=∑ q ∈ range (NO s),if rm s r=mu s q then ff s a p q*co s q r j else 0 := by
      unfold F1; split_ifs with n; /-> n : mu s p + rm s r + ms s (cl s a) = 3 * Mx s  ⊢ (∑ q ∈ range (NO s), …) = ∑ q ∈ range (NO s), if rm s r = mu s q then ff s a p q * co s q r j else 0 -/ rfl
      --> n : ¬mu s p + rm s r + ms s (cl s a) = 3 * Mx s
      --> ⊢ 0 = ∑ q ∈ range (NO s), if rm s r = mu s q then ff s a p q * co s q r j else 0
      refine (sum_eq_zero fun q _ => ?_).symm
      --> q : ℕ;  x✝ : q ∈ range (NO s)  ⊢ (if rm s r = mu s q then ff s a p q * co s q r j else 0) = 0
      split_ifs with e; rw [e] at n; simp [ff,n]; /-> e : ¬rm s r = mu s q  ⊢ 0 = 0 -/ rfl
    simp only [F2,f1,show gI s (cl s a) i=rm s (i1 s (cl s a) i) from rfl,mul_sum,Complex.ofReal_sum,sum_mul]; sr p h
    --> p : ℕ;  h : p ∈ range (NO s)  ⊢ (long)
    by_cases e : rm s (i1 s (cl s a) i)=mu s p
    --> e : rm s (i1 s (cl s a) i) = mu s p  ⊢ (long)
    · simp only [e,if_true,mul_sum,Complex.ofReal_sum,sum_mul]; sr q h; /-> q : ℕ;  h : q ∈ range (NO s)  ⊢ (long) -/ split_ifs <;> push_cast <;> ring
    --> e : ¬rm s (i1 s (cl s a) i) = mu s p  ⊢ (long)
    · simp [e]
  --> ⊢ ∀ (p q : ℕ), ¬rm s p + rm s q + ms s (cl s a) = 3 * Mx s → ∑ p_1 ∈ range (NO s), ∑ q_1 ∈ range (NO s), ↑(ff s a p_1 q_1) * (O p_1 p x.1 * O q_1 q x.2) = 0
  intro r t n; refine sum_eq_zero fun p _ => sum_eq_zero fun q _ => ?_
  --> r t : ℕ;  n : ¬rm s r + rm s t + ms s (cl s a) = 3 * Mx s;  p : ℕ;  x✝¹ : p ∈ range (NO s);  q : ℕ
  --> x✝ : q ∈ range (NO s)  ⊢ ↑(ff s a p q) * (O p r x.1 * O q t x.2) = 0
  by_cases b : rm s r=mu s p; swap; /-> b : ¬rm s r = mu s p -/ simp [O,b]
  --> b : rm s r = mu s p
  by_cases c : rm s t=mu s q; swap; /-> c : ¬rm s t = mu s q -/ simp [O,c]
  --> c : rm s t = mu s q
  rw [b,c] at n; /-> n : ¬mu s p + mu s q + ms s (cl s a) = 3 * Mx s -/ simp [ff,n]
lemma repB (F : Flat s) (L : ListsP s) (K : Kok s) : RepB s := by
  intro a ha b hb
  --> a : ℕ;  ha : a < NF s;  b : ℕ;  hb : b < NF s
  --> ⊢ HI (fun x => ↑(kap s (‖x.1 - x.2‖ ^ 2)) * ((starRingEnd ℂ) (pf s a x) * pf s b x)) ↑(MM s a b)
  have h (k) (hk : k∈range KR) : BI (fun x : Space × Space => (rexp (-kt s k*‖x.1-x.2‖^2):ℝ)) (pf s a) (pf s b) (∑ i ∈ range (NI s),∑ w ∈ range (Bz s),∑ x ∈ range (Bz s),∑ j ∈ range (NI s),F2 s b j w x*∑ u ∈ range (Bz s),∑ v ∈ range (Bz s),F2 s a i u v*((if cl s a=cl s b then T2 s (cl s a) k i j else 0)*Y4 s k w x u v)) := by
    have p := (K.1 k (mem_range.1 hk)).1
    --> p : 0 ≤ kt s k
    rw [funext (pfE s F L ha),funext fun x => (pfE s F L hb x).trans sum_comm_cycle.symm]
    --> ⊢ BI … (fun x => ∑ i ∈ range (NI s), ∑ u ∈ range (Bz s), ∑ v ∈ range (Bz s), ↑(F2 s a i u v) * (RR s (cl s a) i (cw x.1, cw x.2) * ZZ s u v (x.1.ofLp 2, x.2.ofLp 2))) (fun x => ∑ x_1 ∈ range (Bz s), ∑ y ∈ range (Bz s), ∑ z ∈ range (NI s), ↑(F2 s b z x_1 y) * (RR s (cl s b) z (cw x.1, cw x.2) * ZZ s x_1 y (x.1.ofLp 2, x.2.ofLp 2))) …
    refine BI.l fun i hi => BI.rr fun w _ => BI.rr fun x _ => BI.rr fun j hj => BI.mr <| BI.l fun u _ => BI.l fun v _ => BI.ml ?_
    --> i : ℕ;  hi : i ∈ range (NI s);  w : ℕ;  x✝³ : w ∈ range (Bz s);  x : ℕ;  x✝² : x ∈ range (Bz s)
    --> j : ℕ;  hj : j ∈ range (NI s);  u : ℕ;  x✝¹ : u ∈ range (Bz s);  v : ℕ;  x✝ : v ∈ range (Bz s)
    --> ⊢ BI … (fun x => RR s (cl s a) i (cw x.1, cw x.2) * ZZ s u v (x.1.ofLp 2, x.2.ofLp 2)) (fun x_1 => RR s (cl s b) j (cw x_1.1, cw x_1.2) * ZZ s w x (x_1.1.ofLp 2, x_1.2.ofLp 2)) …
    refine ((HI.prod (RI s L (L.1 a ha) (L.1 b hb) (mem_range.1 hi) (mem_range.1 hj) p) (ZI s k u v w x p)).mp cyl2).cg (fun z => ?_) (Complex.ofReal_mul _ _)
    --> z : Space × Space  ⊢ (long)
    simp only [cwn,mul_add,Real.exp_add,cG,Complex.ofReal_mul,map_mul]; ring
  refine (HI.sum _ fun k hk => HI.mul (h k hk) (kw s k)).cg (fun x => ?_) ?_
  --> x : Space × Space
  --> ⊢ … = ∑ i ∈ range KR, ↑(kw s i) * ((fun x => ↑(rexp (-kt s i * ‖x.1 - x.2‖ ^ 2))) x * ((starRingEnd ℂ) (pf s a x) * pf s b x))
  · simp only [kap,Complex.ofReal_sum,Complex.ofReal_mul,sum_mul,mul_assoc]
  --> ⊢ ↑(MM s a b) = ∑ i ∈ range KR, ↑(kw s i) * ↑(∑ i_1 ∈ range (NI s), ∑ w ∈ range (Bz s), ∑ x ∈ range (Bz s), ∑ j ∈ range (NI s), F2 s b j w x * ∑ u ∈ range (Bz s), ∑ v ∈ range (Bz s), F2 s a i_1 u v * ((if cl s a = cl s b then T2 s (cl s a) i i_1 j else 0) * Y4 s i w x u v))
  simp only [← Complex.ofReal_mul,← Complex.ofReal_sum]; congr 1
  --> ⊢ MM s a b = ∑ i ∈ range KR, kw s i * ∑ i_1 ∈ range (NI s), …
  unfold MM; split_ifs with hab; swap; /-> hab : ¬cl s a = cl s b  ⊢ 0 = ∑ x ∈ range KR, kw s x * ∑ x_1 ∈ range (NI s), ∑ x_2 ∈ range (Bz s), ∑ x_3 ∈ range (Bz s), ∑ x_4 ∈ range (NI s), F2 s b x_4 x_2 x_3 * ∑ x_5 ∈ range (Bz s), ∑ x_6 ∈ range (Bz s), F2 s a x_1 x_5 x_6 * (0 * Y4 s x x_2 x_3 x_5 x_6) -/ simp
  --> hab : cl s a = cl s b
  --> ⊢ ∑ k ∈ range KR, kw s k * ∑ i ∈ range (NI s), ∑ w ∈ range (Bz s), ∑ x ∈ range (Bz s), FZ s a k i w x * FR s b k i w x = ∑ x ∈ range KR, kw s x * ∑ x_1 ∈ range (NI s), ∑ x_2 ∈ range (Bz s), ∑ x_3 ∈ range (Bz s), ∑ x_4 ∈ range (NI s), F2 s b x_4 x_2 x_3 * ∑ x_5 ∈ range (Bz s), ∑ x_6 ∈ range (Bz s), F2 s a x_1 x_5 x_6 * (T2 s (cl s a) x x_1 x_4 * Y4 s x x_2 x_3 x_5 x_6)
  sr k h; congr 1; sr i h; sr w h; sr x h; rw [FR,mul_sum]; sr j h
  --> k : ℕ;  h✝³ : k ∈ range KR;  i : ℕ;  h✝² : i ∈ range (NI s);  w : ℕ;  h✝¹ : w ∈ range (Bz s);  x : ℕ
  --> h✝ : x ∈ range (Bz s);  j : ℕ;  h : j ∈ range (NI s)
  --> ⊢ FZ s a k i w x * (T2 s (cl s b) k i j * F3 s b w x j) = F2 s b j w x * ∑ x_1 ∈ range (Bz s), ∑ x_2 ∈ range (Bz s), F2 s a i x_1 x_2 * (T2 s (cl s a) k i j * Y4 s k w x x_1 x_2)
  simp only [FZ,F3,sum_mul,mul_sum]; sr u h; sr v h; rw [hab]; /-> u : ℕ;  h✝ : u ∈ range (Bz s);  v : ℕ;  h : v ∈ range (Bz s)  ⊢ F2 s a i u v * Y4 s k w x u v * (T2 s (cl s b) k i j * F2 s b j w x) = F2 s b j w x * (F2 s a i u v * (T2 s (cl s b) k i j * Y4 s k w x u v)) -/ ring
end LB.R
end

end
section
open MeasureTheory Numerics Real Finset
noncomputable section
set_option maxHeartbeats 1000000
namespace LB
open ComplexConjugate
section
variable {A B : Type} [MeasureSpace A] [MeasureSpace B] [SigmaFinite (volume : Measure A)] [SigmaFinite (volume : Measure B)]
def Par {I : Type} (F : I → A → ℂ) := (∀ i,MemLp (F i) 2) ∧ ∀ f : A → ℂ,MemLp f 2 → HasSum (fun i => ‖ipc (F i) f‖^2) (∫ x,‖f x‖^2)
lemma l2i {f : A → ℂ} (h : MemLp f 2) : Integrable fun x => ‖f x‖^2 := (memLp_two_iff_integrable_sq_norm h.1).1 h
lemma ipIc {f g : A → ℂ} (h : MemLp f 2) (k : MemLp g 2) : Integrable fun x => conj (f x)*g x := h.star.integrable_mul k
lemma ipL {f g : A → ℂ} {u v : Lp ℂ 2 (volume : Measure A)} (h : u=ᵐ[volume]f) (k : v=ᵐ[volume]g) : ipc f g=inner ℂ u v := by
  rw [L2.inner_def]; apply integral_congr_ae; filter_upwards [h,k] with x a b; /-> x : A;  a : ↑↑u x = f x;  b : ↑↑v x = g x  ⊢ (starRingEnd ℂ) (f x) * g x = inner ℂ (↑↑u x) (↑↑v x) -/ simp [a,b,mul_comm]
def tp (f : A → ℂ) (g : B → ℂ) (x : A×B) := f x.1*g x.2
lemma tpL {f : A → ℂ} {g : B → ℂ} (h : MemLp f 2) (k : MemLp g 2) : MemLp (tp f g) 2 := by
  refine (memLp_two_iff_integrable_sq_norm (f:=tp f g) (h.1.comp_fst.mul k.1.comp_snd)).2 ?_
  --> ⊢ Integrable (fun x => ‖tp f g x‖ ^ 2) (volume.prod volume)
  simp only [tp,norm_mul,mul_pow]; /-> ⊢ Integrable (fun x => ‖f x.1‖ ^ 2 * ‖g x.2‖ ^ 2) (volume.prod volume) -/ exact (l2i h).mul_prod (l2i k)
def ct (g : B → ℂ) (u : A×B → ℂ) (a : A) := ipc g fun b => u (a,b)
lemma ctM {g : B → ℂ} {u : A×B → ℂ} (h : MemLp g 2) (k : MemLp u 2) : AEStronglyMeasurable (ct g u) := (h.star.1.comp_snd.mul k.1).integral_prod_right'
lemma slice {F : ℕ → B → ℂ} (P : Par F) {u : A×B → ℂ} (h : MemLp u 2) {w : A → ℝ} (m : Measurable w) (p : ∀ a,0≤w a) {V} (I : HI (fun x : A×B => w x.1*‖u x‖^2) V) : (∀ i,Integrable fun a => w a*‖ct (F i) u a‖^2) ∧ HasSum (fun i => ∫ a,w a*‖ct (F i) u a‖^2) V := by
  have s : ∀ᵐ a,HasSum (fun i => w a*‖ct (F i) u a‖^2) (∫ b,w a*‖u (a,b)‖^2) := by
    filter_upwards [(l2i h).prod_right_ae,h.1.prodMk_left] with a b c
    --> a : A;  b : Integrable (fun y => ‖u (a, y)‖ ^ 2) volume
    --> c : AEStronglyMeasurable (fun y => u (a, y)) volume
    rw [integral_const_mul]; /-> ⊢ HasSum (fun i => w a * ‖ct (F i) u a‖ ^ 2) (w a * ∫ (a_1 : B), ‖u (a, a_1)‖ ^ 2) -/ exact (P.2 _ ((memLp_two_iff_integrable_sq_norm c).2 b)).mul_left _
  have M (i) : AEStronglyMeasurable fun a => w a*‖ct (F i) u a‖^2 := m.aestronglyMeasurable.mul ((ctM (P.1 i) h).norm.pow 2)
  have n (i a) : 0≤w a*‖ct (F i) u a‖^2 := mul_nonneg (p a) (sq_nonneg _)
  have J := I.1.integral_prod_left
  --> J : Integrable (fun x => ∫ (y : B), w (x, y).1 * ‖u (x, y)‖ ^ 2) volume
  refine ⟨fun i => J.mono' (M i) (s.mono fun a k => ?_),?_⟩
  --> i : ℕ;  a : A;  k : HasSum (fun i => w a * ‖ct (F i) u a‖ ^ 2) (∫ (b : B), w a * ‖u (a, b)‖ ^ 2)
  --> ⊢ ‖w a * ‖ct (F i) u a‖ ^ 2‖ ≤ ∫ (y : B), w (a, y).1 * ‖u (a, y)‖ ^ 2
  · rw [norm_of_nonneg (n i a)]; /-> ⊢ w a * ‖ct (F i) u a‖ ^ 2 ≤ ∫ (y : B), w (a, y).1 * ‖u (a, y)‖ ^ 2 -/ exact le_hasSum k i fun j _ => n j a
  --> ⊢ HasSum (fun i => ∫ (a : A), w a * ‖ct (F i) u a‖ ^ 2) V
  rw [← I.2,Measure.volume_eq_prod,integral_prod _ I.1]
  --> ⊢ HasSum (fun i => ∫ (a : A), w a * ‖ct (F i) u a‖ ^ 2) (∫ (x : A) (y : B), w (x, y).1 * ‖u (x, y)‖ ^ 2)
  exact hasSum_integral_of_dominated_convergence _ M (fun i => .of_forall fun a => (norm_of_nonneg (n i a)).le) (s.mono fun _ k => k.summable) (J.congr (s.mono fun _ k => k.tsum_eq.symm)) s
lemma slice1 {F : ℕ → B → ℂ} (P : Par F) {u : A×B → ℂ} (h : MemLp u 2) : (∀ i,MemLp (ct (F i) u) 2) ∧ HasSum (fun i => ∫ a,‖ct (F i) u a‖^2) (∫ x,‖u x‖^2) := by
  have := slice P h (w:=fun _ => 1) measurable_const (by simp) ((HI.of (l2i h)).mul 1)
  --> this : (∀ (i : ℕ), Integrable (fun a => 1 * ‖ct (F i) u a‖ ^ 2) volume) ∧ HasSum (fun i => ∫ (a : A), 1 * ‖ct (F i) u a‖ ^ 2) (1 * ∫ (x : A × B), ‖u x‖ ^ 2)
  simp only [one_mul] at this
  --> this : (∀ (i : ℕ), Integrable (fun a => ‖ct (F i) u a‖ ^ 2) volume) ∧ HasSum (fun i => ∫ (a : A), ‖ct (F i) u a‖ ^ 2) (∫ (x : A × B), ‖u x‖ ^ 2)
  exact ⟨fun i => (memLp_two_iff_integrable_sq_norm (ctM (P.1 i) h)).2 (this.1 i),this.2⟩
lemma tpc {f : A → ℂ} {g : B → ℂ} {u} (h : MemLp f 2) (k : MemLp g 2) (l : MemLp u 2) : ipc (tp f g) u=ipc f (ct g u) := by
  refine (integral_prod _ (ipIc (tpL h k) l)).trans ?_
  --> ⊢ ∫ (x : A) (y : B), (starRingEnd ℂ) (tp f g (x, y)) * u (x, y) = ipc f (ct g u)
  simp only [tp,ipc,ct,map_mul,mul_assoc,integral_const_mul]
lemma Par.prod {I} {F : I → A → ℂ} {G : ℕ → B → ℂ} (P : Par F) (Q : Par G) : Par fun i : ℕ×I => tp (F i.2) (G i.1) := by
  refine ⟨fun i => tpL (P.1 _) (Q.1 _),fun u h => ?_⟩
  --> u : A × B → ℂ;  h : MemLp u 2 volume
  --> ⊢ HasSum (fun i => ‖ipc ((fun i => tp (F i.2) (G i.1)) i) u‖ ^ 2) (∫ (x : A × B), ‖u x‖ ^ 2)
  simp only [tpc (P.1 _) (Q.1 _) h]
  --> ⊢ HasSum (fun i => ‖ipc (F i.2) (ct (G i.1) u)‖ ^ 2) (∫ (x : A × B), ‖u x‖ ^ 2)
  obtain ⟨a,b⟩ := slice1 Q h
  --> a : ∀ (i : ℕ), MemLp (ct (G i) u) 2 volume
  --> b : HasSum (fun i => ∫ (a : A), ‖ct (G i) u a‖ ^ 2) (∫ (x : A × B), ‖u x‖ ^ 2)
  have c i := P.2 _ (a i)
  --> c : ∀ (i : ℕ), HasSum (fun i_1 => ‖ipc (F i_1) (ct (G i) u)‖ ^ 2) (∫ (x : A), ‖ct (G i) u x‖ ^ 2)
  have d : Summable fun i : ℕ×I => ‖ipc (F i.2) (ct (G i.1) u)‖^2 := (summable_prod_of_nonneg fun _ => sq_nonneg _).2 ⟨fun i => (c i).summable,b.summable.congr fun i => (c i).tsum_eq.symm⟩
  rw [b.unique (d.hasSum.prod_fiberwise c)]; /-> ⊢ HasSum (fun i => ‖ipc (F i.2) (ct (G i.1) u)‖ ^ 2) (∑' (b : ℕ × I), ‖ipc (F b.2) (ct (G b.1) u)‖ ^ 2) -/ exact d.hasSum
end
lemma frameH {H : Type} [NormedAddCommGroup H] [InnerProductSpace ℂ H] [CompleteSpace H] [SecondCountableTopology H] (n) (v : ℕ → H) (g : ∀ c : ℕ → ℂ,(∑ p∈range n,∑ q∈range n,conj (c p)*c q*inner ℂ (v p) (v q)).re≤∑ p∈range n,‖c p‖^2) : ∃ G : ℕ → H,∀ x,HasSum (fun i => ‖inner ℂ (G i) x‖^2) (‖x‖^2-∑ p∈range n,‖inner ℂ (v p) x‖^2) := by
  let T : H →L[ℂ] H := 1-∑ p∈range n,(innerSL ℂ (v p)).smulRight (v p)
  have e (x : H) : inner ℂ (∑ p∈range n,inner ℂ (v p) x•v p) x=((∑ p∈range n,‖inner ℂ (v p) x‖^2:ℝ):ℂ) := by
    simp only [sum_inner,inner_smul_left,Complex.conj_mul']; /-> ⊢ ∑ x_1 ∈ range n, ↑‖inner ℂ (v x_1) x‖ ^ 2 = ↑(∑ p ∈ range n, ‖inner ℂ (v p) x‖ ^ 2) -/ norm_cast
  have t (x) : inner ℂ (T x) x=((‖x‖^2-∑ p∈range n,‖inner ℂ (v p) x‖^2:ℝ):ℂ) := by
    rw [show T x=x-∑ p∈range n,inner ℂ (v p) x•v p by simp [T],inner_sub_left,e]; /-> ⊢ inner ℂ x x - ↑(∑ p ∈ range n, ‖inner ℂ (v p) x‖ ^ 2) = ↑(‖x‖ ^ 2 - ∑ p ∈ range n, ‖inner ℂ (v p) x‖ ^ 2) -/ simp
  have p : 0≤T := by
    rw [ContinuousLinearMap.nonneg_iff_isPositive,ContinuousLinearMap.isPositive_iff_complex]
    --> ⊢ ∀ (x : H), ↑(RCLike.re (inner ℂ (T x) x)) = inner ℂ (T x) x ∧ 0 ≤ RCLike.re (inner ℂ (T x) x)
    intro x; rw [t]; refine ⟨rfl,?_⟩
    --> x : H  ⊢ 0 ≤ RCLike.re ↑(‖x‖ ^ 2 - ∑ p ∈ range n, ‖inner ℂ (v p) x‖ ^ 2)
    have a := norm_sub_sq (𝕜:=ℂ) (∑ p∈range n,inner ℂ (v p) x•v p) x
    --> a : ‖∑ p ∈ range n, inner ℂ (v p) x • v p - x‖ ^ 2 = ‖∑ p ∈ range n, inner ℂ (v p) x • v p‖ ^ 2 - 2 * RCLike.re (inner ℂ (∑ p ∈ range n, inner ℂ (v p) x • v p) x) + ‖x‖ ^ 2
    have b (c : ℕ → ℂ) : ‖∑ p∈range n,c p•v p‖^2≤∑ p∈range n,‖c p‖^2 := by
      rw [← inner_self_eq_norm_sq (𝕜:=ℂ),sum_inner]; simp only [inner_smul_left]
      --> ⊢ RCLike.re (∑ x ∈ range n, (starRingEnd ℂ) (c x) * inner ℂ (v x) (∑ p ∈ range n, c p • v p)) ≤ ∑ p ∈ range n, ‖c p‖ ^ 2
      simp only [inner_sum,inner_smul_right,mul_sum,← mul_assoc]; /-> ⊢ RCLike.re (∑ x ∈ range n, ∑ x_1 ∈ range n, (starRingEnd ℂ) (c x) * c x_1 * inner ℂ (v x) (v x_1)) ≤ ∑ p ∈ range n, ‖c p‖ ^ 2 -/ exact g c
    rw [e] at a; have a := (sq_nonneg _).trans_eq a
    --> a✝ : ‖∑ p ∈ range n, inner ℂ (v p) x • v p - x‖ ^ 2 = ‖∑ p ∈ range n, inner ℂ (v p) x • v p‖ ^ 2 - 2 * RCLike.re ↑(∑ p ∈ range n, ‖inner ℂ (v p) x‖ ^ 2) + ‖x‖ ^ 2
    --> a : 0 ≤ … - 2 * RCLike.re ↑(∑ p ∈ range n, ‖inner ℂ (v p) x‖ ^ 2) + ‖x‖ ^ 2
    simp only [RCLike.re_to_complex,Complex.ofReal_re] at a ⊢
    --> a : 0 ≤ ‖∑ p ∈ range n, inner ℂ (v p) x • v p‖ ^ 2 - 2 * ∑ p ∈ range n, ‖inner ℂ (v p) x‖ ^ 2 + ‖x‖ ^ 2
    --> ⊢ 0 ≤ ‖x‖ ^ 2 - ∑ p ∈ range n, ‖inner ℂ (v p) x‖ ^ 2
    linarith [b fun p => inner ℂ (v p) x]
  obtain ⟨R,r⟩ := CStarAlgebra.nonneg_iff_eq_star_mul_self.1 p
  --> R : H →L[ℂ] H;  r : T = star R * R
  obtain ⟨w,b,-⟩ := exists_hilbertBasis ℂ H
  --> w : Set H;  b : HilbertBasis ↑w ℂ H
  have : Countable w := by
    refine Pairwise.countable_of_isOpen_disjoint (s:=fun i => Metric.ball (b i) (1/2)) (fun i j h => Metric.ball_disjoint_ball ?_) (fun _ => Metric.isOpen_ball) fun _ => by simp
    --> i j : ↑w;  h : i ≠ j  ⊢ 1 / 2 + 1 / 2 ≤ dist (b i) (b j)
    have := norm_sub_sq (𝕜:=ℂ) (b i) (b j)
    --> this : ‖b i - b j‖ ^ 2 = ‖b i‖ ^ 2 - 2 * RCLike.re (inner ℂ (b i) (b j)) + ‖b j‖ ^ 2
    rw [b.orthonormal.1,b.orthonormal.1,b.orthonormal.2 h,map_zero] at this
    --> this : ‖b i - b j‖ ^ 2 = 1 ^ 2 - 2 * 0 + 1 ^ 2
    rw [dist_eq_norm]; /-> ⊢ 1 / 2 + 1 / 2 ≤ ‖b i - b j‖ -/ nlinarith [norm_nonneg (b i-b j)]
  obtain ⟨f,hf⟩ := exists_injective_nat w
  --> f : ↑w → ℕ;  hf : Function.Injective f
  refine ⟨Function.extend f (fun i => ContinuousLinearMap.adjoint R (b i)) 0,fun x => (hf.hasSum_iff fun i h => ?_).1 ?_⟩
  --> x : H;  i : ℕ;  h : i ∉ Set.range f
  --> ⊢ ‖inner ℂ (Function.extend f (fun i => (ContinuousLinearMap.adjoint R) (b i)) 0 i) x‖ ^ 2 = 0
  · rw [Function.extend_apply' _ _ _ h]; /-> ⊢ ‖inner ℂ (0 i) x‖ ^ 2 = 0 -/ simp
  --> x : H
  --> ⊢ HasSum ((fun i => ‖inner ℂ (Function.extend f (fun i => (ContinuousLinearMap.adjoint R) (b i)) 0 i) x‖ ^ 2) ∘ f) …
  have a := t x
  --> a : inner ℂ (T x) x = ↑(‖x‖ ^ 2 - ∑ p ∈ range n, ‖inner ℂ (v p) x‖ ^ 2)
  rw [r] at a; change inner ℂ (ContinuousLinearMap.adjoint R (R x)) x=_ at a
  --> a : inner ℂ ((ContinuousLinearMap.adjoint R) (R x)) x = ↑(‖x‖ ^ 2 - ∑ p ∈ range n, ‖inner ℂ (v p) x‖ ^ 2)
  rw [ContinuousLinearMap.adjoint_inner_left] at a
  --> a : inner ℂ (R x) (R x) = ↑(‖x‖ ^ 2 - ∑ p ∈ range n, ‖inner ℂ (v p) x‖ ^ 2)
  rw [← Complex.hasSum_ofReal,← a]
  --> ⊢ HasSum (fun x_1 => ↑(… x_1)) (inner ℂ (R x) (R x))
  refine (b.hasSum_inner_mul_inner (R x) (R x)).congr_fun fun i => ?_
  --> i : ↑w  ⊢ ↑(… i) = inner ℂ (R x) (b i) * inner ℂ (b i) (R x)
  rw [← inner_conj_symm (R x),Complex.conj_mul']; /-> ⊢ … = ↑‖inner ℂ (b i) (R x)‖ ^ 2 -/ simp [hf.extend_apply,ContinuousLinearMap.adjoint_inner_left]
lemma frame {s} (L : ∀ p,MemLp (Orb s p) 2) (g : GramB s) : ∃ F : ℕ → Space → ℂ,Par F ∧ ∀ p<NO s,F p=Orb s p := by
  have : Fact ((2:ENNReal)≠⊤) := ⟨by simp⟩
  obtain ⟨G,h⟩ := frameH (NO s) (fun p => (L p).toLp) fun c => by
    --> c : ℕ → ℂ
    --> ⊢ (∑ p ∈ range (NO s), ∑ q ∈ range (NO s), (starRingEnd ℂ) (c p) * c q * inner ℂ (MemLp.toLp (Orb s p) ⋯) (MemLp.toLp (Orb s q) ⋯)).re ≤ ∑ p ∈ range (NO s), ‖c p‖ ^ 2
    simpa only [ipL (L _).coeFn_toLp (L _).coeFn_toLp] using g c
  --> G : ℕ → ↥(Lp ℂ 2 volume)
  --> h : ∀ (x : ↥(Lp ℂ 2 volume)), HasSum (fun i => ‖inner ℂ (G i) x‖ ^ 2) (‖x‖ ^ 2 - ∑ p ∈ range (NO s), ‖inner ℂ (MemLp.toLp (Orb s p) ⋯) x‖ ^ 2)
  refine ⟨fun p => if p<NO s then Orb s p else G (p-NO s),⟨fun p => ?_,fun f l => ?_⟩,fun p h => if_pos h⟩
  --> p : ℕ  ⊢ MemLp ((fun p => if p < NO s then Orb s p else ↑↑(G (p - NO s))) p) 2 volume
  · dsimp only; split_ifs; exact L p; /-> h✝ : ¬p < NO s  ⊢ MemLp (↑↑(G (p - NO s))) 2 volume -/ exact Lp.memLp _
  --> f : Space → ℂ;  l : MemLp f 2 volume
  --> ⊢ HasSum (fun i => ‖ipc ((fun p => if p < NO s then Orb s p else ↑↑(G (p - NO s))) i) f‖ ^ 2) (∫ (x : Space), ‖f x‖ ^ 2)
  rw [← hasSum_nat_add_iff' (NO s)]
  --> ⊢ HasSum (fun n => ‖ipc (… (n + NO s)) f‖ ^ 2) ((∫ (x : Space), ‖f x‖ ^ 2) - ∑ i ∈ range (NO s), ‖ipc ((fun p => if p < NO s then Orb s p else ↑↑(G (p - NO s))) i) f‖ ^ 2)
  have a : ∫ x,‖f x‖^2=‖l.toLp‖^2 := by
    have := ipL l.coeFn_toLp l.coeFn_toLp
    --> this : ipc f f = inner ℂ (MemLp.toLp f l) (MemLp.toLp f l)
    simp only [ipc,Complex.conj_mul',← Complex.ofReal_pow,integral_complex_ofReal] at this
    --> this : ↑(∫ (x : Space), ‖f x‖ ^ 2) = inner ℂ (MemLp.toLp f l) (MemLp.toLp f l)
    rw [← inner_self_eq_norm_sq (𝕜:=ℂ) l.toLp,← this]; /-> ⊢ ∫ (x : Space), ‖f x‖ ^ 2 = RCLike.re ↑(∫ (x : Space), ‖f x‖ ^ 2) -/ rfl
  rw [a,sum_congr rfl (g:=fun p => ‖inner ℂ (L p).toLp l.toLp‖^2) fun p h => by simp only [if_pos (mem_range.1 h),ipL (L p).coeFn_toLp l.coeFn_toLp]]
  --> ⊢ HasSum … (‖MemLp.toLp f l‖ ^ 2 - ∑ p ∈ range (NO s), ‖inner ℂ (MemLp.toLp (Orb s p) ⋯) (MemLp.toLp f l)‖ ^ 2)
  refine (h l.toLp).congr_fun fun i => ?_
  --> i : ℕ  ⊢ ‖ipc (… (i + NO s)) f‖ ^ 2 = ‖inner ℂ (G i) (MemLp.toLp f l)‖ ^ 2
  rw [← ipL .rfl l.coeFn_toLp]; /-> ⊢ ‖ipc ((fun p => if p < NO s then Orb s p else ↑↑(G (p - NO s))) (i + NO s)) f‖ ^ 2 = ‖ipc (↑↑(G i)) f‖ ^ 2 -/ simp
end LB
end

end
section
open MeasureTheory Numerics Real Finset
noncomputable section
set_option maxHeartbeats 1000000
namespace LB
abbrev A3 := ℕ → ℕ → ℕ → ℝ
def S3 (n : ℕ) (f : A3) := ∑ p ∈ range n, ∑ q ∈ range n, ∑ r ∈ range n, f p q r
lemma S3a (n) (f : A3) : S3 n (fun p q r => f q p r)=S3 n f := sum_comm
lemma S3b (n) (f : A3) : S3 n (fun p q r => f p r q)=S3 n f := sum_congr rfl fun _ _ => sum_comm
def sy (f : A3) : A3 := fun p q r => f p q r+f q p r+f p r q+f q r p+f r p q+f r q p
lemma S3s (n) {f g : A3} (h : ∀ p q r, sy f p q r=sy g p q r) : S3 n f=S3 n g := by
  have k (f : A3) : S3 n (sy f)=6*S3 n f := by
    have a := S3a n f
    --> a : (S3 n fun p q r => f q p r) = S3 n f
    have b := S3b n f
    --> b : (S3 n fun p q r => f p r q) = S3 n f
    have c := S3a n fun p q r => f p r q
    --> c : (S3 n fun p q r => f q r p) = S3 n fun p q r => f p r q
    have d := S3b n fun p q r => f q p r
    --> d : (S3 n fun p q r => f r p q) = S3 n fun p q r => f q p r
    have e := S3a n fun p q r => f r p q
    --> e : (S3 n fun p q r => f r q p) = S3 n fun p q r => f r p q
    simp only [S3,sy,sum_add_distrib] at *; linarith
  have e : sy f=sy g := by funext p q r; /-> p q r : ℕ  ⊢ sy f p q r = sy g p q r -/ exact h p q r
  have := k f; rw [e,k] at this; /-> this : 6 * S3 n g = 6 * S3 n f -/ linarith
def Pr (f : A3) : A3 := fun p q r => f p q r/3-(f q r p+f r p q)/6+√3/6*(f r q p-f p r q)
def ZZ (y : A3) : A3 := fun p q r => √3/3*(y p r q+y q r p)-y p q r
def Spn (y : A3) := ∀ p q r, y q p r= -y p q r ∧ y r p q= -y p q r-y q r p
lemma Spn.all {y} (h : Spn y) (p q r) : y q p r= -y p q r ∧ y r p q= -y p q r-y q r p ∧ y r q p= -y q r p ∧ y p r q=y p q r+y q r p := ⟨(h p q r).1,(h p q r).2,(h q r p).1,by linarith [(h p q r).2,(h p r q).1]⟩
lemma Dall (s p q r) : D3 s q p r=D3 s p q r ∧ D3 s p r q=D3 s p q r ∧ D3 s q r p=D3 s p q r ∧ D3 s r p q=D3 s p q r ∧ D3 s r q p=D3 s p q r := by
  unfold D3; refine ⟨?_,?_,?_,?_,?_⟩ <;> congr 1 <;> ring
lemma s33 : √3^2=3 := sq_sqrt (by norm_num)
lemma sum_le_sum_of_ne_zero_aux {A} (S T : Finset A) (f : A → ℝ) (h : ∀ a,0≤f a) (k : ∀ a∈S,f a=0 ∨ a∈T) : ∑ a∈S,f a≤∑ a∈T,f a := by
  rw [← sum_filter_ne_zero S]
  --> ⊢ ∑ x ∈ S with f x ≠ 0, f x ≤ ∑ a ∈ T, f a
  exact sum_le_sum_of_subset_of_nonneg (fun a m => (k a (mem_filter.1 m).1).resolve_left (mem_filter.1 m).2) fun _ _ _ => h _
lemma cov {A} (S : Finset A) (n) (l : ℕ → A) (f : A → ℝ) (h : ∀ a,0≤f a) (k : ∀ a∈S,f a=0 ∨ ∃ i<n,l i=a) : ∑ a∈S,f a≤∑ i∈range n,f (l i) := by
  classical
  refine le_trans (sum_le_sum_of_ne_zero_aux S ((range n).image l) f h ?_) (sum_image_le_of_nonneg fun _ _ => h _)
  --> ⊢ ∀ a ∈ S, f a = 0 ∨ a ∈ image l (range n)
  simpa using k
lemma pex {n} {P : ℕ → Prop} [DecidablePred P] (h : 0<∑ i∈range n,if P i then 1 else 0) : ∃ i<n,P i := by
  obtain ⟨i,a,b⟩ := exists_ne_zero_of_sum_ne_zero h.ne'
  exact ⟨i,mem_range.1 a,by simpa using b⟩
lemma csq {d : ℝ} (h : 0<d) (y g) : 0≤d*y^2+2*(g*y)+g*g/d := by
  have : 0≤(d*y+g)^2/d := by positivity
  refine this.trans_eq ?_; field_simp; /-> ⊢ (d * y + g) ^ 2 = d * y * (d * y + g * 2) + g ^ 2 -/ ring
lemma lin1 {A} (S : Finset A) (I : Finset ℕ) (x : ℕ → ℝ) (f : ℕ → A → ℝ) (y : A → ℝ) : ∑ a∈S,(∑ i∈I,x i*f i a)*y a=∑ i∈I,x i*∑ a∈S,f i a*y a := by
  simp only [sum_mul,mul_sum,mul_assoc]; /-> ⊢ ∑ x_1 ∈ S, ∑ x_2 ∈ I, x x_2 * (f x_2 x_1 * y x_1) = ∑ x_1 ∈ I, ∑ i ∈ S, x x_1 * (f x_1 i * y i) -/ exact sum_comm
lemma lin2 {A} (S : Finset A) (I : Finset ℕ) (x : ℕ → ℝ) (f g : ℕ → A → ℝ) (d : A → ℝ) : ∑ a∈S,(∑ i∈I,x i*f i a)*(∑ i∈I,x i*g i a)/d a=∑ i∈I,∑ j∈I,x i*x j*∑ a∈S,f i a*g j a/d a := by
  simp only [sum_mul_sum]; simp only [sum_div,mul_sum]
  --> ⊢ ∑ x_1 ∈ S, ∑ x_2 ∈ I, ∑ i ∈ I, x x_2 * f x_2 x_1 * (x i * g i x_1) / d x_1 = ∑ x_1 ∈ I, ∑ x_2 ∈ I, ∑ i ∈ S, x x_1 * x x_2 * (f x_1 i * g x_2 i / d i)
  rw [sum_comm]; congr! 1; rw [sum_comm]; congr! 2; /-> x✝² : ℕ;  a✝² : x✝² ∈ I;  x✝¹ : ℕ;  a✝¹ : x✝¹ ∈ I;  x✝ : A;  a✝ : x✝ ∈ S  ⊢ x x✝² * f x✝² x✝ * (x x✝¹ * g x✝¹ x✝) / d x✝ = x x✝² * x x✝¹ * (f x✝² x✝ * g x✝¹ x✝ / d x✝) -/ ring
lemma lin3 (S I : Finset ℕ) (x : ℕ → ℝ) (f M : ℕ → ℕ → ℝ) : ∑ i∈I,∑ j∈I,x i*x j*∑ a∈S,f i a*∑ b∈S,f j b*M a b=∑ a∈S,∑ b∈S,(∑ i∈I,x i*f i a)*(∑ i∈I,x i*f i b)*M a b := by
  have := lin2 S I x f (fun j a => ∑ b∈S,f j b*M a b) fun _ => 1
  --> this : ∑ a ∈ S, ((∑ i ∈ I, x i * f i a) * ∑ i ∈ I, x i * ∑ b ∈ S, f i b * M a b) / 1 = ∑ i ∈ I, ∑ j ∈ I, x i * x j * ∑ a ∈ S, (f i a * ∑ b ∈ S, f j b * M a b) / 1
  simp only [div_one] at this
  --> this : ∑ x_1 ∈ S, (∑ i ∈ I, x i * f i x_1) * ∑ i ∈ I, x i * ∑ b ∈ S, f i b * M x_1 b = ∑ x_1 ∈ I, ∑ x_2 ∈ I, x x_1 * x x_2 * ∑ x ∈ S, f x_1 x * ∑ b ∈ S, f x_2 b * M x b
  rw [← this]; congr! 1; rw [← lin1,mul_sum]; /-> x✝ : ℕ;  a✝ : x✝ ∈ S  ⊢ ∑ i ∈ S, (∑ i ∈ I, x i * f i x✝) * ((∑ i_1 ∈ I, x i_1 * f i_1 i) * M x✝ i) = ∑ b ∈ S, ((∑ i ∈ I, x i * f i x✝) * ∑ i ∈ I, x i * f i b) * M x✝ b -/ simp only [mul_assoc]
lemma psdq {n M} (h : psd n M) (x : ℕ → ℝ) : 0≤∑ i∈range n,∑ j∈range n,x i*x j*M i j := by
  refine (h x).trans_eq ?_; /-> ⊢ ∑ i ∈ range n, ∑ j ∈ range n, x i * M i j * x j = ∑ i ∈ range n, ∑ j ∈ range n, x i * x j * M i j -/ congr! 2 <;> ring
lemma dgl (n) (x w : ℕ → ℝ) : ∑ i∈range n,∑ j∈range n,x i*x j*(w i*dl i j)=∑ i∈range n,w i*x i^2 := by
  refine sum_congr rfl fun i h => ?_; simp [dl,mem_range.1 h]; /-> i : ℕ;  h : i ∈ range n  ⊢ x i * x i * w i = w i * x i ^ 2 -/ ring
lemma q2 {s} (T : TwoQ s) (y : ℕ → ℕ → ℝ) (v : ∀ p<NO s,∀ q<NO s,s=1 ∧ mu s p=Mx s ∧ mu s q=Mx s → y p q=0) : ∃ c : ℕ → ℝ, 0≤∑ p∈range (NO s),∑ q∈range (NO s),(ee s p+ee s q-3.8-El s)*y p q^2+2*∑ p∈range (NO s),∑ q∈range (NO s),(∑ a∈range (NF s),c a*ff s a p q)*y p q-∑ a∈range (NF s),∑ b∈range (NF s),c a*c b*MM s a b := by
  obtain ⟨-,P,-,-,C,-⟩ := T
  --> P : psd (N2 s) fun i j => Q2 s i j
  --> C : ∀ p < NO s, ∀ q < NO s, s = 1 ∧ mu s p = Mx s ∧ mu s q = Mx s ∨ 0.5 ≤ ee s p + ee s q - 3.8 - El s ∨ 0 < ∑ i ∈ range (N2 s), if p = l2 s i 0 ∧ q = l2 s i 1 then 1 else 0
  let S := range (NO s)×ˢrange (NO s)
  let l i := (l2 s i 0,l2 s i 1)
  let Y (a : ℕ×ℕ) := if a∈S then y a.1 a.2 else 0
  let x i := Y (l i)
  use fun a => ∑ i∈range (N2 s),x i*C2 s a i
  --> ⊢ 0 ≤ … + 2 * ∑ p ∈ range (NO s), ∑ q ∈ range (NO s), (∑ a ∈ range (NF s), (fun a => ∑ i ∈ range (N2 s), x i * C2 s a i) a * ff s a p q) * y p q - ∑ a ∈ range (NF s), ∑ b ∈ range (NF s), (fun a => ∑ i ∈ range (N2 s), x i * C2 s a i) a * (fun a => ∑ i ∈ range (N2 s), x i * C2 s a i) b * MM s a b
  have a := psdq P x
  --> a : 0 ≤ ∑ i ∈ range (N2 s), ∑ j ∈ range (N2 s), x i * x j * Q2 s i j
  simp only [Q2,mul_sub,sum_sub_distrib] at a
  rw [dgl,lin3] at a
  --> a : 0 ≤ ∑ i ∈ range (N2 s), w2 s i * x i ^ 2 - … - ∑ a ∈ range (NF s), ∑ b ∈ range (NF s), ((∑ i ∈ range (N2 s), x i * C2 s a i) * ∑ i ∈ range (N2 s), x i * C2 s b i) * MM s a b
  have b := sum_nonneg (s:=S) fun a _ => csq (d:=D2 s a.1 a.2) (lt_max_of_lt_right (by norm_num)) (y a.1 a.2) (∑ i∈range (N2 s),x i*FF s i a.1 a.2)
  --> b : 0 ≤ ∑ i ∈ S, (D2 s i.1 i.2 * y i.1 i.2 ^ 2 + 2 * ((∑ i_1 ∈ range (N2 s), x i_1 * FF s i_1 i.1 i.2) * y i.1 i.2) + ((∑ i_1 ∈ range (N2 s), x i_1 * FF s i_1 i.1 i.2) * ∑ i_1 ∈ range (N2 s), x i_1 * FF s i_1 i.1 i.2) / D2 s i.1 i.2)
  rw [sum_add_distrib,sum_add_distrib,← mul_sum,lin2,lin1] at b
  --> b : 0 ≤ ∑ x ∈ S, D2 s x.1 x.2 * y x.1 x.2 ^ 2 + 2 * ∑ i ∈ range (N2 s), x i * ∑ a ∈ S, FF s i a.1 a.2 * y a.1 a.2 + ∑ i ∈ range (N2 s), ∑ j ∈ range (N2 s), x i * x j * ∑ a ∈ S, FF s i a.1 a.2 * FF s j a.1 a.2 / D2 s a.1 a.2
  have c := cov S (N2 s) l (fun a => (D2 s a.1 a.2-(ee s a.1+ee s a.2-3.8-El s))*Y a^2) (fun a => mul_nonneg (sub_nonneg.2 (le_max_left _ _)) (sq_nonneg _)) (by
    --> ⊢ ∀ a ∈ S, (D2 s a.1 a.2 - (ee s a.1 + ee s a.2 - 3.8 - El s)) * Y a ^ 2 = 0 ∨ ∃ i < N2 s, l i = a
    rintro ⟨p,q⟩ h
    --> p q : ℕ;  h : (p, q) ∈ S
    --> ⊢ (D2 s (p, q).1 (p, q).2 - (ee s (p, q).1 + ee s (p, q).2 - 3.8 - El s)) * Y (p, q) ^ 2 = 0 ∨ ∃ i < N2 s, l i = (p, q)
    obtain ⟨hp,hq⟩ : p<NO s ∧ q<NO s := by simpa [S] using h
    rcases C p hp q hq with h|h|h
    --> h : s = 1 ∧ mu s p = Mx s ∧ mu s q = Mx s
    · simp [Y,v p hp q hq h]
    --> h : 0.5 ≤ ee s p + ee s q - 3.8 - El s
    · left; /-> ⊢ (D2 s (p, q).1 (p, q).2 - (ee s (p, q).1 + ee s (p, q).2 - 3.8 - El s)) * Y (p, q) ^ 2 = 0 -/ simp [D2,max_eq_left h]
    --> h : 0 < ∑ i ∈ range (N2 s), if p = l2 s i 0 ∧ q = l2 s i 1 then 1 else 0
    · obtain ⟨i,hi,rfl,rfl⟩ := pex h; /-> i : ℕ;  hi : i < N2 s;  hp : l2 s i 0 < NO s;  hq : l2 s i 1 < NO s;  h✝ : (l2 s i 0, l2 s i 1) ∈ S;  h : 0 < ∑ i_1 ∈ range (N2 s), if l2 s i 0 = l2 s i_1 0 ∧ l2 s i 1 = l2 s i_1 1 then 1 else 0  ⊢ (D2 s (l2 s i 0, l2 s i 1).1 (l2 s i 0, l2 s i 1).2 - (ee s (l2 s i 0, l2 s i 1).1 + ee s (l2 s i 0, l2 s i 1).2 - 3.8 - El s)) * Y (l2 s i 0, l2 s i 1) ^ 2 = 0 ∨ ∃ i_1 < N2 s, l i_1 = (l2 s i 0, l2 s i 1) -/ exact .inr ⟨i,hi,rfl⟩)
  --> c : ∑ a ∈ S, (D2 s a.1 a.2 - (ee s a.1 + ee s a.2 - 3.8 - El s)) * Y a ^ 2 ≤ ∑ i ∈ range (N2 s), (D2 s (l i).1 (l i).2 - (ee s (l i).1 + ee s (l i).2 - 3.8 - El s)) * Y (l i) ^ 2
  have c' : ∑ a∈S,D2 s a.1 a.2*y a.1 a.2^2-∑ a∈S,(ee s a.1+ee s a.2-3.8-El s)*y a.1 a.2^2≤∑ i∈range (N2 s),w2 s i*x i^2 := by
    refine le_trans (le_of_eq ?_) c
    --> ⊢ … = ∑ a ∈ S, (D2 s a.1 a.2 - (ee s a.1 + ee s a.2 - 3.8 - El s)) * Y a ^ 2
    rw [← sum_sub_distrib]; refine sum_congr rfl fun a h => ?_; simp only [Y,if_pos h]; /-> a : ℕ × ℕ;  h : a ∈ S  ⊢ D2 s a.1 a.2 * y a.1 a.2 ^ 2 - … = … * y a.1 a.2 ^ 2 -/ ring
  have d : ∑ i∈range (N2 s),x i*∑ a∈S,FF s i a.1 a.2*y a.1 a.2=∑ a∈S,(∑ b∈range (NF s),(∑ i∈range (N2 s),x i*C2 s b i)*ff s b a.1 a.2)*y a.1 a.2-∑ i∈range (N2 s),w2 s i*x i^2 := by
    simp only [lin1 (range (NF s))]; rw [lin1,← sum_sub_distrib]; congr! 1 with i
    --> i : ℕ;  a✝ : i ∈ range (N2 s)
    --> ⊢ … = x i * ∑ a ∈ S, (∑ a_1 ∈ range (NF s), C2 s a_1 i * ff s a_1 a.1 a.2) * y a.1 a.2 - w2 s i * x i ^ 2
    have (a : ℕ×ℕ) : (a.1=l2 s i 0 ∧ a.2=l2 s i 1) ↔ a=l i := by simp [l,Prod.ext_iff]
    simp only [FF,sub_mul,sum_sub_distrib,this,ite_mul,zero_mul,sum_ite_eq',x,Y]; /-> ⊢ (if l i ∈ S then y (l i).1 (l i).2 * (∑ x ∈ S, (∑ a ∈ range (NF s), C2 s a i * ff s a x.1 x.2) * y x.1 x.2 - if l i ∈ S then w2 s i * y (l i).1 (l i).2 else 0) else 0) = (if l i ∈ S then y (l i).1 (l i).2 * … else 0) - w2 s i * (if l i ∈ S then y (l i).1 (l i).2 else 0) ^ 2 -/ split_ifs <;> ring
  rw [d] at b; simp only [S,sum_product] at b c'; linarith
lemma colL {s i} (h : ∀ k<3,lo s i k<NO s) (f : A3) : S3 (NO s) (fun p q r => col s (NJ s+i) p q r*f p q r)=f (lo s i 0) (lo s i 1) (lo s i 2) := by
  simp [S3,col,ite_and,h]
lemma pcP (s j) : pcol s j=Pr (col s j) := rfl
lemma GGe {s} (T : TwoQ s) {i j} (hi : i<NJ s+NL s) (hj : j<NJ s+NL s) : GG s i j=S3 (NO s) (fun p q r => col s i p q r*pcol s j p q r/D3 s p q r)+if i<NJ s ∧ j<NJ s then (if js s i=js s j then MM s (ja s i) (ja s j) else 0)/3 else 0 := by
  obtain ⟨-,-,-,-,-,-,-,J,L⟩ := T
  --> J : ∀ j < NJ s, ja s j < NF s ∧ js s j < NO s
  --> L : ∀ i < NL s, ∀ k < 3, lm s i < NL s ∧ lo s i k < NO s ∧ mu s (lo s i k) + mu s (lo s (lm s i) k) = 2 * Mx s ∧ pp s (lo s i k) = pp s (lo s (lm s i) k)
  by_cases a : i<NJ s
  --> a : i < NJ s
  · by_cases b : j<NJ s
    --> b : j < NJ s
    · have d (a b r) : GD s a b r=∑ p∈range (NO s),∑ q∈range (NO s),ff s a p q*ff s b p q/D3 s p q r := by
        unfold GD; congr! 2; split_ifs with h; rfl; /-> a✝¹ : x✝¹ ∈ range (NO s);  a✝ : x✝ ∈ range (NO s);  h : ¬mu s x✝¹ + mu s x✝ + ms s (cl s a) = 3 * Mx s  ⊢ 0 = ff s a x✝¹ x✝ * ff s b x✝¹ x✝ / D3 s x✝¹ x✝ r -/ simp [ff,h]
      have x (a b r t) : GX s a b r t=∑ q∈range (NO s),(ff s a t q*(√3/6*ff s b r q-ff s b q r/6)/D3 s t q r-ff s a q t*(ff s b r q/6+√3/6*ff s b q r)/D3 s q t r) := by
        unfold GX; congr! 1 with q; rw [(Dall s t q r).1,← sub_div]; split_ifs with h; rfl; /-> q : ℕ;  a✝ : q ∈ range (NO s);  h : ¬mu s t + mu s q + ms s (cl s a) = 3 * Mx s  ⊢ 0 = (… - …) / D3 s t q r -/ simp [ff,h,add_comm (mu s q) (mu s t)]
      have e (p q r) : col s i p q r*pcol s j p q r/D3 s p q r=if r=js s i then (if r=js s j then ff s (ja s i) p q*ff s (ja s j) p q/D3 s p q r/3 else 0)+(if p=js s j then ff s (ja s i) p q*(√3/6*ff s (ja s j) r q-ff s (ja s j) q r/6)/D3 s p q r else 0)-(if q=js s j then ff s (ja s i) p q*(ff s (ja s j) r p/6+√3/6*ff s (ja s j) p r)/D3 s p q r else 0) else 0 := by
        simp only [pcP,Pr,col,a,b,if_true]; /-> ⊢ (if r = js s i then ff s (ja s i) p q else 0) * ((if r = js s j then ff s (ja s j) p q else 0) / 3 - ((if p = js s j then ff s (ja s j) q r else 0) + if q = js s j then ff s (ja s j) r p else 0) / 6 + √3 / 6 * ((if p = js s j then ff s (ja s j) r q else 0) - if q = js s j then ff s (ja s j) p r else 0)) / D3 s p q r = … -/ split_ifs <;> ring
      simp only [e,S3,sum_ite_eq',mem_range,(J i a).2,if_true]
      simp only [GG,a,b,if_true,and_self,d,x,sum_add_distrib,sum_sub_distrib,sum_ite_irrel,sum_const_zero,sum_ite_eq',mem_range,(J j b).2,← sum_div]
      split_ifs <;> ring
    --> b : ¬j < NJ s
    · obtain ⟨k,rfl⟩ := Nat.exists_eq_add_of_le (not_lt.1 b)
      --> k : ℕ;  hj : NJ s + k < NJ s + NL s;  b : ¬NJ s + k < NJ s
      --> ⊢ GG s i (NJ s + k) = (S3 (NO s) fun p q r => col s i p q r * pcol s (NJ s + k) p q r / D3 s p q r) + if i < NJ s ∧ NJ s + k < NJ s then (if js s i = js s (NJ s + k) then MM s (ja s i) (ja s (NJ s + k)) else 0) / 3 else 0
      rw [S3s _ (g:=fun p q r => col s (NJ s+k) p q r*(pcol s i p q r/D3 s p q r)) (fun p q r => by simp only [sy,pcP,Pr,Dall s p q r]; ring),colL fun m h => (L k (by omega) m h).2.1]
      --> ⊢ GG s i (NJ s + k) = pcol s i (lo s k 0) (lo s k 1) (lo s k 2) / D3 s (lo s k 0) (lo s k 1) (lo s k 2) + …
      simp [GG,a,Numerics.«GL»]
  --> a : ¬i < NJ s
  · obtain ⟨k,rfl⟩ := Nat.exists_eq_add_of_le (not_lt.1 a)
    --> k : ℕ;  hi : NJ s + k < NJ s + NL s;  a : ¬NJ s + k < NJ s
    --> ⊢ GG s (NJ s + k) j = (S3 (NO s) fun p q r => col s (NJ s + k) p q r * pcol s j p q r / D3 s p q r) + if NJ s + k < NJ s ∧ j < NJ s then (if js s (NJ s + k) = js s j then MM s (ja s (NJ s + k)) (ja s j) else 0) / 3 else 0
    simp only [mul_div_assoc]; rw [colL fun m h => (L k (by omega) m h).2.1]; /-> ⊢ GG s (NJ s + k) j = pcol s j (lo s k 0) (lo s k 1) (lo s k 2) / D3 s (lo s k 0) (lo s k 1) (lo s k 2) + … -/ simp [GG,Numerics.«GL»]
def Mir (s p q : ℕ) := p<NO s ∧ q<NO s ∧ mu s p+mu s q=2*Mx s ∧ pp s p=pp s q
lemma q3 {s} (T : TwoQ s) (y : A3) (sp : Spn y) (v : ∀ p<NO s,∀ q<NO s,∀ r<NO s,mu s p+mu s q+mu s r≠3*Mx s ∨ (s=1 ∧ mu s p=Mx s ∧ mu s q=Mx s) → y p q r=0) (mi : ∀ {p q r a b c},Mir s p a → Mir s q b → Mir s r c → y a b c=(1-2*s)*y p q r) : ∃ c : ℕ → ℝ,0≤2*S3 (NO s) (fun p q r => (ee s p+ee s q+ee s r-El s)*y p q r^2)+2*S3 (NO s) (fun p q r => (∑ j∈range (NJ s),c j*col s j p q r)*ZZ y p q r)-(∑ i∈range (NJ s),∑ j∈range (NJ s),c i*c j*if js s i=js s j then MM s (ja s i) (ja s j) else 0)/3 := by
  have ⟨P,_,_,_,_,E,C,J,L⟩ := T
  --> P : psd (NL s) fun i j => Q3 s i j;  left✝³ : psd (N2 s) fun i j => Q2 s i j;  left✝² : El s ≤ -11.4
  --> left✝¹ : ∀ p < NO s, El s ≤ ee s p - 7.6
  --> left✝ : ∀ p < NO s, ∀ q < NO s, s = 1 ∧ mu s p = Mx s ∧ mu s q = Mx s ∨ 0.5 ≤ ee s p + ee s q - 3.8 - El s ∨ 0 < ∑ i ∈ range (N2 s), if p = l2 s i 0 ∧ q = l2 s i 1 then 1 else 0
  --> E : ∀ p < NO s, -27 ≤ ee s p
  --> C : ∀ p < NO s, ∀ q < NO s, 27.5 ≤ ee s p + ee s q - El s ∨ ∀ r < NO s, mu s p + mu s q + mu s r ≠ 3 * Mx s ∨ s = 1 ∧ mu s p = Mx s ∧ mu s q = Mx s ∨ 0.5 ≤ ee s p + ee s q + ee s r - El s ∨ 0 < ∑ i ∈ range (NL s), if p = lo s i 0 ∧ q = lo s i 1 ∧ r = lo s i 2 then 1 else 0
  --> J : ∀ j < NJ s, ja s j < NF s ∧ js s j < NO s
  --> L : ∀ i < NL s, ∀ k < 3, lm s i < NL s ∧ lo s i k < NO s ∧ mu s (lo s i k) + mu s (lo s (lm s i) k) = 2 * Mx s ∧ pp s (lo s i k) = pp s (lo s (lm s i) k)
  let S := range (NO s)×ˢrange (NO s)×ˢrange (NO s)
  let x i := ZZ y (lo s i 0) (lo s i 1) (lo s i 2)
  obtain ⟨c,hc⟩ : ∃ c : ℕ → ℝ,∀ k,∑ i∈range (NL s),x i*CC s i k=c k := ⟨_,fun _ => rfl⟩
  use c
  --> ⊢ 0 ≤ ((2 * S3 (NO s) fun p q r => (ee s p + ee s q + ee s r - El s) * y p q r ^ 2) + 2 * S3 (NO s) fun p q r => (∑ j ∈ range (NJ s), c j * col s j p q r) * ZZ y p q r) - (∑ i ∈ range (NJ s), ∑ j ∈ range (NJ s), c i * c j * if js s i = js s j then MM s (ja s i) (ja s j) else 0) / 3
  have l1 (n) : S3 (NO s) (fun p q r => (∑ j∈range n,c j*col s j p q r)*ZZ y p q r)=∑ j∈range n,c j*S3 (NO s) fun p q r => col s j p q r*ZZ y p q r := by
    simpa only [S,sum_product,S3] using lin1 S (range n) c (fun j a => col s j a.1 a.2.1 a.2.2) fun a => ZZ y a.1 a.2.1 a.2.2
  have pe : ∑ i∈range (NL s),∑ j∈range (NL s),x i*x j*(1000*∑ k∈range (NL s),pen s k i*pen s k j)=0 := by
    have := lin2 (range (NL s)) (range (NL s)) x (fun i k => pen s k i) (fun i k => pen s k i) fun _ => 1
    --> this : ∑ a ∈ range (NL s), ((∑ i ∈ range (NL s), x i * pen s a i) * ∑ i ∈ range (NL s), x i * pen s a i) / 1 = ∑ i ∈ range (NL s), ∑ j ∈ range (NL s), x i * x j * ∑ a ∈ range (NL s), pen s a i * pen s a j / 1
    simp only [div_one] at this
    --> this : ∑ x_1 ∈ range (NL s), (∑ i ∈ range (NL s), x i * pen s x_1 i) * ∑ i ∈ range (NL s), x i * pen s x_1 i = ∑ x_1 ∈ range (NL s), ∑ x_2 ∈ range (NL s), x x_1 * x x_2 * ∑ x ∈ range (NL s), pen s x x_1 * pen s x x_2
    simp only [mul_left_comm _ (1000:ℝ),← mul_sum _ _ (1000:ℝ)]
    --> ⊢ 1000 * ∑ i ∈ range (NL s), ∑ i_1 ∈ range (NL s), x i * x i_1 * ∑ k ∈ range (NL s), pen s k i * pen s k i_1 = 0
    rw [← this,sum_eq_zero,mul_zero]
    --> ⊢ ∀ x_1 ∈ range (NL s), (∑ i ∈ range (NL s), x i * pen s x_1 i) * ∑ i ∈ range (NL s), x i * pen s x_1 i = 0
    intro k h; rw [mem_range] at h
    --> k : ℕ;  h : k < NL s
    --> ⊢ (∑ i ∈ range (NL s), x i * pen s k i) * ∑ i ∈ range (NL s), x i * pen s k i = 0
    have l := (L k h 0 (by omega)).1
    --> l : lm s k < NL s
    have m (j) (b : j<3) : Mir s (lo s k j) (lo s (lm s k) j) := ⟨(L k h j b).2.1,(L _ l j b).2.1,(L k h j b).2.2⟩
    have a := m 0 (by omega); have b := m 1 (by omega); have c := m 2 (by omega)
    --> hc : ∀ (k : ℕ), ∑ i ∈ range (NL s), x i * CC s i k = c✝ k
    --> l1 : ∀ (n : ℕ), (S3 (NO s) fun p q r => (∑ j ∈ range n, c✝ j * col s j p q r) * ZZ y p q r) = ∑ j ∈ range n, c✝ j * …
    --> a : Mir s (lo s k 0) (lo s (lm s k) 0);  b : Mir s (lo s k 1) (lo s (lm s k) 1)
    --> c : Mir s (lo s k 2) (lo s (lm s k) 2)
    apply mul_eq_zero_of_left
    --> ⊢ ∑ i ∈ range (NL s), x i * pen s k i = 0
    simp only [pen,dl,mul_sub,sum_sub_distrib,mul_ite,mul_zero,sum_ite_eq,mem_range,h,l,if_true]
    --> ⊢ x (lm s k) * 1 - x k * ((1 - 2 * ↑s) * 1) = 0
    simp only [x,ZZ,mi a b c,mi a c b,mi b c a]; /-> ⊢ (√3 / 3 * ((1 - 2 * ↑s) * y (lo s k 0) (lo s k 2) (lo s k 1) + (1 - 2 * ↑s) * y (lo s k 1) (lo s k 2) (lo s k 0)) - (1 - 2 * ↑s) * y (lo s k 0) (lo s k 1) (lo s k 2)) * 1 - (√3 / 3 * (y (lo s k 0) (lo s k 2) (lo s k 1) + y (lo s k 1) (lo s k 2) (lo s k 0)) - y (lo s k 0) (lo s k 1) (lo s k 2)) * ((1 - 2 * ↑s) * 1) = 0 -/ ring
  have a := psdq P x
  --> a : 0 ≤ ∑ i ∈ range (NL s), ∑ j ∈ range (NL s), x i * x j * Q3 s i j
  simp only [Q3,GC,mul_sub,mul_add,sum_sub_distrib,sum_add_distrib] at a
  rw [pe,dgl,lin3] at a; simp only [hc] at a
  --> a : 0 ≤ ∑ i ∈ range (NL s), w3 s i * x i ^ 2 - ∑ x ∈ range (NJ s + NL s), ∑ x_1 ∈ range (NJ s + NL s), c x * c x_1 * GG s x x_1 + 0
  let G : A3 := fun p q r => ∑ j∈range (NJ s+NL s),c j*col s j p q r
  have pg (p q r) : Pr G p q r=∑ j∈range (NJ s+NL s),c j*pcol s j p q r := by
    simp only [pcP,Pr,G,← sum_add_distrib,← sum_sub_distrib,sum_div,mul_sum]; congr! 1; /-> a✝ : x✝ ∈ range (NJ s + NL s)  ⊢ c x✝ * col s x✝ p q r / 3 - (c x✝ * col s x✝ q r p + c x✝ * col s x✝ r p q) / 6 + √3 / 6 * (c x✝ * col s x✝ r q p - c x✝ * col s x✝ p r q) = c x✝ * (col s x✝ p q r / 3 - (col s x✝ q r p + col s x✝ r p q) / 6 + √3 / 6 * (col s x✝ r q p - col s x✝ p r q)) -/ ring
  have g : ∑ i∈range (NJ s+NL s),∑ j∈range (NJ s+NL s),c i*c j*GG s i j=S3 (NO s) (fun p q r => G p q r*Pr G p q r/D3 s p q r)+(∑ i∈range (NJ s),∑ j∈range (NJ s),c i*c j*if js s i=js s j then MM s (ja s i) (ja s j) else 0)/3 := by
    rw [sum_congr rfl fun i hi => sum_congr rfl fun j hj => by rw [GGe T (mem_range.1 hi) (mem_range.1 hj)]]
    --> ⊢ ∑ i ∈ range (NJ s + NL s), ∑ j ∈ range (NJ s + NL s), c i * c j * ((S3 (NO s) fun p q r => col s i p q r * pcol s j p q r / D3 s p q r) + if i < NJ s ∧ j < NJ s then (if js s i = js s j then MM s (ja s i) (ja s j) else 0) / 3 else 0) = …
    simp only [mul_add,sum_add_distrib]; congr 1
    --> ⊢ (∑ x ∈ range (NJ s + NL s), ∑ x_1 ∈ range (NJ s + NL s), c x * c x_1 * S3 (NO s) fun p q r => col s x p q r * pcol s x_1 p q r / D3 s p q r) = S3 (NO s) …
    · simp only [pg]
      --> ⊢ … = S3 (NO s) fun p q r => (G p q r * ∑ j ∈ range (NJ s + NL s), c j * pcol s j p q r) / D3 s p q r
      simpa only [S,sum_product,S3,G] using (lin2 S (range (NJ s+NL s)) c (fun j a => col s j a.1 a.2.1 a.2.2) (fun j a => pcol s j a.1 a.2.1 a.2.2) fun a => D3 s a.1 a.2.1 a.2.2).symm
    --> ⊢ (∑ x ∈ range (NJ s + NL s), ∑ x_1 ∈ range (NJ s + NL s), c x * c x_1 * if x < NJ s ∧ x_1 < NJ s then (if js s x = js s x_1 then MM s (ja s x) (ja s x_1) else 0) / 3 else 0) = …
    · have (k : ℕ) : ¬NJ s+k<NJ s := by omega
      simp only [sum_range_add,this,and_false,false_and,if_false,mul_zero,sum_const_zero,add_zero,sum_div]
      --> ⊢ (∑ x ∈ range (NJ s), ∑ x_1 ∈ range (NJ s), …) = ∑ x ∈ range (NJ s), ∑ i ∈ range (NJ s), (c x * c i * if js s x = js s i then MM s (ja s x) (ja s i) else 0) / 3
      refine sum_congr rfl fun i hi => sum_congr rfl fun j hj => ?_
      --> i : ℕ;  hi : i ∈ range (NJ s);  j : ℕ;  hj : j ∈ range (NJ s)
      --> ⊢ (c i * c j * if i < NJ s ∧ j < NJ s then (if js s i = js s j then MM s (ja s i) (ja s j) else 0) / 3 else 0) = (c i * c j * if js s i = js s j then MM s (ja s i) (ja s j) else 0) / 3
      rw [if_pos ⟨mem_range.1 hi,mem_range.1 hj⟩,mul_div_assoc]
  have b : 0≤S3 (NO s) fun p q r => D3 s p q r*ZZ y p q r^2+2*(Pr G p q r*ZZ y p q r)+Pr G p q r*Pr G p q r/D3 s p q r := sum_nonneg fun _ _ => sum_nonneg fun _ _ => sum_nonneg fun _ _ => csq (lt_max_of_lt_right (by norm_num)) _ _
  rw [S3s _ (g:=fun p q r => (D3 s p q r-(ee s p+ee s q+ee s r-El s))*ZZ y p q r^2+2*((ee s p+ee s q+ee s r-El s)*y p q r^2)+2*(G p q r*ZZ y p q r)+G p q r*Pr G p q r/D3 s p q r) (fun p q r => by
    --> p q r : ℕ
    --> ⊢ sy (fun p q r => D3 s p q r * ZZ y p q r ^ 2 + 2 * (Pr G p q r * ZZ y p q r) + Pr G p q r * Pr G p q r / D3 s p q r) p q r = sy (fun p q r => (D3 s p q r - (ee s p + ee s q + ee s r - El s)) * ZZ y p q r ^ 2 + 2 * ((ee s p + ee s q + ee s r - El s) * y p q r ^ 2) + 2 * (G p q r * ZZ y p q r) + G p q r * Pr G p q r / D3 s p q r) p q r
    simp only [sy,Pr,ZZ,Dall s p q r,sp.all p q r]; ring_nf; simp only [s33]; ring)] at b
  --> b : 0 ≤ S3 (NO s) fun p q r => (D3 s p q r - (ee s p + ee s q + ee s r - El s)) * ZZ y p q r ^ 2 + 2 * ((ee s p + ee s q + ee s r - El s) * y p q r ^ 2) + 2 * (G p q r * ZZ y p q r) + G p q r * Pr G p q r / D3 s p q r
  have k := cov S (NL s) (fun i => (lo s i 0,lo s i 1,lo s i 2)) (fun a => (D3 s a.1 a.2.1 a.2.2-(ee s a.1+ee s a.2.1+ee s a.2.2-El s))*ZZ y a.1 a.2.1 a.2.2^2) (fun a => mul_nonneg (sub_nonneg.2 (le_max_left _ _)) (sq_nonneg _)) (by
    --> ⊢ ∀ a ∈ S, (D3 s a.1 a.2.1 a.2.2 - (ee s a.1 + ee s a.2.1 + ee s a.2.2 - El s)) * ZZ y a.1 a.2.1 a.2.2 ^ 2 = 0 ∨ ∃ i < NL s, (lo s i 0, lo s i 1, lo s i 2) = a
    rintro ⟨p,q,r⟩ h
    --> p q r : ℕ;  h : (p, q, r) ∈ S
    --> ⊢ (D3 s (p, q, r).1 (p, q, r).2.1 (p, q, r).2.2 - (ee s (p, q, r).1 + ee s (p, q, r).2.1 + ee s (p, q, r).2.2 - El s)) * ZZ y (p, q, r).1 (p, q, r).2.1 (p, q, r).2.2 ^ 2 = 0 ∨ ∃ i < NL s, (lo s i 0, lo s i 1, lo s i 2) = (p, q, r)
    obtain ⟨hp,hq,hr⟩ : p<NO s ∧ q<NO s ∧ r<NO s := by simpa [S] using h
    by_cases z : mu s p+mu s q+mu s r≠3*Mx s ∨ (s=1 ∧ mu s p=Mx s ∧ mu s q=Mx s)
    --> z : mu s p + mu s q + mu s r ≠ 3 * Mx s ∨ s = 1 ∧ mu s p = Mx s ∧ mu s q = Mx s
    · left; /-> ⊢ (D3 s (p, q, r).1 (p, q, r).2.1 (p, q, r).2.2 - (ee s (p, q, r).1 + ee s (p, q, r).2.1 + ee s (p, q, r).2.2 - El s)) * ZZ y (p, q, r).1 (p, q, r).2.1 (p, q, r).2.2 ^ 2 = 0 -/ simp [ZZ,v p hp q hq r hr z,v p hp r hr q hq (by omega),v q hq r hr p hp (by omega)]
    --> z : ¬(mu s p + mu s q + mu s r ≠ 3 * Mx s ∨ s = 1 ∧ mu s p = Mx s ∧ mu s q = Mx s)
    by_cases d : 0.5≤ee s p+ee s q+ee s r-El s
    --> d : 0.5 ≤ ee s p + ee s q + ee s r - El s
    · left; simp [D3,max_eq_left d]
    --> d : ¬0.5 ≤ ee s p + ee s q + ee s r - El s
    rcases C p hp q hq with h|h
    --> h : 27.5 ≤ ee s p + ee s q - El s
    · exact (d (by linarith only [h,E r hr])).elim
    --> h : ∀ r < NO s, mu s p + mu s q + mu s r ≠ 3 * Mx s ∨ s = 1 ∧ mu s p = Mx s ∧ mu s q = Mx s ∨ 0.5 ≤ ee s p + ee s q + ee s r - El s ∨ 0 < ∑ i ∈ range (NL s), if p = lo s i 0 ∧ q = lo s i 1 ∧ r = lo s i 2 then 1 else 0
    obtain ⟨i,hi,rfl,rfl,rfl⟩ := pex (((or_assoc.2 (h r hr)).resolve_left z).resolve_left d); exact .inr ⟨i,hi,rfl⟩)
  change _≤∑ i∈range (NL s),w3 s i*x i^2 at k
  --> k : ∑ a ∈ S, (D3 s a.1 a.2.1 a.2.2 - (ee s a.1 + ee s a.2.1 + ee s a.2.2 - El s)) * ZZ y a.1 a.2.1 a.2.2 ^ 2 ≤ ∑ i ∈ range (NL s), w3 s i * x i ^ 2
  have d : S3 (NO s) (fun p q r => G p q r*ZZ y p q r)=S3 (NO s) (fun p q r => (∑ j∈range (NJ s),c j*col s j p q r)*ZZ y p q r)+ -∑ i∈range (NL s),w3 s i*x i^2 := by
    simp only [G,l1]; rw [sum_range_add,← sum_neg_distrib]; congr 1
    --> ⊢ (∑ x ∈ range (NL s), c (NJ s + x) * S3 (NO s) fun p q r => col s (NJ s + x) p q r * ZZ y p q r) = ∑ x_1 ∈ range (NL s), -(w3 s x_1 * x x_1 ^ 2)
    refine sum_congr rfl fun i h => ?_
    --> i : ℕ;  h : i ∈ range (NL s)
    --> ⊢ (c (NJ s + i) * S3 (NO s) fun p q r => col s (NJ s + i) p q r * ZZ y p q r) = -(w3 s i * x i ^ 2)
    rw [mem_range] at h
    --> h : i < NL s
    rw [colL fun m b => (L i h m b).2.1,← hc]; simp [CC,dl,h,x]; /-> ⊢ ZZ y (lo s i 0) (lo s i 1) (lo s i 2) * w3 s i * ZZ y (lo s i 0) (lo s i 1) (lo s i 2) = w3 s i * ZZ y (lo s i 0) (lo s i 1) (lo s i 2) ^ 2 -/ ring
  rw [g] at a
  --> a : 0 ≤ … - ((S3 (NO s) fun p q r => G p q r * Pr G p q r / D3 s p q r) + (∑ i ∈ range (NJ s), ∑ j ∈ range (NJ s), c i * c j * if js s i = js s j then MM s (ja s i) (ja s j) else 0) / 3) + 0
  simp only [S3,S,sum_product,sum_add_distrib,← mul_sum _ _ (2:ℝ)] at a b k d ⊢
  --> a : 0 ≤ … - (∑ x ∈ range (NO s), ∑ x_1 ∈ range (NO s), ∑ x_2 ∈ range (NO s), G x x_1 x_2 * Pr G x x_1 x_2 / D3 s x x_1 x_2 + …) + 0
  --> k : ∑ x ∈ range (NO s), ∑ x_1 ∈ range (NO s), ∑ x_2 ∈ range (NO s), (D3 s x x_1 x_2 - (ee s x + ee s x_1 + ee s x_2 - El s)) * ZZ y x x_1 x_2 ^ 2 ≤ …
  --> d : ∑ x ∈ range (NO s), ∑ x_1 ∈ range (NO s), ∑ x_2 ∈ range (NO s), G x x_1 x_2 * ZZ y x x_1 x_2 = ∑ x ∈ range (NO s), ∑ x_1 ∈ range (NO s), ∑ x_2 ∈ range (NO s), (∑ j ∈ range (NJ s), c j * col s j x x_1 x_2) * ZZ y x x_1 x_2 + …
  --> ⊢ 0 ≤ 2 * ∑ x ∈ range (NO s), ∑ x_1 ∈ range (NO s), ∑ x_2 ∈ range (NO s), (ee s x + ee s x_1 + ee s x_2 - El s) * y x x_1 x_2 ^ 2 + 2 * ∑ x ∈ range (NO s), ∑ x_1 ∈ range (NO s), ∑ x_2 ∈ range (NO s), (∑ j ∈ range (NJ s), c j * col s j x x_1 x_2) * ZZ y x x_1 x_2 - …
  linarith only [a,b,k,d]
end LB
end

end
section
open MeasureTheory Numerics Real Finset
noncomputable section
set_option maxHeartbeats 1000000
namespace LB
open ComplexConjugate
abbrev X2 := Space×Space
def S2 (n : ℕ) (f : ℕ → ℕ → ℝ) := ∑ p∈range n,∑ q∈range n,f p q
def PF (s : ℕ) (g : ℕ → ℕ → ℝ) (x : X2) : ℂ := ∑ p∈range (NO s),∑ q∈range (NO s),g p q*tp (Orb s p) (Orb s q) x
def NN (s : ℕ) (f : X2 → ℂ) := ∫ x : X2,kap s (‖x.1-x.2‖^2)*‖f x‖^2
def vv (x : X2) : ℝ := 1/‖x.1-x.2‖+1e-5
lemma PFL {s} (L : ∀ p,MemLp (Orb s p) 2) (g) : MemLp (PF s g) 2 := memLp_finset_sum _ fun p _ => memLp_finset_sum _ fun q _ => (tpL (L p) (L q)).const_mul _
lemma NNI {s} (K : Kok s) {f : X2 → ℂ} (h : MemLp f 2) : HI (fun x : X2 => kap s (‖x.1-x.2‖^2)*‖f x‖^2) (NN s f) := by
  refine .of ?_
  --> ⊢ Integrable (fun x => kap s (‖x.1 - x.2‖ ^ 2) * ‖f x‖ ^ 2) volume
  simp only [kap,sum_mul,mul_assoc]
  --> ⊢ Integrable (fun x => ∑ x_1 ∈ range KR, kw s x_1 * (rexp (-kt s x_1 * ‖x.1 - x.2‖ ^ 2) * ‖f x‖ ^ 2)) volume
  refine integrable_finset_sum _ fun k m => ((l2i h).bdd_mul (c:=1) (Continuous.aestronglyMeasurable (by fun_prop)) (.of_forall fun x => ?_)).const_mul _
  --> k : ℕ;  m : k ∈ range KR;  x : X2  ⊢ ‖rexp (-kt s k * ‖x.1 - x.2‖ ^ 2)‖ ≤ 1
  have := K.1 k (mem_range.1 m)
  --> this : 0 ≤ kt s k ∧ kw s k * kt s k ≤ 0
  simpa using mul_nonneg this.1 (sq_nonneg ‖x.1-x.2‖)
def Baz (s : ℕ) (Y : ℕ → ℕ → ℂ) (V : ℝ) := ∀ g h : ℕ → ℕ → ℝ,2*(S2 (NO s) (fun p q => g p q*(Y p q).re)+S2 (NO s) fun p q => h p q*(Y p q).im)≤V+NN s fun x => PF s g x+Complex.I*PF s h x
lemma hire {f : X2 → ℂ} {a} (h : HI f a) : HI (fun x => (f x).re) a.re := ⟨h.1.re,(integral_re h.1).trans (congrArg _ h.2)⟩
lemma baz {s} (K : Kok s) (L : ∀ p,MemLp (Orb s p) 2) {u : X2 → ℂ} (l : MemLp u 2) {V} (I : HI (fun x => vv x*‖u x‖^2) V) {Y : ℕ → ℕ → ℂ} (e : ∀ p<NO s,∀ q<NO s,ipc (tp (Orb s p) (Orb s q)) u=Y p q) : Baz s Y V := by
  intro g h
  --> g h : ℕ → ℕ → ℝ
  --> ⊢ 2 * ((S2 (NO s) fun p q => g p q * (Y p q).re) + S2 (NO s) fun p q => h p q * (Y p q).im) ≤ V + NN s fun x => PF s g x + Complex.I * PF s h x
  have a : HI (fun x => conj (PF s g x+Complex.I*PF s h x)*u x) _ := (HI.sum (range (NO s)) fun p hp => HI.sum (range (NO s)) fun q hq => HI.mul ⟨ipIc (tpL (L p) (L q)) l,e p (mem_range.1 hp) q (mem_range.1 hq)⟩ (conj (g p q+Complex.I*h p q))).cg (fun x => by
    --> x : Space × Space
    --> ⊢ (starRingEnd ℂ) (PF s g x + Complex.I * PF s h x) * u x = ∑ i ∈ range (NO s), ∑ i_1 ∈ range (NO s), (starRingEnd ℂ) (↑(g i i_1) + Complex.I * ↑(h i i_1)) * ((starRingEnd ℂ) (tp (Orb s i) (Orb s i_1) x) * u x)
    simp only [PF,mul_sum,← sum_add_distrib,map_sum,sum_mul,map_add,map_mul]; congr! 2; ring) rfl
  --> a : HI (fun x => (starRingEnd ℂ) (PF s g x + Complex.I * PF s h x) * u x) (∑ i ∈ range (NO s), ∑ i_1 ∈ range (NO s), (starRingEnd ℂ) (↑(g i i_1) + Complex.I * ↑(h i i_1)) * Y i i_1)
  have b := ((hire a).mul 2).le (I.add (NNI K (f:=fun x => PF s g x+Complex.I*PF s h x) ((PFL L g).add ((PFL L h).const_mul _)))) (by
    --> ⊢ ∀ᵐ (x : X2), 2 * ((starRingEnd ℂ) (PF s g x + Complex.I * PF s h x) * u x).re ≤ vv x * ‖u x‖ ^ 2 + kap s (‖x.1 - x.2‖ ^ 2) * ‖PF s g x + Complex.I * PF s h x‖ ^ 2
    have : ∀ᵐ x : X2,x.1≠x.2 := (Measure.ae_prod_iff_ae_ae (measurableSet_eq_fun measurable_fst measurable_snd).compl).2 (.of_forall fun x => (Measure.ae_ne volume x).mono fun _ h => h.symm)
    filter_upwards [this] with x n
    --> x : X2;  n : x.1 ≠ x.2
    have k : 1≤_*vv x := kapb K (norm_pos_iff.2 (sub_ne_zero.2 n))
    --> k : 1 ≤ kap s (‖x.1 - x.2‖ ^ 2) * vv x
    have v : 0<vv x := by unfold vv; /-> ⊢ 0 < 1 / ‖x.1 - x.2‖ + 1e-5 -/ positivity
    generalize PF s g x+Complex.I*PF s h x=f
    --> f : ℂ  ⊢ 2 * ((starRingEnd ℂ) f * u x).re ≤ vv x * ‖u x‖ ^ 2 + kap s (‖x.1 - x.2‖ ^ 2) * ‖f‖ ^ 2
    have r := Complex.re_le_norm (conj f*u x)
    --> r : ((starRingEnd ℂ) f * u x).re ≤ ‖(starRingEnd ℂ) f * u x‖
    rw [norm_mul,Complex.norm_conj] at r
    --> r : ((starRingEnd ℂ) f * u x).re ≤ ‖f‖ * ‖u x‖
    apply le_of_mul_le_mul_left _ v
    --> ⊢ vv x * (2 * ((starRingEnd ℂ) f * u x).re) ≤ vv x * (vv x * ‖u x‖ ^ 2 + kap s (‖x.1 - x.2‖ ^ 2) * ‖f‖ ^ 2)
    nlinarith only [sq_nonneg (vv x*‖u x‖-‖f‖),mul_le_mul_of_nonneg_left r v.le,mul_le_mul_of_nonneg_left k (sq_nonneg ‖f‖)])
  --> b : 2 * (∑ i ∈ range (NO s), ∑ i_1 ∈ range (NO s), (starRingEnd ℂ) (↑(g i i_1) + Complex.I * ↑(h i i_1)) * Y i i_1).re ≤ V + NN s fun x => PF s g x + Complex.I * PF s h x
  simpa [S2,sum_add_distrib] using b
def FC (s : ℕ) (n : ℕ) (c : ℕ → ℝ) (j : ℕ → ℕ) (p q : ℕ) := ∑ a∈range n,c a*ff s (j a) p q
lemma NNC {s} (R : RepB s) (n c d j) (h : ∀ a<n,j a<NF s) : NN s (fun x => PF s (FC s n c j) x+Complex.I*PF s (FC s n d j) x)=S2 n (fun a b => c a*c b*MM s (j a) (j b))+S2 n fun a b => d a*d b*MM s (j a) (j b) := by
  have e (x) : PF s (FC s n c j) x+Complex.I*PF s (FC s n d j) x=∑ a∈range n,(c a+Complex.I*d a)*pf s (j a) x := by
    simp only [PF,FC,pf,tp]; push_cast; simp only [sum_mul,mul_sum,← sum_add_distrib]
    --> ⊢ ∑ x_1 ∈ range (NO s), ∑ x_2 ∈ range (NO s), ∑ x_3 ∈ range n, (↑(c x_3) * ↑(ff s (j x_3) x_1 x_2) * (Orb s x_1 x.1 * Orb s x_2 x.2) + Complex.I * (↑(d x_3) * ↑(ff s (j x_3) x_1 x_2) * (Orb s x_1 x.1 * Orb s x_2 x.2))) = ∑ x_1 ∈ range n, ∑ x_2 ∈ range (NO s), ∑ i ∈ range (NO s), (↑(c x_1) + Complex.I * ↑(d x_1)) * (↑(ff s (j x_1) x_2 i) * (Orb s x_2 x.1 * Orb s i x.2))
    symm; rw [sum_comm]; congr! 1; rw [sum_comm]; congr! 2; /-> a✝² : x✝² ∈ range (NO s);  a✝¹ : x✝¹ ∈ range (NO s);  a✝ : x✝ ∈ range n  ⊢ (↑(c x✝) + Complex.I * ↑(d x✝)) * (↑(ff s (j x✝) x✝² x✝¹) * (Orb s x✝² x.1 * Orb s x✝¹ x.2)) = ↑(c x✝) * ↑(ff s (j x✝) x✝² x✝¹) * (Orb s x✝² x.1 * Orb s x✝¹ x.2) + Complex.I * (↑(d x✝) * ↑(ff s (j x✝) x✝² x✝¹) * (Orb s x✝² x.1 * Orb s x✝¹ x.2)) -/ ring
  have a : HI (fun x : X2 => ((kap s (‖x.1-x.2‖^2)*‖PF s (FC s n c j) x+Complex.I*PF s (FC s n d j) x‖^2:ℝ):ℂ)) _ := (HI.sum (range n) fun a ha => HI.sum (range n) fun b hb => (R _ (h a (mem_range.1 ha)) _ (h b (mem_range.1 hb))).mul (conj (c a+Complex.I*d a)*(c b+Complex.I*d b))).cg (fun x => by
    --> x : Space × Space
    --> ⊢ ↑(kap s (‖x.1 - x.2‖ ^ 2) * ‖…‖ ^ 2) = ∑ i ∈ range n, ∑ i_1 ∈ range n, (starRingEnd ℂ) (↑(c i) + Complex.I * ↑(d i)) * (↑(c i_1) + Complex.I * ↑(d i_1)) * (↑(kap s (‖x.1 - x.2‖ ^ 2)) * ((starRingEnd ℂ) (pf s (j i) x) * pf s (j i_1) x))
    push_cast; rw [← Complex.conj_mul',e,map_sum,sum_mul_sum]; simp only [mul_sum,map_mul]; congr! 2; ring) rfl
  --> a : HI (fun x => ↑(kap s (‖x.1 - x.2‖ ^ 2) * ‖PF s (FC s n c j) x + Complex.I * PF s (FC s n d j) x‖ ^ 2)) (∑ i ∈ range n, ∑ i_1 ∈ range n, (starRingEnd ℂ) (↑(c i) + Complex.I * ↑(d i)) * (↑(c i_1) + Complex.I * ↑(d i_1)) * ↑(MM s (j i) (j i_1)))
  refine (hire a).2.trans ?_; /-> ⊢ (∑ i ∈ range n, ∑ i_1 ∈ range n, (starRingEnd ℂ) (↑(c i) + Complex.I * ↑(d i)) * (↑(c i_1) + Complex.I * ↑(d i_1)) * ↑(MM s (j i) (j i_1))).re = … -/ simp [S2,add_mul,sum_add_distrib]
lemma lowQ {s} (T : TwoQ s) (R : RepB s) {Y V} (B : Baz s Y V) (v : ∀ p<NO s,∀ q<NO s,s=1 ∧ mu s p=Mx s ∧ mu s q=Mx s → Y p q=0) : 0≤S2 (NO s) (fun p q => (ee s p+ee s q-3.8-El s)*‖Y p q‖^2)+V := by
  obtain ⟨c,a⟩ := q2 T (fun p q => (Y p q).re) fun p a q b c => by simp [v p a q b c]
  --> c : ℕ → ℝ
  --> a : 0 ≤ ∑ p ∈ range (NO s), ∑ q ∈ range (NO s), (ee s p + ee s q - 3.8 - El s) * (Y p q).re ^ 2 + 2 * ∑ p ∈ range (NO s), ∑ q ∈ range (NO s), (∑ a ∈ range (NF s), c a * ff s a p q) * (Y p q).re - ∑ a ∈ range (NF s), ∑ b ∈ range (NF s), c a * c b * MM s a b
  obtain ⟨d,b⟩ := q2 T (fun p q => (Y p q).im) fun p a q b c => by simp [v p a q b c]
  --> d : ℕ → ℝ
  --> b : 0 ≤ ∑ p ∈ range (NO s), ∑ q ∈ range (NO s), (ee s p + ee s q - 3.8 - El s) * (Y p q).im ^ 2 + 2 * ∑ p ∈ range (NO s), ∑ q ∈ range (NO s), (∑ a ∈ range (NF s), d a * ff s a p q) * (Y p q).im - ∑ a ∈ range (NF s), ∑ b ∈ range (NF s), d a * d b * MM s a b
  have k := B (FC s (NF s) c id) (FC s (NF s) d id)
  --> k : 2 * ((S2 (NO s) fun p q => FC s (NF s) c id p q * (Y p q).re) + S2 (NO s) fun p q => FC s (NF s) d id p q * (Y p q).im) ≤ V + NN s fun x => PF s (FC s (NF s) c id) x + Complex.I * PF s (FC s (NF s) d id) x
  rw [NNC R _ _ _ id fun _ h => h] at k
  --> k : … ≤ V + ((S2 (NF s) fun a b => c a * c b * MM s (id a) (id b)) + S2 (NF s) fun a b => d a * d b * MM s (id a) (id b))
  have (z : ℂ) : ‖z‖^2=z.re^2+z.im^2 := by rw [Complex.sq_norm,Complex.normSq_apply]; /-> ⊢ z.re * z.re + z.im * z.im = z.re ^ 2 + z.im ^ 2 -/ ring
  simp only [S2,FC,id,this,mul_add,sum_add_distrib] at k ⊢; linarith only [a,b,k]
lemma PF0 (s x) : PF s 0 x=0 := by simp [PF]
lemma NNT (s) (g : ℕ → ℕ → ℝ) : NN s (PF s fun p q => g q p)=NN s (PF s g) := by
  refine (integral_prod_swap _).symm.trans (integral_congr_ae (.of_forall fun x => ?_))
  --> x : Space × Space
  --> ⊢ (fun z => kap s (‖z.swap.1 - z.swap.2‖ ^ 2) * ‖PF s (fun p q => g q p) z.swap‖ ^ 2) x = (fun x => kap s (‖x.1 - x.2‖ ^ 2) * ‖PF s g x‖ ^ 2) x
  simp only [PF,tp,Prod.fst_swap,Prod.snd_swap]; rw [sum_comm,norm_sub_rev]; /-> ⊢ kap s (‖x.1 - x.2‖ ^ 2) * ‖∑ y ∈ range (NO s), ∑ x_1 ∈ range (NO s), ↑(g y x_1) * (Orb s x_1 x.2 * Orb s y x.1)‖ ^ 2 = kap s (‖x.1 - x.2‖ ^ 2) * ‖∑ p ∈ range (NO s), ∑ q ∈ range (NO s), ↑(g p q) * (Orb s p x.1 * Orb s q x.2)‖ ^ 2 -/ simp only [mul_comm]
lemma lowP {s} (K : Kok s) (L : ∀ p,MemLp (Orb s p) 2) (T : TwoQ s) (R : RepB s) (y : A3) (sp : Spn y) (v : ∀ p<NO s,∀ q<NO s,∀ r<NO s,mu s p+mu s q+mu s r≠3*Mx s ∨ (s=1 ∧ mu s p=Mx s ∧ mu s q=Mx s) → y p q r=0) (mi : ∀ {p q r a b c},Mir s p a → Mir s q b → Mir s r c → y a b c=(1-2*s)*y p q r) {V W : ℕ → ℝ} (A : ∀ r g,2*S2 (NO s) (fun p q => g p q*y p q r)≤V r+NN s (PF s g)) (B : ∀ r g,2*S2 (NO s) (fun p q => g p q*y p r q)≤W r+NN s (PF s g)) : 0≤∑ r∈range (NO s),(S2 (NO s) (fun p q => (ee s p+ee s q+ee s r-El s)*y p q r^2)+(V r+2*W r)) := by
  have k (r) (g : ℕ → ℕ → ℝ) : 2*S2 (NO s) (fun p q => g p q*ZZ y p q r)≤2*(V r+2*W r)+NN s (PF s g)/3 := by
    let G (a b : ℝ) p q := a*g p q+b*g q p
    have e (a b x) : PF s (G a b) x=a*PF s g x+b*PF s (fun p q => g q p) x := by
      simp only [PF,G,mul_sum,← sum_add_distrib]; congr! 2; push_cast; /-> a✝¹ : x✝¹ ∈ range (NO s);  a✝ : x✝ ∈ range (NO s)  ⊢ (↑a * ↑(g x✝¹ x✝) + ↑b * ↑(g x✝ x✝¹)) * tp (Orb s x✝¹) (Orb s x✝) x = ↑a * (↑(g x✝¹ x✝) * tp (Orb s x✝¹) (Orb s x✝) x) + ↑b * (↑(g x✝ x✝¹) * tp (Orb s x✝¹) (Orb s x✝) x) -/ ring
    have I g := NNI K (PFL L g)
    --> I : ∀ (g : ℕ → ℕ → ℝ), HI (fun x => kap s (‖x.1 - x.2‖ ^ 2) * ‖PF s g x‖ ^ 2) (NN s (PF s g))
    have n := ((I (G (-1/6) (1/6))).add ((I (G ((√3-1)/12) ((√3+1)/12))).add (I (G ((√3+1)/12) ((√3-1)/12))))).le (((I g).add (I fun p q => g q p)).mul (1/12)) (.of_forall fun x => le_of_eq (by
      --> x : X2
      --> ⊢ kap s (‖x.1 - x.2‖ ^ 2) * ‖PF s (G (-1 / 6) (1 / 6)) x‖ ^ 2 + (kap s (‖x.1 - x.2‖ ^ 2) * ‖PF s (G ((√3 - 1) / 12) ((√3 + 1) / 12)) x‖ ^ 2 + kap s (‖x.1 - x.2‖ ^ 2) * ‖PF s (G ((√3 + 1) / 12) ((√3 - 1) / 12)) x‖ ^ 2) = 1 / 12 * (kap s (‖x.1 - x.2‖ ^ 2) * ‖PF s g x‖ ^ 2 + kap s (‖x.1 - x.2‖ ^ 2) * ‖PF s (fun p q => g q p) x‖ ^ 2)
      simp only [e,Complex.sq_norm,Complex.normSq_apply,Complex.add_re,Complex.add_im,Complex.re_ofReal_mul,Complex.im_ofReal_mul]; ring_nf; simp only [s33]; ring))
    --> n : NN s (PF s (G (-1 / 6) (1 / 6))) + (NN s (PF s (G ((√3 - 1) / 12) ((√3 + 1) / 12))) + NN s (PF s (G ((√3 + 1) / 12) ((√3 - 1) / 12)))) ≤ 1 / 12 * (NN s (PF s g) + NN s (PF s fun p q => g q p))
    have t (a b) : NN s (PF s (G a b))=NN s (PF s (G b a)) := by rw [← NNT]; /-> ⊢ NN s (PF s fun p q => G a b q p) = NN s (PF s (G b a)) -/ simp only [G,add_comm]
    rw [NNT s g,t ((√3+1)/12)] at n
    --> n : NN s (PF s (G (-1 / 6) (1 / 6))) + (… + NN s (PF s (G ((√3 - 1) / 12) ((√3 + 1) / 12)))) ≤ 1 / 12 * (NN s (PF s g) + NN s (PF s g))
    have z : S2 (NO s) (fun p q => g p q*ZZ y p q r)=S2 (NO s) fun p q => 2*(G (-1/6) (1/6) p q*y p q r)+4*(G ((√3-1)/12) ((√3+1)/12) p q*y p r q) := by
      have (f : ℕ → ℕ → ℝ) : S2 (NO s) f=S2 (NO s) (fun p q => f p q+f q p)/2 := by
        simp only [S2,sum_add_distrib]; rw [sum_comm (f:=fun p q => f q p)]; /-> ⊢ ∑ p ∈ range (NO s), ∑ q ∈ range (NO s), f p q = (∑ p ∈ range (NO s), ∑ q ∈ range (NO s), f p q + ∑ y ∈ range (NO s), ∑ x ∈ range (NO s), f y x) / 2 -/ ring
      refine (this _).trans (Eq.trans ?_ (this _).symm); congr 2; funext p q
      --> p q : ℕ
      --> ⊢ g p q * ZZ y p q r + g q p * ZZ y q p r = … + (2 * (G (-1 / 6) (1 / 6) q p * y q p r) + 4 * (G ((√3 - 1) / 12) ((√3 + 1) / 12) q p * y q r p))
      simp only [G,ZZ,sp.all p q r]; /-> ⊢ g p q * (√3 / 3 * (y p q r + y q r p + y q r p) - y p q r) + g q p * (√3 / 3 * (y q r p + (y p q r + y q r p)) - -y p q r) = 2 * ((-1 / 6 * g p q + 1 / 6 * g q p) * y p q r) + 4 * (((√3 - 1) / 12 * g p q + (√3 + 1) / 12 * g q p) * (y p q r + y q r p)) + (2 * ((-1 / 6 * g q p + 1 / 6 * g p q) * -y p q r) + 4 * (((√3 - 1) / 12 * g q p + (√3 + 1) / 12 * g p q) * y q r p)) -/ ring
    have a := A r (G (-1/6) (1/6)); have b := B r (G ((√3-1)/12) ((√3+1)/12))
    --> a : (2 * S2 (NO s) fun p q => G (-1 / 6) (1 / 6) p q * y p q r) ≤ V r + NN s (PF s (G (-1 / 6) (1 / 6)))
    --> b : (2 * S2 (NO s) fun p q => G ((√3 - 1) / 12) ((√3 + 1) / 12) p q * y p r q) ≤ W r + NN s (PF s (G ((√3 - 1) / 12) ((√3 + 1) / 12)))
    simp only [S2,sum_add_distrib,← mul_sum] at z a b ⊢; linarith only [z,a,b,n]
  obtain ⟨c,h⟩ := q3 T y sp v mi
  --> c : ℕ → ℝ
  --> h : 0 ≤ ((2 * S3 (NO s) fun p q r => (ee s p + ee s q + ee s r - El s) * y p q r ^ 2) + 2 * S3 (NO s) fun p q r => (∑ j ∈ range (NJ s), c j * col s j p q r) * ZZ y p q r) - (∑ i ∈ range (NJ s), ∑ j ∈ range (NJ s), c i * c j * if js s i = js s j then MM s (ja s i) (ja s j) else 0) / 3
  have e (f : A3) : S3 (NO s) f=∑ r∈range (NO s),S2 (NO s) fun p q => f p q r := by
    unfold S3 S2; symm; rw [sum_comm]; congr! 1; /-> a✝ : x✝ ∈ range (NO s)  ⊢ ∑ x ∈ range (NO s), ∑ q ∈ range (NO s), (fun p q => f p q x) x✝ q = ∑ q ∈ range (NO s), ∑ r ∈ range (NO s), f x✝ q r -/ exact sum_comm
  have J := T.2.2.2.2.2.2.2.1
  --> J : ∀ j < NJ s, ja s j < NF s ∧ js s j < NO s
  have n (r) : NN s (PF s fun p q => ∑ j∈range (NJ s),c j*col s j p q r)=S2 (NJ s) fun a b => (if r=js s a then c a else 0)*(if r=js s b then c b else 0)*MM s (ja s a) (ja s b) := by
    have := NNC R (NJ s) (fun a => if r=js s a then c a else 0) 0 (ja s) fun a h => (J a h).1
    --> this : (NN s fun x => PF s (FC s (NJ s) (fun a => if r = js s a then c a else 0) (ja s)) x + Complex.I * PF s (FC s (NJ s) 0 (ja s)) x) = (S2 (NJ s) fun a b => ((if r = js s a then c a else 0) * if r = js s b then c b else 0) * MM s (ja s a) (ja s b)) + S2 (NJ s) fun a b => 0 a * 0 b * MM s (ja s a) (ja s b)
    rw [show FC s (NJ s) 0 (ja s)=0 by ext; simp [FC]] at this
    --> this : (NN s fun x => … + Complex.I * PF s 0 x) = …
    simp only [PF0,mul_zero,zero_mul,add_zero,Pi.zero_apply,S2,sum_const_zero] at this
    --> this : (NN s fun x => …) = ∑ x ∈ range (NJ s), ∑ x_1 ∈ range (NJ s), ((if r = js s x then c x else 0) * if r = js s x_1 then c x_1 else 0) * MM s (ja s x) (ja s x_1)
    refine Eq.trans (congrArg (fun g => NN s (PF s g)) ?_) this
    --> ⊢ (fun p q => …) = FC s (NJ s) (fun a => if r = js s a then c a else 0) (ja s)
    funext p q; /-> p q : ℕ  ⊢ ∑ j ∈ range (NJ s), c j * col s j p q r = FC s (NJ s) (fun a => if r = js s a then c a else 0) (ja s) p q -/ exact sum_congr rfl fun j h => by simp [col,mem_range.1 h]
  have m : ∑ r∈range (NO s),NN s (PF s fun p q => ∑ j∈range (NJ s),c j*col s j p q r)=∑ i∈range (NJ s),∑ j∈range (NJ s),c i*c j*if js s i=js s j then MM s (ja s i) (ja s j) else 0 := by
    simp only [n,S2]; rw [sum_comm]; refine sum_congr rfl fun i h => ?_
    --> i : ℕ;  h : i ∈ range (NJ s)
    --> ⊢ ∑ x ∈ range (NO s), ∑ x_1 ∈ range (NJ s), ((if x = js s i then c i else 0) * if x = js s x_1 then c x_1 else 0) * MM s (ja s i) (ja s x_1) = …
    rw [sum_comm]; congr! 1
    --> a✝ : x✝ ∈ range (NJ s)
    --> ⊢ ∑ x ∈ range (NO s), ((if x = js s i then c i else 0) * if x = js s x✝ then c x✝ else 0) * MM s (ja s i) (ja s x✝) = c i * c x✝ * if js s i = js s x✝ then MM s (ja s i) (ja s x✝) else 0
    simp only [ite_mul,zero_mul,sum_ite_eq']; /-> ⊢ (if js s i ∈ range (NO s) then (c i * if js s i = js s x✝ then c x✝ else 0) * MM s (ja s i) (ja s x✝) else 0) = … -/ simp [(J i (mem_range.1 h)).2]
  have a := sum_le_sum (s:=range (NO s)) fun r _ => k r fun p q => ∑ j∈range (NJ s),c j*col s j p q r
  --> a : (∑ i ∈ range (NO s), 2 * S2 (NO s) fun p q => (∑ j ∈ range (NJ s), c j * col s j p q i) * ZZ y p q i) ≤ ∑ i ∈ range (NO s), (2 * (V i + 2 * W i) + NN s (PF s fun p q => ∑ j ∈ range (NJ s), c j * col s j p q i) / 3)
  rw [sum_add_distrib,← mul_sum,← mul_sum,← sum_div,m] at a
  --> a : (2 * ∑ i ∈ range (NO s), …) ≤ 2 * ∑ i ∈ range (NO s), (V i + 2 * W i) + (∑ i ∈ range (NJ s), ∑ j ∈ range (NJ s), c i * c j * if js s i = js s j then MM s (ja s i) (ja s j) else 0) / 3
  rw [e,e] at h; rw [sum_add_distrib]; /-> h : 0 ≤ ((2 * ∑ r ∈ range (NO s), S2 (NO s) fun p q => …) + 2 * ∑ r ∈ range (NO s), S2 (NO s) fun p q => …) - …  ⊢ 0 ≤ (∑ x ∈ range (NO s), S2 (NO s) fun p q => (ee s p + ee s q + ee s x - El s) * y p q x ^ 2) + ∑ x ∈ range (NO s), (V x + 2 * W x) -/ linarith only [a,h]
lemma fin3 {s} (T : TwoQ s) (t : A3) (n : ∀ p q r,0≤t p q r) (sm : ∀ p q r,t q p r=t p q r) {E a b} {V W : ℕ → ℝ} (e : ℕ → ℝ) (he : ∀ p,e p=if p<NO s then ee s p else -3.8) (H : HasSum (fun i : ℕ×ℕ×ℕ => (e i.2.2+e i.2.1+e i.1-El s)*t i.2.2 i.2.1 i.1) E) (hV : HasSum V a) (hW : HasSum W b) (P : 0≤∑ r∈range (NO s),(S2 (NO s) (fun p q => (ee s p+ee s q+ee s r-El s)*t p q r)+(V r+2*W r))) (A : ∀ r,0≤S2 (NO s) (fun p q => (ee s p+ee s q-3.8-El s)*t p q r)+V r) (B : ∀ r,0≤S2 (NO s) (fun p q => (ee s p+ee s q-3.8-El s)*t p r q)+W r) : 0≤E+(a+2*b) := by
  have c : Filter.Tendsto (fun n => range n×ˢrange n×ˢrange n) Filter.atTop Filter.atTop := by
    refine Filter.tendsto_atTop_finset_of_monotone (fun a b h x => ?_) fun x => ⟨x.1+x.2.1+x.2.2+1,?_⟩ <;> simp only [mem_product,mem_range] <;> omega
  refine ge_of_tendsto ((Filter.Tendsto.comp H c).add (hV.add (hW.mul_left 2)).tendsto_sum_nat) (Filter.eventually_atTop.2 ⟨NO s,fun m h => ?_⟩)
  --> m : ℕ;  h : NO s ≤ m
  --> ⊢ 0 ≤ ((fun s_1 => ∑ b ∈ s_1, (fun i => (e i.2.2 + e i.2.1 + e i.1 - El s) * t i.2.2 i.2.1 i.1) b) ∘ fun n => range n ×ˢ range n ×ˢ range n) m + ∑ i ∈ range m, (V i + 2 * W i)
  obtain ⟨_,_,c,d,_⟩ := T
  --> left✝¹ : psd (NL s) fun i j => Q3 s i j;  left✝ : psd (N2 s) fun i j => Q2 s i j;  c : El s ≤ -11.4
  --> d : ∀ p < NO s, El s ≤ ee s p - 7.6
  let f p q r := (e p+e q+e r-El s)*t p q r
  let I := range (NO s); let O := Ico (NO s) m
  let S (A B C : Finset ℕ) := ∑ r∈C,∑ q∈B,∑ p∈A,f p q r
  have i {p} (h : p∈I) : e p=ee s p := by rw [he,if_pos (mem_range.1 h)]
  have o {p} (h : p∈O) : e p= -3.8 := by rw [he,if_neg (mem_Ico.1 h).1.not_gt]
  have l (p) : El s≤e p-7.6 := by rw [he]; split_ifs with h; exact d p h; /-> h : ¬p < NO s  ⊢ El s ≤ -3.8 - 7.6 -/ linarith only [c]
  have a1 (A) : 0≤S A O O := sum_nonneg fun r a => sum_nonneg fun q b => sum_nonneg fun p c => mul_nonneg (by linarith only [l p,o a,o b]) (n ..)
  have a2 : 0≤S O I O := sum_nonneg fun r a => sum_nonneg fun q b => sum_nonneg fun p c => mul_nonneg (by linarith only [l q,o a,o c]) (n ..)
  have a3 : 0≤S O O I := sum_nonneg fun r a => sum_nonneg fun q b => sum_nonneg fun p c => mul_nonneg (by linarith only [l r,o c,o b]) (n ..)
  have a4 : S O I I=S I O I := sum_congr rfl fun r _ => sum_comm.trans (sum_congr rfl fun p _ => sum_congr rfl fun q _ => by simp only [f]; rw [sm p q]; /-> r : ℕ;  x✝² : r ∈ I;  p : ℕ;  x✝¹ : p ∈ O;  q : ℕ;  x✝ : q ∈ I  ⊢ (e p + e q + e r - El s) * t p q r = (e q + e p + e r - El s) * t p q r -/ ring)
  have a5 : 0≤S I I O+∑ r∈O,V r := by
    simp only [S]; rw [← sum_add_distrib]; refine sum_nonneg fun r c => (A r).trans_eq ?_
    --> r : ℕ;  c : r ∈ O
    --> ⊢ (S2 (NO s) fun p q => (ee s p + ee s q - 3.8 - El s) * t p q r) + V r = ∑ q ∈ I, ∑ p ∈ I, f p q r + V r
    congr 1; /-> ⊢ (S2 (NO s) fun p q => (ee s p + ee s q - 3.8 - El s) * t p q r) = ∑ q ∈ I, ∑ p ∈ I, f p q r -/ exact sum_comm.trans (sum_congr rfl fun q b => sum_congr rfl fun p a => by simp only [f,i a,i b,o c]; /-> hV : HasSum V a✝;  hW : HasSum W b✝;  q : ℕ;  b : q ∈ I;  p : ℕ;  a : p ∈ I  ⊢ (ee s p + ee s q - 3.8 - El s) * t p q r = (ee s p + ee s q + -3.8 - El s) * t p q r -/ ring)
  have a6 : 0≤S I O I+∑ r∈O,W r := by
    simp only [S]; rw [sum_comm,← sum_add_distrib]; refine sum_nonneg fun r c => (B r).trans_eq ?_
    --> r : ℕ;  c : r ∈ O
    --> ⊢ (S2 (NO s) fun p q => (ee s p + ee s q - 3.8 - El s) * t p r q) + W r = ∑ x ∈ I, ∑ p ∈ I, f p r x + W r
    congr 1; /-> ⊢ (S2 (NO s) fun p q => (ee s p + ee s q - 3.8 - El s) * t p r q) = ∑ x ∈ I, ∑ p ∈ I, f p r x -/ exact sum_comm.trans (sum_congr rfl fun q b => sum_congr rfl fun p a => by simp only [f,i a,i b,o c]; /-> hV : HasSum V a✝;  hW : HasSum W b✝;  q : ℕ;  b : q ∈ I;  p : ℕ;  a : p ∈ I  ⊢ (ee s p + ee s q - 3.8 - El s) * t p r q = (ee s p + -3.8 + ee s q - El s) * t p r q -/ ring)
  have a7 : 0≤S I I I+∑ r∈I,(V r+2*W r) := by
    simp only [S]; rw [← sum_add_distrib]; refine P.trans_eq (sum_congr rfl fun r c => ?_)
    --> r : ℕ;  c : r ∈ I
    --> ⊢ (S2 (NO s) fun p q => (ee s p + ee s q + ee s r - El s) * t p q r) + (V r + 2 * W r) = ∑ q ∈ I, ∑ p ∈ I, f p q r + (V r + 2 * W r)
    congr 1; /-> ⊢ (S2 (NO s) fun p q => (ee s p + ee s q + ee s r - El s) * t p q r) = ∑ q ∈ I, ∑ p ∈ I, f p q r -/ exact sum_comm.trans (sum_congr rfl fun q b => sum_congr rfl fun p a => by simp only [f,i a,i b,i c])
  have a8 := a1 I; have a9 := a1 O
  --> a8 : 0 ≤ S I O O;  a9 : 0 ≤ S O O O
  simp only [Function.comp,sum_product,← sum_range_add_sum_Ico _ h,S,f,I,O,sum_add_distrib,← mul_sum] at a2 a3 a4 a5 a6 a7 a8 a9 ⊢
  --> a2 : 0 ≤ ∑ x ∈ Ico (NO s) m, ∑ x_1 ∈ range (NO s), ∑ x_2 ∈ Ico (NO s) m, (e x_2 + e x_1 + e x - El s) * t x_2 x_1 x
  --> a3 : 0 ≤ ∑ x ∈ range (NO s), ∑ x_1 ∈ Ico (NO s) m, ∑ x_2 ∈ Ico (NO s) m, (e x_2 + e x_1 + e x - El s) * t x_2 x_1 x
  --> a4 : ∑ x ∈ range (NO s), ∑ x_1 ∈ range (NO s), ∑ x_2 ∈ Ico (NO s) m, (e x_2 + e x_1 + e x - El s) * t x_2 x_1 x = ∑ x ∈ range (NO s), ∑ x_1 ∈ Ico (NO s) m, ∑ x_2 ∈ range (NO s), (e x_2 + e x_1 + e x - El s) * t x_2 x_1 x
  --> a5 : 0 ≤ ∑ x ∈ Ico (NO s) m, ∑ x_1 ∈ range (NO s), ∑ x_2 ∈ range (NO s), (e x_2 + e x_1 + e x - El s) * t x_2 x_1 x + ∑ r ∈ Ico (NO s) m, V r
  --> a6 : 0 ≤ ∑ x ∈ range (NO s), ∑ x_1 ∈ Ico (NO s) m, ∑ x_2 ∈ range (NO s), (e x_2 + e x_1 + e x - El s) * t x_2 x_1 x + ∑ r ∈ Ico (NO s) m, W r
  --> a7 : 0 ≤ ∑ x ∈ range (NO s), ∑ x_1 ∈ range (NO s), ∑ x_2 ∈ range (NO s), (e x_2 + e x_1 + e x - El s) * t x_2 x_1 x + (∑ x ∈ range (NO s), V x + 2 * ∑ i ∈ range (NO s), W i)
  --> a8 : 0 ≤ ∑ x ∈ Ico (NO s) m, ∑ x_1 ∈ Ico (NO s) m, ∑ x_2 ∈ range (NO s), (e x_2 + e x_1 + e x - El s) * t x_2 x_1 x
  --> a9 : 0 ≤ ∑ x ∈ Ico (NO s) m, ∑ x_1 ∈ Ico (NO s) m, ∑ x_2 ∈ Ico (NO s) m, (e x_2 + e x_1 + e x - El s) * t x_2 x_1 x
  --> ⊢ (long)
  linarith only [a2,a3,a4,a5,a6,a7,a8,a9]
end LB
end

end
section
open MeasureTheory Numerics Real Finset
noncomputable section
set_option maxHeartbeats 1000000
namespace LB
open ComplexConjugate
def lif (g : ℂ ≃ₗᵢ[ℝ] ℂ) : Space ≃ₗᵢ[ℝ] Space := LinearIsometry.toLinearIsometryEquiv {
  toFun := fun x => !₂[(g (cw x)).re,(g (cw x)).im,x 2]
  map_add' := fun x y => by rw [show cw (x+y)=cw x+cw y from rfl]; ext i; /-> i : Fin 3  ⊢ !₂[(g (cw x + cw y)).re, (g (cw x + cw y)).im, (x + y).ofLp 2].ofLp i = (!₂[(g (cw x)).re, (g (cw x)).im, x.ofLp 2] + !₂[(g (cw y)).re, (g (cw y)).im, y.ofLp 2]).ofLp i -/ fin_cases i <;> simp
  map_smul' := fun c x => by rw [show cw (c•x)=c•cw x by apply Complex.ext <;> simp [cw],map_smul]; ext i; /-> i : Fin 3  ⊢ !₂[(c • g (cw x)).re, (c • g (cw x)).im, (c • x).ofLp 2].ofLp i = ((RingHom.id ℝ) c • !₂[(g (cw x)).re, (g (cw x)).im, x.ofLp 2]).ofLp i -/ fin_cases i <;> simp
  norm_map' := fun x => by
    --> ⊢ ‖{ toFun := fun x => !₂[(g (cw x)).re, (g (cw x)).im, x.ofLp 2], map_add' := ⋯, map_smul' := ⋯ } x‖ = ‖x‖
    have := congrArg (·^2) (g.norm_map (cw x))
    --> this : ‖g (cw x)‖ ^ 2 = ‖cw x‖ ^ 2
    simp only [Complex.sq_norm,Complex.normSq_apply,← sq] at this
    --> this : (g (cw x)).re ^ 2 + (g (cw x)).im ^ 2 = (cw x).re ^ 2 + (cw x).im ^ 2
    simp [EuclideanSpace.norm_eq,Fin.sum_univ_three,this]; rfl } rfl
lemma lifa (g x) : lif g x=!₂[(g (cw x)).re,(g (cw x)).im,x 2] := rfl
lemma lifw (g x) : cw (lif g x)=g (cw x) := rfl
lemma lifz (g x) : lif g x 2=x 2 := rfl
def Rt (u : Circle) := lif (rotation u)
def Mi := lif Complex.conjLIE
lemma sext {x y : Space} (a : cw x=cw y) (b : x 2=y 2) : x=y := by
  ext i; fin_cases i; /-> ⊢ x.ofLp ((fun i => i) ⟨0, ⋯⟩) = y.ofLp ((fun i => i) ⟨0, ⋯⟩) -/ exacts [congrArg Complex.re a,congrArg Complex.im a,b]
lemma orbR (s p u x) : Orb s p (Rt u x)=(u:ℂ)^((mu s p:ℤ)-Mx s)*Orb s p x := by
  rw [show (mu s p:ℤ)-Mx s=(mu s p-Mx s:ℕ)-(Mx s-mu s p:ℕ) by omega,zpow_sub₀ u.coe_ne_zero]
  --> ⊢ Orb s p ((Rt u) x) = ↑u ^ ↑(mu s p - Mx s) / ↑u ^ ↑(Mx s - mu s p) * Orb s p x
  simp only [Orb,orb,rho,rg,Ra,wp,cG,Rt,lifw,lifz,rotation_apply,norm_mul,Circle.norm_coe,one_mul,map_mul,← Circle.coe_inv_eq_conj,Circle.coe_inv,zpow_natCast,sum_mul,mul_sum,Complex.ofReal_zero]
  congr! 3; /-> a✝² : x✝² ∈ range (br s (am s (mu s p)));  a✝¹ : x✝¹ ∈ range (Bz s);  a✝ : x✝ ∈ range (nu s (am s (mu s p)))  ⊢ (long) -/ ring
lemma orbM (s p x) : Orb s p (Mi x)=conj (Orb s p x) := by
  simp only [Orb,orb,rho,rg,Ra,wp,cG,Mi,lifw,lifz,Complex.conjLIE_apply,map_sum,map_mul,map_add,map_pow,Complex.conj_ofReal,Complex.norm_conj]
lemma orbC {s p q} (h : mu s p+mu s q=2*Mx s ∧ pp s p=pp s q) (x) : Orb s q x=conj (Orb s p x) := by
  have a : am s (mu s q)=am s (mu s p) := by unfold am; /-> ⊢ mu s q - Mx s + (Mx s - mu s q) = mu s p - Mx s + (Mx s - mu s p) -/ omega
  have b (w) : wp (Mx s) (mu s q) w=conj (wp (Mx s) (mu s p) w) := by
    simp only [wp,map_mul,map_pow,Complex.conj_conj]; rw [mul_comm]; /-> ⊢ (starRingEnd ℂ) w ^ (Mx s - mu s q) * w ^ (mu s q - Mx s) = (starRingEnd ℂ) w ^ (mu s p - Mx s) * w ^ (Mx s - mu s p) -/ congr 2 <;> omega
  simp [Orb,orb,rho,rg,Ra,a,b,h.2]
structure Gd (s : ℕ) (f : X3 → ℝ) : Prop where
  l : MemLp (fun x => (f x:ℂ)) 2
  r : ∀ u (x : X3),f (fun i => Rt u (x i))=f x
  m : ∀ x : X3,f (fun i => Mi (x i))=(1-2*s)*f x
lemma gd {s f} (h : (Sys s).IsState f) : Gd s f := by
  obtain ⟨c,k,⟨-,-,a,m⟩,-⟩ := h
  --> c : ContDiff ℝ (↑⊤) f;  k : HasCompactSupport f;  a : HasAxialMomentum 0 f
  --> m : HasSign (fun r => !₂[r.ofLp 0, -r.ofLp 1, r.ofLp 2]) (1 - 2 * ↑s) f
  refine ⟨(c.continuous.memLp_of_hasCompactSupport k).ofReal,fun u x => ?_,m⟩
  --> u : Circle;  x : X3  ⊢ (f fun i => (Rt u) (x i)) = f x
  have e (t x) : rotateAboutZ t x=Rt (Circle.exp t) x := by
    simp only [Rt,lifa,rotation_apply,Circle.coe_exp,Complex.mul_re,Complex.mul_im,Complex.exp_ofReal_mul_I_re,Complex.exp_ofReal_mul_I_im,rotateAboutZ,cw,add_comm]
  have mm (u v x) : Rt u (Rt v x)=Rt (u*v) x := sext (by simp [Rt,lifw,mul_assoc]) rfl
  have o (x) : Rt 1 x=x := sext (by simp [Rt,lifw]) rfl
  let g (n : ℕ) := f fun i => Rt (u^n) (x i)
  have r (n) : g (n+2)+g n=2*g (n+1) := by
    have := a (Complex.arg u) fun i => Rt (u^(n+1)) (x i)
    --> this : f (rotateAboutZ (↑u).arg ∘ fun i => (Rt (u ^ (n + 1))) (x i)) + f (rotateAboutZ (-(↑u).arg) ∘ fun i => (Rt (u ^ (n + 1))) (x i)) = 2 * cos (↑0 * (↑u).arg) * f fun i => (Rt (u ^ (n + 1))) (x i)
    simpa [g,Function.comp_def,e,mm,pow_succ'] using this
  have l (n : ℕ) : g n=g 0+n*(g 1-g 0) := by
    induction n using Nat.twoStepInduction with
    --> ⊢ g 0 = g 0 + ↑0 * (g 1 - g 0)
    | zero => simp
    --> ⊢ g 1 = g 0 + ↑1 * (g 1 - g 0)
    | one => simp
    --> a : g n = g 0 + ↑n * (g 1 - g 0);  b : g (n + 1) = g 0 + ↑(n + 1) * (g 1 - g 0)
    --> ⊢ g (n + 2) = g 0 + ↑(n + 2) * (g 1 - g 0)
    | more n a b => push_cast at *; /-> b : g (n + 1) = g 0 + (↑n + 1) * (g 1 - g 0)  ⊢ g (n + 2) = g 0 + (↑n + 2) * (g 1 - g 0) -/ linarith [r n]
  obtain ⟨C,b⟩ := c.continuous.bounded_above_of_compact_support k
  --> C : ℝ;  b : ∀ (x : Fin 3 → Space), ‖f x‖ ≤ C
  have : g 1=g 0 := by
    by_contra z
    --> z : ¬g 1 = g 0  ⊢ False
    obtain ⟨n,h⟩ := exists_lt_nsmul (norm_pos_iff.2 (sub_ne_zero.2 z)) (C+C)
    --> n : ℕ;  h : C + C < n • ‖g 1 - g 0‖
    have : ‖g n-g 0‖≤C+C := norm_sub_le_of_le (b _) (b _)
    rw [l n] at this; simp at this h; /-> this : ↑n * |g 1 - g 0| ≤ C + C;  h : C + C < ↑n * |g 1 - g 0| -/ linarith
  simpa [g,o] using this
def CY (f : X3 → ℝ) (a b c : Space → ℂ) := ∫ x : X3,conj (a (x 0)*b (x 1)*c (x 2))*f x
lemma isoI (G : Space ≃ₗᵢ[ℝ] Space) (f : X3 → ℂ) : ∫ x : X3,f (fun i => G (x i))=∫ x,f x := MeasurePreserving.integral_comp' (f:=MeasurableEquiv.piCongrRight fun _ => G.toMeasurableEquiv) (volume_preserving_pi fun _ => G.measurePreserving) f
lemma perM (σ : Equiv.Perm (Fin 3)) : MeasurePreserving (MeasurableEquiv.arrowCongr' σ.symm (.refl Space)) := volume_preserving_arrowCongr' _ _ (.id _)
lemma Gd.per {s f} (h : Gd s f) (σ : Equiv.Perm (Fin 3)) : Gd s fun x => f (x∘σ) := ⟨h.l.comp_measurePreserving (perM σ),fun u x => h.r u (x∘σ),fun x => h.m (x∘σ)⟩
lemma CYp (f) (σ : Equiv.Perm (Fin 3)) (a : Fin 3 → Space → ℂ) : CY (fun x => f (x∘σ)) (a 0) (a 1) (a 2)=CY f (a (σ 0)) (a (σ 1)) (a (σ 2)) := by
  refine Eq.trans (integral_congr_ae (.of_forall fun x => ?_)) ((perM σ).integral_comp' _)
  --> x : X3  ⊢ (long)
  have := Equiv.prod_comp σ fun i => a i (x i)
  --> this : ∏ i, a (σ i) (x (σ i)) = ∏ i, a i (x i)  ⊢ (long)
  simp only [Fin.prod_univ_three] at this ⊢; rw [← this]; /-> this : a (σ 0) (x (σ 0)) * a (σ 1) (x (σ 1)) * a (σ 2) (x (σ 2)) = a 0 (x 0) * a 1 (x 1) * a 2 (x 2)  ⊢ (long) -/ rfl
def mk3 : (Space×Space)×Space ≃ᵐ X3 := ((MeasurableEquiv.piFinSuccAbove (fun _ : Fin 3 => Space) 2).trans (MeasurableEquiv.prodComm.trans (MeasurableEquiv.finTwoArrow.prodCongr (.refl _)))).symm
lemma mkM : MeasurePreserving mk3 := MeasurePreserving.symm _ ((((volume_preserving_finTwoArrow Space).prod (.id volume)).comp Measure.measurePreserving_swap).comp (volume_preserving_piFinSuccAbove (fun _ : Fin 3 => Space) 2))
lemma mka (z) : mk3 z=![z.1.1,z.1.2,z.2] := mk3.apply_symm_apply ![z.1.1,z.1.2,z.2]
def UU (f : X3 → ℝ) (z : (Space×Space)×Space) : ℂ := f (mk3 z)
lemma Gd.u {s f} (h : Gd s f) : MemLp (UU f) 2 := h.l.comp_measurePreserving mkM
lemma CYe (f a b c) : CY f a b c=ipc (tp (tp a b) c) (UU f) := by
  rw [CY,← mkM.integral_comp']; simp only [ipc,tp,UU,mka]; /-> ⊢ ∫ (x : (Space × Space) × Space), (starRingEnd ℂ) (a (![x.1.1, x.1.2, x.2] 0) * b (![x.1.1, x.1.2, x.2] 1) * c (![x.1.1, x.1.2, x.2] 2)) * ↑(f ![x.1.1, x.1.2, x.2]) ∂volume = ∫ (x : (Space × Space) × Space), (starRingEnd ℂ) (a x.1.1 * b x.1.2 * c x.2) * ↑(f ![x.1.1, x.1.2, x.2]) -/ rfl
lemma CYr {s f} (h : Gd s f) {p q r} (n : mu s p+mu s q+mu s r≠3*Mx s) : CY f (Orb s p) (Orb s q) (Orb s r)=0 := by
  let k : ℤ := (mu s p-Mx s)+(mu s q-Mx s)+(mu s r-Mx s)
  obtain ⟨u,e⟩ : ∃ u : Circle,(u:ℂ)^k= -1 := ⟨Circle.exp (π/k),by
    --> ⊢ ↑(Circle.exp (π / ↑k)) ^ k = -1
    have : (k:ℂ)≠0 := Int.cast_ne_zero.2 (by omega)
    rw [Circle.coe_exp,← Complex.exp_int_mul,← Complex.exp_pi_mul_I]; congr 1; push_cast; /-> ⊢ ↑k * (↑π / ↑k * Complex.I) = ↑π * Complex.I -/ field_simp⟩
  simp only [k,zpow_add₀ u.coe_ne_zero] at e
  --> e : ↑u ^ (↑(mu s p) - ↑(Mx s)) * ↑u ^ (↑(mu s q) - ↑(Mx s)) * ↑u ^ (↑(mu s r) - ↑(Mx s)) = -1
  rw [← CharZero.neg_eq_self_iff,CY,← integral_neg,← isoI (Rt u)]; congr 1; funext x
  --> x : X3
  --> ⊢ -((starRingEnd ℂ) (Orb s p ((fun i => (Rt u) (x i)) 0) * Orb s q ((fun i => (Rt u) (x i)) 1) * Orb s r ((fun i => (Rt u) (x i)) 2)) * ↑(f fun i => (Rt u) (x i))) = (starRingEnd ℂ) (Orb s p (x 0) * Orb s q (x 1) * Orb s r (x 2)) * ↑(f x)
  rw [h.r,← neg_mul,← map_neg]; congr 2; simp only [orbR]
  --> ⊢ -(↑u ^ (↑(mu s p) - ↑(Mx s)) * Orb s p (x 0) * (↑u ^ (↑(mu s q) - ↑(Mx s)) * Orb s q (x 1)) * (↑u ^ (↑(mu s r) - ↑(Mx s)) * Orb s r (x 2))) = Orb s p (x 0) * Orb s q (x 1) * Orb s r (x 2)
  linear_combination -(Orb s p (x 0)*Orb s q (x 1)*Orb s r (x 2))*e
lemma CYm {s f} (h : Gd s f) (p q r) : conj (CY f (Orb s p) (Orb s q) (Orb s r))=(1-2*s)*CY f (Orb s p) (Orb s q) (Orb s r) := by
  rw [CY,← integral_conj,← isoI Mi,← integral_const_mul]; congr 1; funext x; simp [h.m,orbM]; simp only [map_ofNat]; /-> x : X3  ⊢ (starRingEnd ℂ) (Orb s p (x 0)) * (starRingEnd ℂ) (Orb s q (x 1)) * (starRingEnd ℂ) (Orb s r (x 2)) * ((1 - 2 * ↑s) * ↑(f x)) = (1 - 2 * ↑s) * ((starRingEnd ℂ) (Orb s p (x 0)) * (starRingEnd ℂ) (Orb s q (x 1)) * (starRingEnd ℂ) (Orb s r (x 2)) * ↑(f x)) -/ ring
lemma CYz {s f} (h : Gd s f) (L : ∀ p,MemLp (Orb s p) 2) {p q c} (l : MemLp c 2) (n : s=1 ∧ mu s p=Mx s ∧ mu s q=Mx s) : CY f (Orb s p) (Orb s q) c=0 := by
  rw [CYe]; refine (integral_prod_symm _ (ipIc (tpL (tpL (L p) (L q)) l) h.u)).trans (integral_eq_zero_of_ae (.of_forall fun z => ?_))
  --> z : Space
  --> ⊢ (fun y => ∫ (x : Space × Space), (starRingEnd ℂ) (tp (tp (Orb s p) (Orb s q)) c (x, y)) * UU f (x, y)) z = 0 z
  obtain ⟨u,e⟩ : ∃ u : Circle,u*conj (cw z)=cw z := by
    by_cases a : cw z=0
    --> a : cw z = 0
    · exact ⟨1,by simp [a]⟩
    --> a : ¬cw z = 0
    exact ⟨(Circle.ofConjDivSelf (conj (cw z)) (by simpa)),by simp [a]⟩
  let G := Mi.trans (Rt u)
  have g : G z=z := sext e rfl
  have o {p} (a : mu s p=Mx s) (x) : Orb s p (G x)=Orb s p x := by
    change Orb s p (Rt u (Mi x))=_; rw [orbR,orbM,← orbC (q:=p) ⟨by omega,rfl⟩]; /-> ⊢ ↑u ^ (↑(mu s p) - ↑(Mx s)) * Orb s p x = Orb s p x -/ simp [a]
  have w (x y) : f ![G x,G y,z]= -f ![x,y,z] := by
    have : ![G x,G y,z]=fun i => Rt u (Mi (![x,y,z] i)) := by funext i; fin_cases i; /-> ⊢ ![G x, G y, z] ((fun i => i) ⟨0, ⋯⟩) = (Rt u) (Mi (![x, y, z] ((fun i => i) ⟨0, ⋯⟩))) -/ exacts [rfl,rfl,g.symm]
    rw [this,h.r,h.m,n.1]; /-> ⊢ (1 - 2 * ↑1) * f ![x, y, z] = -f ![x, y, z] -/ norm_num
  simp only [Pi.zero_apply]; rw [← CharZero.neg_eq_self_iff,← integral_neg]
  --> ⊢ ∫ (a : Space × Space), -((starRingEnd ℂ) (tp (tp (Orb s p) (Orb s q)) c (a, z)) * UU f (a, z)) = ∫ (x : Space × Space), (starRingEnd ℂ) (tp (tp (Orb s p) (Orb s q)) c (x, z)) * UU f (x, z)
  refine Eq.trans (integral_congr_ae (.of_forall fun x => ?_)) (MeasurePreserving.integral_comp' (f:=G.toMeasurableEquiv.prodCongr G.toMeasurableEquiv) (G.measurePreserving.prod G.measurePreserving) _)
  --> x : Space × Space
  --> ⊢ (fun a => …) x = (starRingEnd ℂ) (tp (tp (Orb s p) (Orb s q)) c ((G.toMeasurableEquiv.prodCongr G.toMeasurableEquiv) x, z)) * UU f ((G.toMeasurableEquiv.prodCongr G.toMeasurableEquiv) x, z)
  change _=conj (tp (tp (Orb s p) (Orb s q)) c ((G x.1,G x.2),z))*UU f ((G x.1,G x.2),z)
  --> ⊢ … = (starRingEnd ℂ) (tp (tp (Orb s p) (Orb s q)) c ((G x.1, G x.2), z)) * UU f ((G x.1, G x.2), z)
  simp [tp,UU,mka,o n.2.1,o n.2.2,w]
end LB
end

end
section
open MeasureTheory Numerics Real Finset
noncomputable section
set_option maxHeartbeats 1000000
namespace LB
open ComplexConjugate
lemma oneS {s f} (h : (Sys s).IsState f) (O : OneB s) {F : ℕ → Space → ℂ} (P : Par F) (e : ∀ p<NO s,F p=Orb s p) (σ : Equiv.Perm (Fin 3)) (j) (hj : σ j=2) : ∃ b≤0.499999*Kin f j+(3.8-Att f j),HasSum (fun i : ℕ×ℕ×ℕ => (if i.1<NO s then ee s i.1+3.8 else 0)*‖CY (fun x => f (x∘σ)) (F i.2.2) (F i.2.1) (F i.1)‖^2) b := by
  have l := ((gd h).per σ).u
  --> l : MemLp (UU fun x => f (x ∘ ⇑σ)) 2 volume
  have m := (slice1 P l).1
  --> m : ∀ (i : ℕ), MemLp (ct (F i) (UU fun x => f (x ∘ ⇑σ))) 2 volume
  have I := HI.sum (range (NO s)) fun r _ => (HI.of (l2i (m r))).mul (ee s r+3.8)
  --> I : HI (fun x => ∑ i ∈ range (NO s), (ee s i + 3.8) * ‖ct (F i) (UU fun x => f (x ∘ ⇑σ)) x‖ ^ 2) (∑ i ∈ range (NO s), (ee s i + 3.8) * ∫ (x : Space × Space), ‖ct (F i) (UU fun x => f (x ∘ ⇑σ)) x‖ ^ 2)
  refine ⟨∑ r∈range (NO s),(ee s r+3.8)*∫ x,‖ct (F r) (UU fun x => f (x∘σ)) x‖^2,?_,?_⟩
  --> ⊢ ∑ r ∈ range (NO s), (ee s r + 3.8) * ∫ (x : Space × Space), ‖ct (F r) (UU fun x => f (x ∘ ⇑σ)) x‖ ^ 2 ≤ …
  · have c := h.1.continuous
    --> c : Continuous f
    have d := h.1.continuous_fderiv (by simp)
    --> d : Continuous (fderiv ℝ f)
    have a (k) : HI (fun x => fderiv ℝ f x (e9 j k)^2) _ := .of (csInt h.2.1 (by fun_prop) fun x _ b => by simp [b])
    --> a : ∀ (k : Fin 3), HI (fun x => (fderiv ℝ f x) (e9 j k) ^ 2) (∫ (x : Fin 3 → Space), (fderiv ℝ f x) (e9 j k) ^ 2)
    have b : HI (fun x : X3 => Wn (x j)*f x^2) (Att f j) := .of (csInt h.2.1 (by unfold Wn WW; fun_prop) fun x b _ => by simp [b])
    have J : HI (fun x => 0.499999*∑ k,fderiv ℝ f x (e9 j k)^2+(3.8-Wn (x j))*f x^2) (0.499999*Kin f j+(3.8-Att f j)) := (((HI.sum univ fun k _ => a k).mul 0.499999).add (((stN h).mul 3.8).sub b)).cg (fun x => by ring) (by rw [mul_one]; /-> ⊢ … = (0.499999 * ∑ i, ∫ (x : Fin 3 → Space), (fderiv ℝ f x) (e9 j i) ^ 2) + (3.8 - Att f j) -/ rfl)
    have J := (J.comp _ (perM σ)).comp _ mkM
    --> J : HI (fun x => 0.499999 * ∑ k, (fderiv ℝ f ((MeasurableEquiv.arrowCongr' (Equiv.symm σ) (MeasurableEquiv.refl Space)) (mk3 x))) (e9 j k) ^ 2 + (3.8 - Wn ((MeasurableEquiv.arrowCongr' (Equiv.symm σ) (MeasurableEquiv.refl Space)) (mk3 x) j)) * f ((MeasurableEquiv.arrowCongr' (Equiv.symm σ) (MeasurableEquiv.refl Space)) (mk3 x)) ^ 2) …
    refine I.le ⟨J.1.integral_prod_left,(integral_prod _ J.1).symm.trans J.2⟩ (.of_forall fun x => ?_)
    --> x : Space × Space  ⊢ (long)
    let x0 : X3 := mk3 (x,0)∘σ
    have u (y) : mk3 (x,y)∘σ=Function.update x0 j y := by
      funext i; simp only [Function.update_apply,← σ.injective.eq_iff (a:=i),hj,x0,Function.comp,mka]
      --> i : Fin 3  ⊢ ![x.1, x.2, y] (σ i) = if σ i = 2 then y else ![x.1, x.2, 0] (σ i)
      generalize σ i=k; /-> k : Fin 3  ⊢ ![x.1, x.2, y] k = if k = 2 then y else ![x.1, x.2, 0] k -/ fin_cases k <;> rfl
    have u' (y) : MeasurableEquiv.arrowCongr' σ.symm (.refl Space) (mk3 (x,y))=Function.update x0 j y := u y
    have k := O (f∘Function.update x0 j) ((h.1.of_le (by simp)).comp (contDiff_update 1 x0 j)) (h.2.1.comp_isClosedEmbedding (isClosedEmbedding_update x0 j))
    --> k : ∑ o ∈ range (NO s), (ee s o + 3.8) * ‖ipc (Orb s o) fun x => ↑((f ∘ Function.update x0 j) x)‖ ^ 2 ≤ ∫ (x : Space), 0.499999 * ∑ k, (fderiv ℝ (f ∘ Function.update x0 j) x) (e3 k) ^ 2 + (3.8 - Wn x) * (f ∘ Function.update x0 j) x ^ 2
    --> ⊢ (long)
    have D (y k) : fderiv ℝ (f∘Function.update x0 j) y (e3 k)=fderiv ℝ f (Function.update x0 j y) (e9 j k) := by
      rw [((h.1.differentiable (by simp) _).hasFDerivAt.comp y (hasFDerivAt_update x0 (i:=j) y)).fderiv,ContinuousLinearMap.comp_apply]
      --> ⊢ … ((ContinuousLinearMap.pi (Pi.single j (ContinuousLinearMap.id ℝ Space))) (e3 k)) = (fderiv ℝ f (Function.update x0 j y)) (e9 j k)
      congr 1; funext i; /-> i : Fin 3  ⊢ (ContinuousLinearMap.pi (Pi.single j (ContinuousLinearMap.id ℝ Space))) (e3 k) i = e9 j k i -/ by_cases a : i=j <;> simp [e9,a]
    simp only [D,Function.comp_apply] at k
    --> k : ∑ x ∈ range (NO s), (ee s x + 3.8) * ‖ipc (Orb s x) fun x => ↑(f (Function.update x0 j x))‖ ^ 2 ≤ ∫ (x : Space), 0.499999 * ∑ x_1, (fderiv ℝ f (Function.update x0 j x)) (e9 j x_1) ^ 2 + (3.8 - Wn x) * f (Function.update x0 j x) ^ 2
    --> ⊢ (long)
    simp only [u',Function.update_self]
    --> ⊢ ∑ i ∈ range (NO s), (ee s i + 3.8) * ‖ct (F i) (UU fun x => f (x ∘ ⇑σ)) x‖ ^ 2 ≤ ∫ (y : Space), 0.499999 * ∑ x, (fderiv ℝ f (Function.update x0 j y)) (e9 j x) ^ 2 + (3.8 - Wn y) * f (Function.update x0 j y) ^ 2
    refine le_trans (le_of_eq (sum_congr rfl fun r hr => ?_)) k
    --> r : ℕ;  hr : r ∈ range (NO s)
    --> ⊢ (ee s r + 3.8) * ‖ct (F r) (UU fun x => f (x ∘ ⇑σ)) x‖ ^ 2 = (ee s r + 3.8) * ‖ipc (Orb s r) fun x => ↑(f (Function.update x0 j x))‖ ^ 2
    simp only [ct,UU,u,e r (mem_range.1 hr)]
  --> ⊢ HasSum … (∑ r ∈ range (NO s), (ee s r + 3.8) * ∫ (x : Space × Space), ‖ct (F r) (UU fun x => f (x ∘ ⇑σ)) x‖ ^ 2)
  · have a (r : ℕ) : HasSum (fun i : ℕ×ℕ×ℕ => if i.1=r then ‖CY (fun x => f (x∘σ)) (F i.2.2) (F i.2.1) (F i.1)‖^2 else 0) (∫ x,‖ct (F r) (UU fun x => f (x∘σ)) x‖^2) := by
      refine ((Prod.mk_right_injective r).hasSum_iff fun i h => if_neg fun e => h ⟨i.2,by rw [← e]⟩).1 (((P.prod P).2 _ (m r)).congr_fun fun i => ?_)
      --> i : ℕ × ℕ
      --> ⊢ (… ∘ Prod.mk r) i = ‖ipc ((fun i => tp (F i.2) (F i.1)) i) (ct (F r) (UU fun x => f (x ∘ ⇑σ)))‖ ^ 2
      simp only [Function.comp_apply,if_true,CYe,tpc (tpL (P.1 _) (P.1 _)) (P.1 _) l]
    exact (hasSum_sum fun r _ => (a r).mul_left (ee s r+3.8)).congr_fun fun i => by simp
lemma repS {s f} (w : Wok) (K : Kok s) (L : ∀ p,MemLp (Orb s p) 2) (h : (Sys s).IsState f) {F : ℕ → Space → ℂ} (P : Par F) (e : ∀ p<NO s,F p=Orb s p) (σ : Equiv.Perm (Fin 3)) (i j) (n : i≠j) (hi : σ i=0) (hj : σ j=1) : ∃ V : ℕ → ℝ,HasSum V (Rpl f i j+1e-5*1) ∧ ∀ r,Baz s (fun p q => CY (fun x => f (x∘σ)) (F p) (F q) (F r)) (V r) := by
  have l := ((gd h).per σ).u
  --> l : MemLp (UU fun x => f (x ∘ ⇑σ)) 2 volume
  have J := (((HI.of ((ener w h).1 i j n)).add ((stN h).mul 1e-5)).comp _ (perM σ)).comp _ mkM
  have u (x) : MeasurableEquiv.arrowCongr' σ.symm (.refl Space) x=x∘σ := rfl
  obtain ⟨a,b⟩ := slice P l (w:=vv) (by unfold vv; fun_prop) (fun _ => by unfold vv; positivity) (J.cg (fun x => by simp [u,UU,vv,hi,hj,mka,add_mul]) rfl)
  --> a : ∀ (i : ℕ), Integrable (fun a => vv a * ‖ct (F i) (UU fun x => f (x ∘ ⇑σ)) a‖ ^ 2) volume
  --> b : HasSum (fun i => ∫ (a : Space × Space), vv a * ‖ct (F i) (UU fun x => f (x ∘ ⇑σ)) a‖ ^ 2) ((∫ (x : X3), 1 / ‖x i - x j‖ * f x ^ 2) + 1e-5 * 1)
  refine ⟨_,b,fun r => baz K L ((slice1 P l).1 r) (.of (a r)) fun p hp q hq => ?_⟩
  --> r p : ℕ;  hp : p < NO s;  q : ℕ;  hq : q < NO s
  --> ⊢ ipc (tp (Orb s p) (Orb s q)) (ct (F r) (UU fun x => f (x ∘ ⇑σ))) = CY (fun x => f (x ∘ ⇑σ)) (F p) (F q) (F r)
  rw [CYe,tpc (tpL (P.1 _) (P.1 _)) (P.1 _) l,e p hp,e q hq]
lemma lower {s f} (hs : s<2) (w : Wok) (K : Kok s) (L : ∀ p,MemLp (Orb s p) 2) (O : OneB s) (G : GramB s) (R : RepB s) (T : TwoQ s) (h : (Sys s).IsState f) : El s+4.999874≤(Sys s).energy f := by
  obtain ⟨F,P,e⟩ := frame L G
  --> F : ℕ → Space → ℂ;  P : Par F;  e : ∀ p < NO s, F p = Orb s p
  have g := gd h
  --> g : Gd s f
  let Y p q r := CY f (F p) (F q) (F r)
  have an (x : X3) : f (x∘Equiv.swap 0 1)= -f x := h.2.2.1.1 0 1 (by decide) (by decide) x
  have y1 (p q r) : CY (fun x => f (x∘Equiv.swap 1 2)) (F p) (F q) (F r)=Y p r q := CYp f _ ![F p,F q,F r]
  have y0 (p q r) : CY (fun x => f (x∘Equiv.swap 0 2)) (F p) (F q) (F r)=Y r q p := CYp f _ ![F p,F q,F r]
  have ya (p q r) : Y q p r= -Y p q r := (CYp f (Equiv.swap 0 1) ![F p,F q,F r]).symm.trans (by simp [an,Y,CY,integral_neg])
  have ys (p q r) : Y p q r=Y r q p+Y p r q := by
    have t := tpL (tpL (P.1 p) (P.1 q)) (P.1 r)
    --> t : MemLp (tp (tp (F p) (F q)) (F r)) 2 volume
    rw [← y0 p q r,← y1 p q r]; simp only [Y,CYe,ipc]
    --> ⊢ ∫ (x : (Space × Space) × Space), (starRingEnd ℂ) (tp (tp (F p) (F q)) (F r) x) * UU f x = (∫ (x : (Space × Space) × Space), (starRingEnd ℂ) (tp (tp (F p) (F q)) (F r) x) * UU (fun x => f (x ∘ ⇑(Equiv.swap 0 2))) x) + ∫ (x : (Space × Space) × Space), (starRingEnd ℂ) (tp (tp (F p) (F q)) (F r) x) * UU (fun x => f (x ∘ ⇑(Equiv.swap 1 2))) x
    rw [← integral_add (ipIc t (g.per _).u) (ipIc t (g.per _).u)]; congr 1; funext x
    --> x : (Space × Space) × Space
    --> ⊢ (starRingEnd ℂ) (tp (tp (F p) (F q)) (F r) x) * UU f x = (starRingEnd ℂ) (tp (tp (F p) (F q)) (F r) x) * UU (fun x => f (x ∘ ⇑(Equiv.swap 0 2))) x + (starRingEnd ℂ) (tp (tp (F p) (F q)) (F r) x) * UU (fun x => f (x ∘ ⇑(Equiv.swap 1 2))) x
    have := h.2.2.1.2.1 2 le_rfl (mk3 x)
    --> this : f (mk3 x) = ∑ i with ↑i < 2, f (mk3 x ∘ ⇑(Equiv.swap i 2))
    rw [sum_filter,Fin.sum_univ_three] at this
    --> this : f (mk3 x) = ((if ↑0 < 2 then f (mk3 x ∘ ⇑(Equiv.swap 0 2)) else 0) + if ↑1 < 2 then f (mk3 x ∘ ⇑(Equiv.swap 1 2)) else 0) + if ↑2 < 2 then f (mk3 x ∘ ⇑(Equiv.swap 2 2)) else 0
    simp only [UU]; rw [this]; /-> ⊢ … * ↑(((if ↑0 < 2 then f (mk3 x ∘ ⇑(Equiv.swap 0 2)) else 0) + if ↑1 < 2 then f (mk3 x ∘ ⇑(Equiv.swap 1 2)) else 0) + if ↑2 < 2 then f (mk3 x ∘ ⇑(Equiv.swap 2 2)) else 0) = … * ↑(f (mk3 x ∘ ⇑(Equiv.swap 0 2))) + … * ↑(f (mk3 x ∘ ⇑(Equiv.swap 1 2))) -/ simp [mul_add]
  obtain ⟨V,hV,A⟩ := repS w K L h P e 1 0 1 (by decide) rfl rfl
  --> V : ℕ → ℝ;  hV : HasSum V (Rpl f 0 1 + 1e-5 * 1)
  --> A : ∀ (r : ℕ), Baz s (fun p q => CY (fun x => f (x ∘ ⇑1)) (F p) (F q) (F r)) (V r)
  obtain ⟨W,hW,B⟩ := repS w K L h P e (Equiv.swap 1 2) 0 2 (by decide) rfl rfl
  --> W : ℕ → ℝ;  hW : HasSum W (Rpl f 0 2 + 1e-5 * 1)
  --> B : ∀ (r : ℕ), Baz s (fun p q => CY (fun x => f (x ∘ ⇑(Equiv.swap 1 2))) (F p) (F q) (F r)) (W r)
  change ∀ r,Baz s (fun p q => Y p q r) _ at A
  --> A : ∀ (r : ℕ), Baz s (fun p q => Y p q r) (V r)
  obtain ⟨b2,l2,h2⟩ := oneS h O P e 1 2 rfl
  --> b2 : ℝ;  l2 : b2 ≤ 0.499999 * Kin f 2 + (3.8 - Att f 2)
  --> h2 : HasSum (fun i => (if i.1 < NO s then ee s i.1 + 3.8 else 0) * ‖CY (fun x => f (x ∘ ⇑1)) (F i.2.2) (F i.2.1) (F i.1)‖ ^ 2) b2
  obtain ⟨b1,l1,h1⟩ := oneS h O P e (Equiv.swap 1 2) 1 rfl
  --> b1 : ℝ;  l1 : b1 ≤ 0.499999 * Kin f 1 + (3.8 - Att f 1)
  --> h1 : HasSum (fun i => (if i.1 < NO s then ee s i.1 + 3.8 else 0) * ‖CY (fun x => f (x ∘ ⇑(Equiv.swap 1 2))) (F i.2.2) (F i.2.1) (F i.1)‖ ^ 2) b1
  obtain ⟨b0,l0,h0⟩ := oneS h O P e (Equiv.swap 0 2) 0 rfl
  --> b0 : ℝ;  l0 : b0 ≤ 0.499999 * Kin f 0 + (3.8 - Att f 0)
  --> h0 : HasSum (fun i => (if i.1 < NO s then ee s i.1 + 3.8 else 0) * ‖CY (fun x => f (x ∘ ⇑(Equiv.swap 0 2))) (F i.2.2) (F i.2.1) (F i.1)‖ ^ 2) b0
  simp only [y1,y0] at B h1 h0
  --> B : ∀ (r : ℕ), Baz s (fun p q => Y p r q) (W r)
  --> h1 : HasSum (fun i => (if i.1 < NO s then ee s i.1 + 3.8 else 0) * ‖Y i.2.2 i.1 i.2.1‖ ^ 2) b1
  --> h0 : HasSum (fun i => (if i.1 < NO s then ee s i.1 + 3.8 else 0) * ‖Y i.1 i.2.1 i.2.2‖ ^ 2) b0
  have h1 := (Function.Involutive.toPerm (fun i : ℕ×ℕ×ℕ => (i.2.1,i.1,i.2.2)) fun _ => rfl).hasSum_iff.2 h1
  --> h1 : HasSum (… ∘ ⇑(Function.Involutive.toPerm (fun i => (i.2.1, i.1, i.2.2)) ⋯)) b1
  have h0 := (Function.Involutive.toPerm (fun i : ℕ×ℕ×ℕ => (i.2.2,i.2.1,i.1)) fun _ => rfl).hasSum_iff.2 h0
  --> h0 : HasSum (… ∘ ⇑(Function.Involutive.toPerm (fun i => (i.2.2, i.2.1, i.1)) ⋯)) b0
  have N := ((P.prod P).prod P).2 _ g.u
  --> N : HasSum (fun i => ‖ipc ((fun i => tp (tp (F i.2.2) (F i.2.1)) (F i.1)) i) (UU f)‖ ^ 2) (∫ (x : (Space × Space) × Space), ‖UU f x‖ ^ 2)
  rw [show ∫ x,‖UU f x‖^2=1 by simpa [UU] using ((stN h).comp _ mkM).2] at N
  --> N : HasSum (fun i => ‖ipc ((fun i => tp (tp (F i.2.2) (F i.2.1)) (F i.1)) i) (UU f)‖ ^ 2) 1
  simp only [← CYe] at N
  --> N : HasSum (fun i => ‖CY f (F i.2.2) (F i.2.1) (F i.1)‖ ^ 2) 1
  have v : ∀ p<NO s,∀ q<NO s,∀ r<NO s,mu s p+mu s q+mu s r≠3*Mx s ∨ (s=1 ∧ mu s p=Mx s ∧ mu s q=Mx s) → Y p q r=0 := by
    intro p a q b r c k; simp only [Y,e p a,e q b,e r c]; /-> p : ℕ;  a : p < NO s;  q : ℕ;  b : q < NO s;  r : ℕ;  c : r < NO s;  k : mu s p + mu s q + mu s r ≠ 3 * Mx s ∨ s = 1 ∧ mu s p = Mx s ∧ mu s q = Mx s  ⊢ CY f (Orb s p) (Orb s q) (Orb s r) = 0 -/ exact k.elim (CYr g) (CYz g L (L r))
  have cj {p q r} (a : p<NO s) (b : q<NO s) (c : r<NO s) : conj (Y p q r)=(1-2*s)*Y p q r := by simp only [Y,e p a,e q b,e r c]; /-> ⊢ (starRingEnd ℂ) (CY f (Orb s p) (Orb s q) (Orb s r)) = (1 - 2 * ↑s) * CY f (Orb s p) (Orb s q) (Orb s r) -/ exact CYm g ..
  have mi {p q r a b c} (i : Mir s p a) (j : Mir s q b) (k : Mir s r c) : Y a b c=(1-2*s)*Y p q r := by
    rw [← cj i.1 j.1 k.1]; /-> ⊢ Y a b c = (starRingEnd ℂ) (Y p q r) -/ simp only [Y,CY,← integral_conj,e _ i.1,e _ j.1,e _ k.1,e _ i.2.1,e _ j.2.1,e _ k.2.1,orbC i.2.2,orbC j.2.2,orbC k.2.2,map_mul,Complex.conj_ofReal]
  have pp : 0≤∑ r∈range (NO s),(S2 (NO s) (fun p q => (ee s p+ee s q+ee s r-El s)*‖Y p q r‖^2)+(V r+2*W r)) := by
    obtain z|z : s=0 ∨ s=1 := by omega
    · refine (lowP K L T R (fun p q r => (Y p q r).re) (fun p q r => ⟨congrArg Complex.re (ya p q r),congrArg Complex.re (show Y r p q= -Y p q r-Y q r p by linear_combination ys p q r+ya q r p+ya p r q)⟩) (fun p a q b r c k => congrArg Complex.re (v p a q b r c k)) (fun i j k => by simp [mi i j k]) (V:=V) (W:=W) (fun r g => by simpa [PF0,S2,NN] using A r g 0) (fun r g => by simpa [PF0,S2,NN] using B r g 0)).trans_eq (sum_congr rfl fun r c => congrArg (·+_) (sum_congr rfl fun p a => sum_congr rfl fun q b => ?_))
      --> r : ℕ;  c : r ∈ range (NO s);  p : ℕ;  a : p ∈ range (NO s);  q : ℕ;  b : q ∈ range (NO s)
      --> ⊢ (fun p q => (ee s p + ee s q + ee s r - El s) * (Y p q r).re ^ 2) p q = (fun p q => …) p q
      have k := congrArg Complex.im (cj (mem_range.1 a) (mem_range.1 b) (mem_range.1 c))
      --> k : ((starRingEnd ℂ) (Y p q r)).im = ((1 - 2 * ↑s) * Y p q r).im
      have : (Y p q r).im=0 := by norm_num [z] at k; /-> k : -(Y p q r).im = (Y p q r).im -/ linarith only [k]
      simp only [Complex.sq_norm,Complex.normSq_apply,this]; /-> ⊢ … = (ee s p + ee s q + ee s r - El s) * ((Y p q r).re * (Y p q r).re + 0 * 0) -/ ring
    · refine (lowP K L T R (fun p q r => (Y p q r).im) (fun p q r => ⟨congrArg Complex.im (ya p q r),congrArg Complex.im (show Y r p q= -Y p q r-Y q r p by linear_combination ys p q r+ya q r p+ya p r q)⟩) (fun p a q b r c k => congrArg Complex.im (v p a q b r c k)) (fun i j k => by simp [mi i j k]) (V:=V) (W:=W) (fun r g => by simpa [PF0,S2,NN] using A r 0 g) (fun r g => by simpa [PF0,S2,NN] using B r 0 g)).trans_eq (sum_congr rfl fun r c => congrArg (·+_) (sum_congr rfl fun p a => sum_congr rfl fun q b => ?_))
      --> r : ℕ;  c : r ∈ range (NO s);  p : ℕ;  a : p ∈ range (NO s);  q : ℕ;  b : q ∈ range (NO s)
      --> ⊢ (fun p q => (ee s p + ee s q + ee s r - El s) * (Y p q r).im ^ 2) p q = (fun p q => …) p q
      have k := congrArg Complex.re (cj (mem_range.1 a) (mem_range.1 b) (mem_range.1 c))
      --> k : ((starRingEnd ℂ) (Y p q r)).re = ((1 - 2 * ↑s) * Y p q r).re
      have : (Y p q r).re=0 := by norm_num [z] at k; /-> k : (Y p q r).re = -(Y p q r).re -/ linarith only [k]
      simp only [Complex.sq_norm,Complex.normSq_apply,this]; /-> ⊢ … = (ee s p + ee s q + ee s r - El s) * (0 * 0 + (Y p q r).im * (Y p q r).im) -/ ring
  have k := fin3 T (fun p q r => ‖Y p q r‖^2) (fun _ _ _ => sq_nonneg _) (fun p q r => by simp only [ya p q r,norm_neg]) _ (fun _ => rfl) ((((h0.add h1).add h2).add (N.mul_left (-11.4-El s))).congr_fun fun i => by
    --> i : ℕ × ℕ × ℕ  ⊢ (long)
    simp only [Function.comp_apply,Function.Involutive.coe_toPerm,Equiv.Perm.coe_one,Function.comp_id,Y]; change _=(if i.2.2<NO s then ee s i.2.2+3.8 else 0)*‖CY f (F i.2.2) (F i.2.1) (F i.1)‖^2+(if i.2.1<NO s then ee s i.2.1+3.8 else 0)*‖CY f (F i.2.2) (F i.2.1) (F i.1)‖^2+(if i.1<NO s then ee s i.1+3.8 else 0)*‖CY f (F i.2.2) (F i.2.1) (F i.1)‖^2+_; split_ifs <;> ring) hV hW pp (fun r => lowQ T R (A r) fun p a q b k => by simp only [Y,e p a,e q b]; exact CYz g L (P.1 r) k) (fun r => lowQ T R (B r) fun p a q b k => by rw [← y1,e p a,e q b]; /-> r p : ℕ;  a : p < NO s;  q : ℕ;  b : q < NO s;  k : s = 1 ∧ mu s p = Mx s ∧ mu s q = Mx s  ⊢ CY (fun x => f (x ∘ ⇑(Equiv.swap 1 2))) (Orb s p) (Orb s q) (F r) = 0 -/ exact CYz (g.per _) L (P.1 r) k)
  --> k : 0 ≤ b0 + b1 + b2 + (-11.4 - El s) * 1 + (Rpl f 0 1 + 1e-5 * 1 + 2 * (Rpl f 0 2 + 1e-5 * 1))
  have r : Rpl f 1 2=Rpl f 0 2 := by
    refine ((perM (Equiv.swap 0 1)).integral_comp' _).symm.trans (integral_congr_ae (.of_forall fun x => ?_))
    --> x : Fin 3 → Space
    --> ⊢ (fun x => 1 / ‖(MeasurableEquiv.arrowCongr' (Equiv.symm (Equiv.swap 0 1)) (MeasurableEquiv.refl Space)) x 1 - (MeasurableEquiv.arrowCongr' (Equiv.symm (Equiv.swap 0 1)) (MeasurableEquiv.refl Space)) x 2‖ * f ((MeasurableEquiv.arrowCongr' (Equiv.symm (Equiv.swap 0 1)) (MeasurableEquiv.refl Space)) x) ^ 2) x = (fun x => 1 / ‖x 0 - x 2‖ * f x ^ 2) x
    change 1/‖x 0-x 2‖*f (x∘Equiv.swap 0 1)^2=_; /-> ⊢ 1 / ‖x 0 - x 2‖ * f (x ∘ ⇑(Equiv.swap 0 1)) ^ 2 = (fun x => 1 / ‖x 0 - x 2‖ * f x ^ 2) x -/ rw [an,neg_sq]
  have E := (ener w h).2.1
  --> E : ∑ i, (0.499999 * Kin f i - Att f i) + Rpl f 0 1 + Rpl f 0 2 + Rpl f 1 2 + 4.999904 ≤ (Sys s).energy f
  rw [Fin.sum_univ_three] at E; /-> E : 0.499999 * Kin f 0 - Att f 0 + (0.499999 * Kin f 1 - Att f 1) + (0.499999 * Kin f 2 - Att f 2) + Rpl f 0 1 + Rpl f 0 2 + Rpl f 1 2 + 4.999904 ≤ (Sys s).energy f -/ linarith only [E,r,k,l0,l1,l2]
end LB
end

end

lemma both {s} (hs : s<2) (w : Wok) (K : Kok s) (H : ∀ n≤Mx s,BlkP s n) (F : Flat s) (C : Cnt s) (L : ListsP s) (T : TwoQ s) (U : Up s) : El s+4.999874≤(Sys s).groundEnergy ∧ (Sys s).groundEnergy≤Eu s+5.000108 := by
  obtain ⟨g,a,b⟩ := UB.upper w hs U
  --> g : (Fin 3 → Space) → ℝ;  a : (Sys s).IsState g;  b : (Sys s).energy g ≤ Eu s + 5.000108
  have m (p) : MeasureTheory.MemLp (LB.Orb s p) 2 := by
    have d := LB.O.orbD s p
    --> d : Dec (LB.Orb s p)
    exact (MeasureTheory.memLp_two_iff_integrable_sq_norm d.me.aestronglyMeasurable).2 (by simpa [sq] using (d.mul d.bd).int.norm)
  have l : ∀ e∈(Sys s).energy '' {f | (Sys s).IsState f},El s+4.999874≤e := by
    rintro _ ⟨f,h,rfl⟩
    --> f : (Fin 3 → Space) → ℝ;  h : f ∈ {f | (Sys s).IsState f}  ⊢ El s + 4.999874 ≤ (Sys s).energy f
    exact LB.lower hs w K m (LB.O.oneB w s H F C) (LB.O.gramB s H F) (LB.R.repB s F L K) T h
  exact ⟨le_csInf ⟨_,g,a,rfl⟩ l,(csInf_le ⟨_,l⟩ ⟨g,a,rfl⟩).trans b⟩
lemma q3e0 : Numerics.Q3_0=Numerics.Q3 0 := by
  have p : Numerics.pen_0=Numerics.pen 0 := by
    funext k i; /-> k i : ℕ  ⊢ pen_0 k i = pen 0 k i -/ simp [Numerics.pen_0,Numerics.pen]
  funext i j; unfold Numerics.Q3_0; rw [p]; /-> i j : ℕ  ⊢ w3_0 i * dl i j - ∑ k ∈ Finset.range (NJ 0 + NL 0), CC_0 i k * GC_0 j k + 1000 * ∑ k ∈ Finset.range (NL 0), pen 0 k i * pen 0 k j = Q3 0 i j -/ rfl
lemma q3e1 : Numerics.Q3_1=Numerics.Q3 1 := …  -- left out, as it's much like another proof
theorem main : Facts → Claim (16.1380589) ∧ ¬Claim (16.1994201) :=
 by
  rintro ⟨w,k0,k1,a0,a1,a2,a3,a4,a5,a6,a7,b0,b1,b2,b3,b4,f0,f1,c0,c1,l0,l1,t0,t1,u0,u1,⟨m0,m1,e0,e1,e2,e3⟩,-⟩
  --> w : (∀ k < KW, 0 < wa k ∧ 0 < ww k) ∧ WW 0 * 3e-8 ≤ 1 ∧ 1 / wg 300000 ≤ 4e-6 ∧ WW (wg 300000 ^ 2) ≤ 4e-6 ∧ ∀ i < 300000, wok (wg i) (wg (i + 1)) = 1
  --> k0 : (∀ k < KR, 0 ≤ kt 0 k ∧ kw 0 k * kt 0 k ≤ 0) ∧ 100000 ≤ kap 0 (kg 900000 ^ 2) ∧ ∀ i < 900000, 1 ≤ kap 0 (kg i ^ 2) * (1 / kg (i + 1) + 1e-5)
  --> k1 : (∀ k < KR, 0 ≤ kt 1 k ∧ kw 1 k * kt 1 k ≤ 0) ∧ 100000 ≤ kap 1 (kg 900000 ^ 2) ∧ ∀ i < 900000, 1 ≤ kap 1 (kg i ^ 2) * (1 / kg (i + 1) + 1e-5)
  --> a0 : (psd (no 0 0) fun p q => dl p q - SS_0_0 p q) ∧ (psd (no 0 0 + nb 0 0) fun v w => QQ_0_0 v w) ∧ (psd (nb 0 0) fun a b => -NG_0_0 a b - 1e-3 * dl a b) ∧ ∀ b < nb 0 0, ∀ c < 2, ∀ t < nt 0 0, ty 0 0 b = c ∨ XX 0 0 t (no 0 0 + b) * fl 0 c (tz 0 0 t) = 0
  --> a1 : (psd (no 0 1) fun p q => dl p q - SS_0_1 p q) ∧ (psd (no 0 1 + nb 0 1) fun v w => QQ_0_1 v w) ∧ (psd (nb 0 1) fun a b => -NG_0_1 a b - 1e-3 * dl a b) ∧ ∀ b < nb 0 1, ∀ c < 2, ∀ t < nt 0 1, ty 0 1 b = c ∨ XX 0 1 t (no 0 1 + b) * fl 0 c (tz 0 1 t) = 0
  --> a2 : (psd (no 0 2) fun p q => dl p q - SS_0_2 p q) ∧ (psd (no 0 2 + nb 0 2) fun v w => QQ_0_2 v w) ∧ (psd (nb 0 2) fun a b => -NG_0_2 a b - 1e-3 * dl a b) ∧ ∀ b < nb 0 2, ∀ c < 2, ∀ t < nt 0 2, ty 0 2 b = c ∨ XX 0 2 t (no 0 2 + b) * fl 0 c (tz 0 2 t) = 0
  --> a3 : (psd (no 0 3) fun p q => dl p q - SS_0_3 p q) ∧ (psd (no 0 3 + nb 0 3) fun v w => QQ_0_3 v w) ∧ (psd (nb 0 3) fun a b => -NG_0_3 a b - 1e-3 * dl a b) ∧ ∀ b < nb 0 3, ∀ c < 2, ∀ t < nt 0 3, ty 0 3 b = c ∨ XX 0 3 t (no 0 3 + b) * fl 0 c (tz 0 3 t) = 0
  --> a4 : (psd (no 0 4) fun p q => dl p q - SS_0_4 p q) ∧ (psd (no 0 4 + nb 0 4) fun v w => QQ_0_4 v w) ∧ (psd (nb 0 4) fun a b => -NG_0_4 a b - 1e-3 * dl a b) ∧ ∀ b < nb 0 4, ∀ c < 2, ∀ t < nt 0 4, ty 0 4 b = c ∨ XX 0 4 t (no 0 4 + b) * fl 0 c (tz 0 4 t) = 0
  --> a5 : (psd (no 0 5) fun p q => dl p q - SS_0_5 p q) ∧ (psd (no 0 5 + nb 0 5) fun v w => QQ_0_5 v w) ∧ (psd (nb 0 5) fun a b => -NG_0_5 a b - 1e-3 * dl a b) ∧ ∀ b < nb 0 5, ∀ c < 2, ∀ t < nt 0 5, ty 0 5 b = c ∨ XX 0 5 t (no 0 5 + b) * fl 0 c (tz 0 5 t) = 0
  --> a6 : (psd (no 0 6) fun p q => dl p q - SS_0_6 p q) ∧ (psd (no 0 6 + nb 0 6) fun v w => QQ_0_6 v w) ∧ (psd (nb 0 6) fun a b => -NG_0_6 a b - 1e-3 * dl a b) ∧ ∀ b < nb 0 6, ∀ c < 2, ∀ t < nt 0 6, ty 0 6 b = c ∨ XX 0 6 t (no 0 6 + b) * fl 0 c (tz 0 6 t) = 0
  --> a7 : (psd (no 0 7) fun p q => dl p q - SS_0_7 p q) ∧ (psd (no 0 7 + nb 0 7) fun v w => QQ_0_7 v w) ∧ (psd (nb 0 7) fun a b => -NG_0_7 a b - 1e-3 * dl a b) ∧ ∀ b < nb 0 7, ∀ c < 2, ∀ t < nt 0 7, ty 0 7 b = c ∨ XX 0 7 t (no 0 7 + b) * fl 0 c (tz 0 7 t) = 0
  --> b0 : (psd (no 1 0) fun p q => dl p q - SS_1_0 p q) ∧ (psd (no 1 0 + nb 1 0) fun v w => QQ_1_0 v w) ∧ (psd (nb 1 0) fun a b => -NG_1_0 a b - 1e-3 * dl a b) ∧ ∀ b < nb 1 0, ∀ c < 2, ∀ t < nt 1 0, ty 1 0 b = c ∨ XX 1 0 t (no 1 0 + b) * fl 1 c (tz 1 0 t) = 0
  --> b1 : (psd (no 1 1) fun p q => dl p q - SS_1_1 p q) ∧ (psd (no 1 1 + nb 1 1) fun v w => QQ_1_1 v w) ∧ (psd (nb 1 1) fun a b => -NG_1_1 a b - 1e-3 * dl a b) ∧ ∀ b < nb 1 1, ∀ c < 2, ∀ t < nt 1 1, ty 1 1 b = c ∨ XX 1 1 t (no 1 1 + b) * fl 1 c (tz 1 1 t) = 0
  --> b2 : (psd (no 1 2) fun p q => dl p q - SS_1_2 p q) ∧ (psd (no 1 2 + nb 1 2) fun v w => QQ_1_2 v w) ∧ (psd (nb 1 2) fun a b => -NG_1_2 a b - 1e-3 * dl a b) ∧ ∀ b < nb 1 2, ∀ c < 2, ∀ t < nt 1 2, ty 1 2 b = c ∨ XX 1 2 t (no 1 2 + b) * fl 1 c (tz 1 2 t) = 0
  --> b3 : (psd (no 1 3) fun p q => dl p q - SS_1_3 p q) ∧ (psd (no 1 3 + nb 1 3) fun v w => QQ_1_3 v w) ∧ (psd (nb 1 3) fun a b => -NG_1_3 a b - 1e-3 * dl a b) ∧ ∀ b < nb 1 3, ∀ c < 2, ∀ t < nt 1 3, ty 1 3 b = c ∨ XX 1 3 t (no 1 3 + b) * fl 1 c (tz 1 3 t) = 0
  --> b4 : (psd (no 1 4) fun p q => dl p q - SS_1_4 p q) ∧ (psd (no 1 4 + nb 1 4) fun v w => QQ_1_4 v w) ∧ (psd (nb 1 4) fun a b => -NG_1_4 a b - 1e-3 * dl a b) ∧ ∀ b < nb 1 4, ∀ c < 2, ∀ t < nt 1 4, ty 1 4 b = c ∨ XX 1 4 t (no 1 4 + b) * fl 1 c (tz 1 4 t) = 0
  --> f0 : (NO 0 = oo 0 (2 * Mx 0 + 1) ∧ ∀ m < 2 * Mx 0 + 1, ∀ p < no 0 (am 0 m), mu 0 (oo 0 m + p) = m ∧ pp 0 (oo 0 m + p) = p) ∧ (NR 0 = ro 0 (2 * Mx 0 + 1) ∧ ∀ m < 2 * Mx 0 + 1, ∀ p < br 0 (am 0 m), rm 0 (ro 0 m + p) = m ∧ ri 0 (ro 0 m + p) = p) ∧ NU 0 = uo 0 (2 * Mx 0 + 1) ∧ ∀ m < 2 * Mx 0 + 1, ∀ p < nu 0 (am 0 m), um 0 (uo 0 m + p) = m ∧ ui 0 (uo 0 m + p) = p
  --> f1 : (NO 1 = oo 1 (2 * Mx 1 + 1) ∧ ∀ m < 2 * Mx 1 + 1, ∀ p < no 1 (am 1 m), mu 1 (oo 1 m + p) = m ∧ pp 1 (oo 1 m + p) = p) ∧ (NR 1 = ro 1 (2 * Mx 1 + 1) ∧ ∀ m < 2 * Mx 1 + 1, ∀ p < br 1 (am 1 m), rm 1 (ro 1 m + p) = m ∧ ri 1 (ro 1 m + p) = p) ∧ NU 1 = uo 1 (2 * Mx 1 + 1) ∧ ∀ m < 2 * Mx 1 + 1, ∀ p < nu 1 (am 1 m), um 1 (uo 1 m + p) = m ∧ ui 1 (uo 1 m + p) = p
  --> c0 : ∑ m ∈ Finset.range (2 * Mx 0 + 1), nb 0 (am 0 m) = 15
  --> c1 : ∑ m ∈ Finset.range (2 * Mx 1 + 1), nb 1 (am 1 m) = 15
  --> u0 : (∀ t < 4 * NE 0, psd 3 fun i j => gA 0 t i j - 1e-3 * dl i j) ∧ ∑ t ∈ Finset.range (4 * NE 0), gc 0 t * (gc 0 t * Elt 0 t t + 2 * ∑ u ∈ Finset.range t, gc 0 u * Elt 0 t u) < 0
  --> u1 : (∀ t < 4 * NE 1, psd 3 fun i j => gA 1 t i j - 1e-3 * dl i j) ∧ ∑ t ∈ Finset.range (4 * NE 1), gc 1 t * (gc 1 t * Elt 1 t t + 2 * ∑ u ∈ Finset.range t, gc 1 u * Elt 1 t u) < 0
  --> m0 : Mx 0 = 7;  m1 : Mx 1 = 4;  e0 : -50.77704002 ≤ El 0;  e1 : Eu 0 ≤ -50.73621299
  --> e2 : -34.59792002 ≤ El 1;  e3 : Eu 1 ≤ -34.57785399
  rw [q3e0] at t0; rw [q3e1] at t1
  have A := both (s:=0) (by decide) w k0 (by rw [m0]; intro n h; interval_cases n; exacts [a0,a1,a2,a3,a4,a5,a6,a7]) f0 c0 l0 t0 u0
  --> A : El 0 + 4.999874 ≤ (Sys 0).groundEnergy ∧ (Sys 0).groundEnergy ≤ Eu 0 + 5.000108
  have B := both (s:=1) (by decide) w k1 (by rw [m1]; intro n h; interval_cases n; exacts [b0,b1,b2,b3,b4]) f1 c1 l1 t1 u1
  --> B : El 1 + 4.999874 ≤ (Sys 1).groundEnergy ∧ (Sys 1).groundEnergy ≤ Eu 1 + 5.000108
  have x : Sys 0=reference := by norm_num [Sys,reference]
  have y : Sys 1=states := by norm_num [Sys,states]
  rw [x] at A; rw [y] at B
  --> A : El 0 + 4.999874 ≤ reference.groundEnergy ∧ reference.groundEnergy ≤ Eu 0 + 5.000108
  --> B : El 1 + 4.999874 ≤ states.groundEnergy ∧ states.groundEnergy ≤ Eu 1 + 5.000108
  unfold Claim quantity
  --> ⊢ 16.1380589 ≤ states.groundEnergy - reference.groundEnergy ∧ ¬16.1994201 ≤ states.groundEnergy - reference.groundEnergy
  exact ⟨by linarith only [A.2,B.1,e1,e2],fun h => by linarith only [h,A.1,B.2,e0,e3]⟩
```
